# Ground-state energy of Majorana fermions with random quadratic and quartic couplings: bounds proved in Lean

## Problem

The operators γ(1), …, γ(n) are Hermitian, square to 1 and anticommute. Let H = (i / √n) Σ over a < b of J(a,b) γ(a) γ(b) + (12 / √n³) Σ over a < b < c < d of K(a,b,c,d) γ(a) γ(b) γ(c) γ(d), where the J and K are independent and +1 or −1 with equal probability (a mass-deformed Sachdev–Ye–Kitaev model). The number is the limit superior, as n goes to infinity, of the expected largest eigenvalue of H, divided by n.

## Result

The exact value is 0.939598156169195366890373204074329302705069844615500684266504871722887505993891… The proved lower and upper bounds agree to 304 decimal places. The gap is 1.1e-305 of its size.

## The claim in Lean 4

```lean
import Mathlib

namespace Problem

noncomputable section

open scoped BigOperators

def sign (b : Bool) : ℂ := if b then 1 else -1

abbrev Operator (n : ℕ) := Matrix (Finset (Fin n)) (Finset (Fin n)) ℂ

/-- `Z ⊗ ⋯ ⊗ Z ⊗ X ⊗ 1 ⊗ ⋯ ⊗ 1`, with `X` in place `a`. -/
def γ {n : ℕ} (a : Fin n) : Operator n :=
  Matrix.of fun S T => if S = symmDiff T {a} then (-1) ^ (T.filter (· < a)).card else 0

/-- `J` gives a sign to each set of indices. Only those of sizes 2 and 4 are used. -/
def hamiltonian {n : ℕ} (J : Finset (Fin n) → Bool) : Operator n :=
  (Complex.I / (Real.sqrt n : ℂ)) • (∑ b, ∑ a ∈ Finset.Iio b, sign (J {a, b}) • (γ a * γ b)) +
    (12 / (Real.sqrt n : ℂ) ^ 3) •
      ∑ d, ∑ c ∈ Finset.Iio d, ∑ b ∈ Finset.Iio c, ∑ a ∈ Finset.Iio b,
        sign (J {a, b, c, d}) • (γ a * γ b * γ c * γ d)

def topEigenvalue {n : ℕ} (H : Operator n) : ℝ :=
  sSup ((fun ψ => (star ψ ⬝ᵥ H.mulVec ψ).re) '' {ψ | ∑ S, ‖ψ S‖ ^ 2 = 1})

def meanTop (n : ℕ) : ℝ := 𝔼 J : Finset (Fin n) → Bool, topEigenvalue (hamiltonian J)

end

end Problem

noncomputable def value : ℝ :=
  Filter.limsup (fun n : ℕ => Problem.meanTop n / (n : ℝ)) Filter.atTop

def Lower (b : ℝ) : Prop := b ≤ value

def Upper (b : ℝ) : Prop := value ≤ b
```

## Numerical facts for the lower bound

These assertions were checked in ball arithmetic. The proof assumes them, as the proposition `Facts` about exact real numbers, with their definitions in the namespace `Numerics`. A body of `...` stands for an array in the certificate.

```python
# Evaluates SYK.lowerSum (S/CDefs.lean) on the trial measures in data.npz.
bits = 1152
bound = 0.939598156169195366890373…(305 characters)

# The weights at E(j) are E(j) times the fractions with these base 2**64 digits.
def wl(j: Nat, l: Nat) -> Nat: ...
def vl(j: Nat, l: Nat) -> Nat: ...

# The trial measures live on N = J * B energies, and the quadrature has K nodes. Both are geometric grids with ratio
# exp(1/84), so expSum and ratSum at the nodes are correlations y(k) = sum over j of a(j) * kernel(j + k).
# These are computed exactly by a cosine transform of length R on blocks of length B (see S/Conv.lean).
# Transforming only short blocks also keeps the rounding errors relative to the local size of the terms.
H = 64
B = 2 * H
R = 6 * H
J = 512
N = J * B
K = 131072

@table(N)
def E(j: Nat) -> Real:
    return exp((real(j) - 64700) / 84)

@table(K)
def node(k: Nat) -> Real:
    return exp((real(k) - 65536) / 84)

@table(N)
def w(j: Nat) -> Real:
    return E(j) * sum(wl(j, l) / real(2) ** (64 * (l + 1)) for l in range(9))

@table(N)
def v(j: Nat) -> Real:
    return E(j) * sum(vl(j, l) / real(2) ** (64 * (l + 1)) for l in range(9))

assert all(E(j) <= 100000 for j in range(N))
assert all(0 <= w(j) for j in range(N))
assert show(sum(w(j) for j in range(N))) <= 101
assert show(sum(w(j) / E(j) for j in range(N))) <= 2000
assert all(0 <= v(j) for j in range(N))
assert show(sum(v(j) for j in range(N))) <= 101
assert show(sum(v(j) / E(j) for j in range(N))) <= 2000

@table(R, 3 * B)
def C(t: Nat, u: Nat) -> Real:
    return cos((2 * real(t) + 1) * (pi * u / (2 * real(R))))

# exp(-E(j) * node(k)) at i = j + k. Adding and subtracting `tiny` rounds away the astronomically small values,
# whose exponents would be slow multi-word integers.
tiny = 1 / real(2) ** 64

@table(N + K)
def kexp(i: Nat) -> Real:
    return exp(-exp((real(i) - 130236) / 84)) + tiny - tiny

# node(k)**2 / (node(k)**2 + E(j)**2) at i = j + (131071 - k).
@table(N + K)
def krat(i: Nat) -> Real:
    return 1 / (1 + exp((real(i) - 130235) / 42))

@table(R, (N + K) // B - 1)
def kexpHat(t: Nat, l: Nat) -> Real:
    return sum(C(t, r + B) * kexp(l * B + r) for r in range(2 * B))

@table(R, (N + K) // B - 1)
def kratHat(t: Nat, l: Nat) -> Real:
    return sum(C(t, r + B) * krat(l * B + r) for r in range(2 * B))

# An upper bound on z - 1 - log(z) whose rounding error is of second order near z = 1.
def phi(z: Real) -> Real:
    u = 1 - z
    return (sum(u ** (i + 2) / (real(i) + 2) for i in range(30)) + 2 * abs(u) ** 32
            if abs(u) < 1 / 100000000000 else z - 1 - log(z))

@table(R, J)
def wHat(t: Nat, j: Nat) -> Real:
    return sum(C(t, p + H) * w(j * B + p) for p in range(B))

@table(R, J)
def vHat(t: Nat, j: Nat) -> Real:
    return sum(C(t, p + H) * v(j * B + p) for p in range(B))

@table(R, K // B)
def mHat(t: Nat, k: Nat) -> Real:
    return sum(wHat(t, j) * kexpHat(t, j + k) for j in range(J))

@table(R, K // B)
def sigHat(t: Nat, k: Nat) -> Real:
    return sum(vHat(t, j) * kexpHat(t, j + k) for j in range(J))

@table(R, K // B)
def yHat(t: Nat, k: Nat) -> Real:
    return sum(vHat(t, j) * kratHat(t, j + k) for j in range(J))

# expSum w at node(k).
@table(K)
def m(k: Nat) -> Real:
    return sum(C(t, k % B + H) * mHat(t, k // B) for t in range(R)) * 4 / R

# expSum v at node(k).
@table(K)
def sig(k: Nat) -> Real:
    return sum(C(t, k % B + H) * sigHat(t, k // B) for t in range(R)) * 4 / R

# x * ratSum v x at x = node(131071 - k).
@table(K)
def y(k: Nat) -> Real:
    return sum(C(t, k % B + H) * yHat(t, k // B) for t in range(R)) * 4 / R

# A lower bound on log(1 + z).
def logp(z: Real) -> Real:
    return z - phi(1 + z)

def loT(a: Real, s: Real) -> Real:
    return a ** 2 / 2 + 6 * a ** 4 - s * a / 4 - (a + 24 * a ** 3 - s / 4) ** 2 / 2

freq = sum(node(k) * logp(y(131071 - k) / node(k) ** 2) for k in range(K)) / 84
time = sum(node(k) * loT(m(k), sig(k)) for k in range(K)) / 84
total = freq / (2 * pi) + time

assert 1 / real(10) ** 310 <= show(show(total) - bound)
```

The certificate's arrays, by value or by size: wl: 65536 × 9; vl: 65536 × 9.

The calls to `show` printed:

```text
[1.000000000000000000000000 +/- 3e-30]
[245.2437211637557874178056 +/- 1.41e-23]
[100.0000000000000000000000 +/- 1e-27]
[990.2533934143575219228478 +/- 2.52e-23]
[0.9395981561691953668903732 +/- 4.08e-27]
[9.955636112135474542484333e-307 +/- 4.22e-332]
```

## Proof for the lower bound

Comments that start with `-->` or `/->` are Lean's own output: what is new in the first goal and its hypotheses before the next tactic, apart from very long entries. In them, … is a subterm that hasn't changed since that goal or hypothesis was last shown.

```lean
section -- S.CDefs


/-! Definitions for the classical half of the proof (no operators here). FROZEN: only `lead` edits this file. -/

set_option autoImplicit false

namespace SYK

noncomputable section

open MeasureTheory

/-! ### Approximate real-time solutions -/

/-- A trigonometric sum with frequencies `E` and coefficients `conj z * u`. -/
def trigSum {ι : Type} [Fintype ι] (E : ι → ℝ) (z u : ι → ℂ) (t : ℝ) : ℂ :=
  ∑ p, (starRingEnd ℂ) (z p) * u p * Complex.exp (t * E p * Complex.I)

/-- The memory term of the retarded Dyson equation, with self-energy `a M + b M³`. -/
def memory (a b : ℝ) (M : ℝ → ℂ) (t : ℝ) : ℝ :=
  ∫ s in (0 : ℝ)..t, (a * M (t - s) + b * M (t - s) ^ 3).re * (M s).re

/-- The finite spectral measure `∑ ‖u p‖² δ_{E p}` solves the zero-temperature real-time equations
up to time `T` and error `δ`, and has energy `e`. -/
structure ApproxData (T δ e : ℝ) {ι : Type} [Fintype ι] (E : ι → ℝ) (z u : ι → ℂ) : Prop where
  unit : ∑ p, ‖u p‖ ^ 2 = 1
  bounded : ∑ p, ‖z p‖ ^ 2 ≤ 101
  ground : ∑ p with E p ≤ -δ, ‖u p‖ ^ 2 ≤ δ
  dyson : ∀ t, |t| ≤ T →
    |(trigSum E u u t).re - 1 + ∫ r in (0 : ℝ)..t, memory 4 96 (trigSum E u u) r| ≤ δ
  cross : ∀ t, |t| ≤ T → |(trigSum E z u t).re + memory 2 24 (trigSum E u u) t| ≤ δ
  energy : |(trigSum E z u 0).im - 2 * e| ≤ δ

def ApproxSol (T δ e : ℝ) : Prop :=
  ∃ (ι : Type) (_ : Fintype ι) (E : ι → ℝ) (z u : ι → ℂ), ApproxData T δ e E z u

/-! ### The zero-temperature Schwinger–Dyson equation -/

/-- The Euclidean two-point function of a spectral measure. -/
def lap (μ : Measure ℝ) (τ : ℝ) : ℝ := ∫ E, Real.exp (-(E * τ)) ∂μ

/-- The sine transform of `lap μ`, and the Laplace transform of `re (charFun μ)`. -/
def sti (μ : Measure ℝ) (x : ℝ) : ℝ := ∫ E, x / (x ^ 2 + E ^ 2) ∂μ

/-- `μ` solves the Schwinger–Dyson equation, and has energy `e`. -/
structure SDData (e : ℝ) (μ : Measure ℝ) : Prop where
  prob : IsProbabilityMeasure μ
  pos : ∀ᵐ E ∂μ, 0 < E
  dyson : ∀ x, 0 < x → sti μ x * (x + (4 * sti μ x + 96 * sti (μ ∗ (μ ∗ μ)) x)) = 1
  energy : e = (∫ x in Set.Ioi 0, sti μ x * (2 * sti μ x + 24 * sti (μ ∗ (μ ∗ μ)) x)) / Real.pi

def IsSD (e : ℝ) : Prop := ∃ μ, SDData e μ

/-! ### The two variational functionals, on finite trial measures `∑ w j δ_{E j}` -/

def expSum (N : ℕ) (E w : ℕ → ℝ) (τ : ℝ) : ℝ := ∑ j ∈ Finset.range N, w j * Real.exp (-(E j * τ))

def ratSum (N : ℕ) (E w : ℕ → ℝ) (x : ℝ) : ℝ := ∑ j ∈ Finset.range N, w j * (x / (x ^ 2 + E j ^ 2))

structure Trial (N : ℕ) (E w : ℕ → ℝ) : Prop where
  pos : ∀ j, j < N → 0 < E j
  le : ∀ j, j < N → E j ≤ 100000
  nonneg : ∀ j, j < N → 0 ≤ w j
  mass : ∑ j ∈ Finset.range N, w j ≤ 101
  inv : ∑ j ∈ Finset.range N, w j / E j ≤ 2000

def upW (x g : ℝ) : ℝ := x * g - 1 - Real.log (x * g)

def upT (m : ℝ) : ℝ := m ^ 2 / 2 + 6 * m ^ 4

def loW (x s : ℝ) : ℝ := Real.log (1 + s / x)

def loT (m σ : ℝ) : ℝ := m ^ 2 / 2 + 6 * m ^ 4 - σ * m / 4 - (m + 24 * m ^ 3 - σ / 4) ^ 2 / 2

def upperFun (N : ℕ) (E w : ℕ → ℝ) : ℝ :=
  (∫ x in Set.Ioi 0, upW x (ratSum N E w x)) / (2 * Real.pi) + ∫ τ in Set.Ioi 0, upT (expSum N E w τ)

def lowerFun (N : ℕ) (E w v : ℕ → ℝ) : ℝ :=
  (∫ x in Set.Ioi 0, loW x (ratSum N E v x)) / (2 * Real.pi) +
    ∫ τ in Set.Ioi 0, loT (expSum N E w τ) (expSum N E v τ)

/-! ### Their discretisation: the trapezoid rule in `log x` with step `1/84` -/

def node (k : ℕ) : ℝ := Real.exp (((k : ℝ) - 65536) / 84)

/-- Always used with `K = 131072`. (It is a parameter so that nobody is tempted to unfold the range.) -/
def trap (K : ℕ) (f : ℝ → ℝ) : ℝ := (∑ k ∈ Finset.range K, node k * f (node k)) / 84

def upperSum (K N : ℕ) (E w : ℕ → ℝ) : ℝ :=
  trap K (fun x => upW x (ratSum N E w x)) / (2 * Real.pi) + trap K fun τ => upT (expSum N E w τ)

def lowerSum (K N : ℕ) (E w v : ℕ → ℝ) : ℝ :=
  trap K (fun x => loW x (ratSum N E v x)) / (2 * Real.pi) +
    trap K fun τ => loT (expSum N E w τ) (expSum N E v τ)

/-- What the numerics of the upper side establish. -/
def UpperCert (U : ℝ) : Prop :=
  ∃ K N E w, K = 131072 ∧ Trial N E w ∧ ∑ j ∈ Finset.range N, w j = 1 ∧
    upperSum K N E w + 1 / 10 ^ 310 ≤ U

/-- What the numerics of the lower side establish. -/
def LowerCert (L : ℝ) : Prop :=
  ∃ K N E w v, K = 131072 ∧ Trial N E w ∧ Trial N E v ∧ L ≤ lowerSum K N E w v - 1 / 10 ^ 310

end

end SYK

end

section -- S.Conv


/-! What `Up/Num.py` and `Lo/Num.py` compute: correlations by a blockwise cosine transform. -/

set_option autoImplicit false

namespace SYK.Conv

open Finset Real

theorem sum_cos_mul_sin (R : ℕ) (x : ℝ) :
    (∑ t ∈ range R, cos ((2 * t + 1) * x)) * (2 * sin x) = sin (2 * R * x) := by
  induction R with
  --> ⊢ (∑ t ∈ range 0, cos ((2 * ↑t + 1) * x)) * (2 * sin x) = sin (2 * ↑0 * x)
  | zero => simp
  | succ R ih =>
    --> ih : (∑ t ∈ range R, cos ((2 * ↑t + 1) * x)) * (2 * sin x) = sin (2 * ↑R * x)
    --> ⊢ (∑ t ∈ range (R + 1), cos ((2 * ↑t + 1) * x)) * (2 * sin x) = sin (2 * ↑(R + 1) * x)
    rw [sum_range_succ, add_mul, ih, Nat.cast_succ,
      show 2 * ((R : ℝ) + 1) * x = (2 * R + 1) * x + x by ring,
      show 2 * (R : ℝ) * x = (2 * R + 1) * x - x by ring, sin_add, sin_sub]
    --> ⊢ sin ((2 * ↑R + 1) * x) * cos x - cos ((2 * ↑R + 1) * x) * sin x + cos ((2 * ↑R + 1) * x) * (2 * sin x) = sin ((2 * ↑R + 1) * x) * cos x + cos ((2 * ↑R + 1) * x) * sin x
    ring

theorem sum_cos {R : ℕ} {u : ℤ} (h1 : -(2 * R) < u) (h2 : u < 2 * R) :
    ∑ t ∈ range R, cos ((2 * t + 1) * (π * u / (2 * R))) = if u = 0 then (R : ℝ) else 0 := by
  split_ifs with hu
  --> hu : u = 0  ⊢ ∑ t ∈ range R, cos ((2 * ↑t + 1) * (π * ↑u / (2 * ↑R))) = ↑R
  · simp [hu]
  --> hu : ¬u = 0  ⊢ ∑ t ∈ range R, cos ((2 * ↑t + 1) * (π * ↑u / (2 * ↑R))) = 0
  have hR : (0 : ℝ) < R := by exact_mod_cast (by omega : 0 < R)
  have h1' : -(2 * (R : ℝ)) < u := by exact_mod_cast h1
  have h2' : (u : ℝ) < 2 * R := by exact_mod_cast h2
  have hu' : (u : ℝ) ≠ 0 := by exact_mod_cast hu
  have h := sum_cos_mul_sin R (π * u / (2 * R))
  --> h : (∑ t ∈ range R, cos ((2 * ↑t + 1) * (π * ↑u / (2 * ↑R)))) * (2 * sin (π * ↑u / (2 * ↑R))) = sin (2 * ↑R * (π * ↑u / (2 * ↑R)))
  rw [mul_div_cancel₀ _ (by positivity), show sin (π * u) = 0 by rw [mul_comm, sin_int_mul_pi]] at h
  --> h : (∑ t ∈ range R, cos ((2 * ↑t + 1) * (π * ↑u / (2 * ↑R)))) * (2 * sin (π * ↑u / (2 * ↑R))) = 0
  refine (mul_eq_zero.1 h).resolve_right (mul_ne_zero two_ne_zero ?_)
  --> ⊢ sin (π * ↑u / (2 * ↑R)) ≠ 0
  rw [Ne, sin_eq_zero_iff_of_lt_of_lt]
  --> ⊢ ¬π * ↑u / (2 * ↑R) = 0
  · positivity
  --> ⊢ -π < π * ↑u / (2 * ↑R)
  · rw [lt_div_iff₀ (by positivity)]
    --> ⊢ -π * (2 * ↑R) < π * ↑u
    linarith [mul_lt_mul_of_pos_left h1' pi_pos]
  --> ⊢ π * ↑u / (2 * ↑R) < π
  · rw [div_lt_iff₀ (by positivity)]
    --> ⊢ π * ↑u < π * (2 * ↑R)
    exact mul_lt_mul_of_pos_left h2' pi_pos

theorem cos_triple (a b c : ℝ) : cos a * cos b * cos c * 4 =
    cos (a + b - c) + cos (a + b + c) + cos (a - b + c) + cos (b - a + c) := by
  simp only [cos_add, cos_sub, sin_add, sin_sub]
  --> ⊢ cos a * cos b * cos c * 4 = (cos a * cos b - sin a * sin b) * cos c + (sin a * cos b + cos a * sin b) * sin c + ((cos a * cos b - sin a * sin b) * cos c - (sin a * cos b + cos a * sin b) * sin c) + ((cos a * cos b + sin a * sin b) * cos c - (sin a * cos b - cos a * sin b) * sin c) + ((cos b * cos a + sin b * sin a) * cos c - (sin b * cos a - cos b * sin a) * sin c)
  ring

theorem sum_blocks (J B : ℕ) (f : ℕ → ℝ) :
    ∑ i ∈ range (J * B), f i = ∑ j ∈ range J, ∑ p ∈ range B, f (j * B + p) := by
  induction J with
  | zero => simp
  | succ J ih => rw [Nat.succ_mul, sum_range_add, ih, sum_range_succ]

/-- The table of cosines. -/
structure CosTable (H B R : ℕ) (C : ℕ → ℕ → ℝ) : Prop where
  pos : 0 < H
  hB : B = 2 * H
  hR : R = 6 * H
  hC : ∀ t u : ℕ, C t u = cos ((2 * t + 1) * (π * u / (2 * R)))

variable {H B R : ℕ} {C : ℕ → ℕ → ℝ}

theorem CosTable.triple (h : CosTable H B R C) {p q r : ℕ} (hp : p < B) (hq : q < B) (hr : r < 2 * B) :
    (∑ t ∈ range R, C t (p + H) * C t (q + H) * C t (r + B) * 4) / R = if r = p + q then 1 else 0 := by
  obtain ⟨h0, hB, hR, hC⟩ := h
  --> h0 : 0 < H;  hB : B = 2 * H;  hR : R = 6 * H
  --> hC : ∀ (t u : ℕ), C t u = cos ((2 * ↑t + 1) * (π * ↑u / (2 * ↑R)))
  have e (t : ℕ) : C t (p + H) * C t (q + H) * C t (r + B) * 4 =
      cos ((2 * t + 1) * (π * (p + q + 2 * H - r - B : ℤ) / (2 * R))) +
      cos ((2 * t + 1) * (π * (p + q + 2 * H + r + B : ℤ) / (2 * R))) +
      cos ((2 * t + 1) * (π * (p - q + r + B : ℤ) / (2 * R))) +
      cos ((2 * t + 1) * (π * (q - p + r + B : ℤ) / (2 * R))) := by
    rw [hC, hC, hC, cos_triple]
    push_cast
    refine congr(cos $(?_) + cos $(?_) + cos $(?_) + cos $(?_)) <;> ring
  simp only [e, sum_add_distrib]
  --> ⊢ (∑ x ∈ range R, cos ((2 * ↑x + 1) * (π * ↑(↑p + ↑q + 2 * ↑H - ↑r - ↑B) / (2 * ↑R))) + ∑ x ∈ range R, cos ((2 * ↑x + 1) * (π * ↑(↑p + ↑q + 2 * ↑H + ↑r + ↑B) / (2 * ↑R))) + ∑ x ∈ range R, cos ((2 * ↑x + 1) * (π * ↑(↑p - ↑q + ↑r + ↑B) / (2 * ↑R))) + ∑ x ∈ range R, cos ((2 * ↑x + 1) * (π * ↑(↑q - ↑p + ↑r + ↑B) / (2 * ↑R)))) / ↑R = if r = p + q then 1 else 0
  rw [sum_cos (by omega) (by omega), sum_cos (by omega) (by omega), sum_cos (by omega) (by omega),
    sum_cos (by omega) (by omega), if_neg (show ¬(p + q + 2 * H + r + B : ℤ) = 0 by omega),
    if_neg (show ¬(p - q + r + B : ℤ) = 0 by omega), if_neg (show ¬(q - p + r + B : ℤ) = 0 by omega),
    add_zero, add_zero, add_zero]
  --> ⊢ (if ↑p + ↑q + 2 * ↑H - ↑r - ↑B = 0 then ↑R else 0) / ↑R = if r = p + q then 1 else 0
  by_cases hpq : r = p + q
  --> hpq : r = p + q
  · rw [if_pos (by omega), if_pos hpq, div_self (Nat.cast_ne_zero.2 (by omega))]
  --> hpq : ¬r = p + q
  · rw [if_neg (by omega), if_neg hpq, zero_div]

theorem CosTable.block (h : CosTable H B R C) (a κ : ℕ → ℝ) {q : ℕ} (hq : q < B) :
    (∑ t ∈ range R, C t (q + H) *
      ((∑ p ∈ range B, C t (p + H) * a p) * ∑ r ∈ range (2 * B), C t (r + B) * κ r)) * 4 / R =
      ∑ p ∈ range B, a p * κ (p + q) := by
  simp only [sum_mul_sum]
  --> ⊢ (∑ x ∈ range R, C x (q + H) * ∑ i ∈ range B, ∑ j ∈ range (2 * B), C x (i + H) * a i * (C x (j + B) * κ j)) * 4 / ↑R = ∑ p ∈ range B, a p * κ (p + q)
  simp only [mul_sum, sum_mul, sum_div]
  --> ⊢ ∑ x ∈ range R, ∑ x_1 ∈ range B, ∑ i ∈ range (2 * B), C x (q + H) * (C x (x_1 + H) * a x_1 * (C x (i + B) * κ i)) * 4 / ↑R = ∑ p ∈ range B, a p * κ (p + q)
  rw [sum_comm]
  --> ⊢ ∑ y ∈ range B, ∑ x ∈ range R, ∑ i ∈ range (2 * B), C x (q + H) * (C x (y + H) * a y * (C x (i + B) * κ i)) * 4 / ↑R = ∑ p ∈ range B, a p * κ (p + q)
  refine sum_congr rfl fun p hp => ?_
  --> p : ℕ;  hp : p ∈ range B
  --> ⊢ ∑ x ∈ range R, ∑ i ∈ range (2 * B), C x (q + H) * (C x (p + H) * a p * (C x (i + B) * κ i)) * 4 / ↑R = a p * κ (p + q)
  rw [mem_range] at hp
  --> hp : p < B
  rw [sum_comm, ← sum_ite_eq_of_mem' (range (2 * B)) (p + q) (fun r => a p * κ r) (mem_range.2 (by omega))]
  --> ⊢ ∑ y ∈ range (2 * B), ∑ x ∈ range R, C x (q + H) * (C x (p + H) * a p * (C x (y + B) * κ y)) * 4 / ↑R = ∑ x ∈ range (2 * B), if x = p + q then a p * κ x else 0
  refine sum_congr rfl fun r hr => ?_
  --> r : ℕ;  hr : r ∈ range (2 * B)
  --> ⊢ ∑ x ∈ range R, C x (q + H) * (C x (p + H) * a p * (C x (r + B) * κ r)) * 4 / ↑R = if r = p + q then a p * κ r else 0
  rw [← mul_boole, ← h.triple hp hq (mem_range.1 hr), sum_div, mul_sum]
  --> ⊢ … = ∑ i ∈ range R, a p * κ r * (C i (p + H) * C i (q + H) * C i (r + B) * 4 / ↑R)
  exact sum_congr rfl fun t _ => by ring

/-- Transform the blocks, correlate them, and transform back. -/
theorem CosTable.corr (h : CosTable H B R C) {N J : ℕ} {a κ y : ℕ → ℝ} {a' κ' y' : ℕ → ℕ → ℝ}
    (hN : N = J * B)
    (ha : ∀ t j, a' t j = ∑ p ∈ range B, C t (p + H) * a (j * B + p))
    (hκ : ∀ t l, κ' t l = ∑ r ∈ range (2 * B), C t (r + B) * κ (l * B + r))
    (hy' : ∀ t k, y' t k = ∑ j ∈ range J, a' t j * κ' t (j + k))
    (hy : ∀ k, y k = (∑ t ∈ range R, C t (k % B + H) * y' t (k / B)) * 4 / R) (k : ℕ) :
    y k = ∑ j ∈ range N, a j * κ (j + k) := by
  have hB : 0 < B := by have := h.pos; have := h.hB; /-> this✝ : 0 < H;  this : B = 2 * H -/ omega
  rw [hy, hN, sum_blocks]
  --> ⊢ (∑ t ∈ range R, C t (k % B + H) * y' t (k / B)) * 4 / ↑R = ∑ j ∈ range J, ∑ p ∈ range B, a (j * B + p) * κ (j * B + p + k)
  simp only [hy', mul_sum]
  --> ⊢ (∑ x ∈ range R, ∑ i ∈ range J, C x (k % B + H) * (a' x i * κ' x (i + k / B))) * 4 / ↑R = …
  rw [sum_comm, sum_mul, sum_div]
  --> ⊢ ∑ i ∈ range J, (∑ x ∈ range R, …) * 4 / ↑R = …
  refine sum_congr rfl fun j _ => ?_
  --> j : ℕ;  x✝ : j ∈ range J
  --> ⊢ (∑ x ∈ range R, C x (k % B + H) * (a' x j * κ' x (j + k / B))) * 4 / ↑R = …
  simp only [ha, hκ]
  --> ⊢ (∑ x ∈ range R, C x (k % B + H) * ((∑ p ∈ range B, C x (p + H) * a (j * B + p)) * ∑ r ∈ range (2 * B), C x (r + B) * κ ((j + k / B) * B + r))) * 4 / ↑R = …
  rw [h.block _ _ (Nat.mod_lt k hB)]
  --> ⊢ ∑ p ∈ range B, a (j * B + p) * κ ((j + k / B) * B + (p + k % B)) = …
  refine sum_congr rfl fun p _ => ?_
  --> p : ℕ;  x✝ : p ∈ range B
  --> ⊢ a (j * B + p) * κ ((j + k / B) * B + (p + k % B)) = a (j * B + p) * κ (j * B + p + k)
  congr 2
  --> ⊢ (j + k / B) * B + (p + k % B) = j * B + p + k
  linear_combination Nat.div_add_mod k B

variable {N : ℕ} {E w κ y : ℕ → ℝ}

theorem expSum_node {c : ℝ} (hE : ∀ j : ℕ, E j = exp ((j - 64700) / 84))
    (hκ : ∀ i : ℕ, κ i = exp (-exp ((i - 130236) / 84)) + c - c)
    (hy : ∀ k, y k = ∑ j ∈ range N, w j * κ (j + k)) (k : ℕ) : expSum N E w (node k) = y k := by
  rw [hy, expSum]
  --> ⊢ ∑ j ∈ range N, w j * rexp (-(E j * node k)) = ∑ j ∈ range N, w j * κ (j + k)
  refine sum_congr rfl fun j _ => ?_
  --> j : ℕ;  x✝ : j ∈ range N  ⊢ w j * rexp (-(E j * node k)) = w j * κ (j + k)
  rw [hκ, hE, node, ← exp_add, add_sub_cancel_right, Nat.cast_add]
  --> ⊢ w j * rexp (-rexp ((↑j - 64700) / 84 + (↑k - 65536) / 84)) = w j * rexp (-rexp ((↑j + ↑k - 130236) / 84))
  congr 4
  --> ⊢ (↑j - 64700) / 84 + (↑k - 65536) / 84 = (↑j + ↑k - 130236) / 84
  ring

theorem node_pos (k : ℕ) : 0 < node k := exp_pos _

theorem ratSum_node (hE : ∀ j : ℕ, E j = exp ((j - 64700) / 84))
    (hκ : ∀ i : ℕ, κ i = 1 / (1 + exp ((i - 130235) / 42)))
    (hy : ∀ k, y k = ∑ j ∈ range N, w j * κ (j + k)) (k : ℕ) (hk : k < 131072) :
    node k * ratSum N E w (node k) = y (131071 - k) := by
  rw [hy, ratSum, mul_sum]
  --> ⊢ ∑ i ∈ range N, node k * (w i * (node k / (node k ^ 2 + E i ^ 2))) = ∑ j ∈ range N, w j * κ (j + (131071 - k))
  refine sum_congr rfl fun j _ => ?_
  --> j : ℕ;  x✝ : j ∈ range N
  --> ⊢ node k * (w j * (node k / (node k ^ 2 + E j ^ 2))) = w j * κ (j + (131071 - k))
  have e : exp ((((j + (131071 - k) : ℕ) : ℝ) - 130235) / 42) = (E j / node k) ^ 2 := by
    rw [hE, node, ← exp_sub, sq, ← exp_add, Nat.cast_add, Nat.cast_sub (by omega), Nat.cast_ofNat]
    --> ⊢ rexp ((↑j + (131071 - ↑k) - 130235) / 42) = rexp ((↑j - 64700) / 84 - (↑k - 65536) / 84 + ((↑j - 64700) / 84 - (↑k - 65536) / 84))
    exact congrArg exp (by ring)
  have := node_pos k
  --> this : 0 < node k
  rw [hκ, e]
  --> ⊢ node k * (w j * (node k / (node k ^ 2 + E j ^ 2))) = w j * (1 / (1 + (E j / node k) ^ 2))
  field_simp

/-- `f` is a numerically stable upper bound on `z - 1 - log z`. -/
theorem le_phi {f : ℝ → ℝ} (hf : ∀ z, f z = if |1 - z| < 1 / 100000000000 then
      ∑ i ∈ range 30, (1 - z) ^ (i + 2) / ((i : ℝ) + 2) + 2 * |1 - z| ^ 32 else z - 1 - log z) (z : ℝ) :
    z - 1 - log z ≤ f z := by
  rw [hf]
  --> ⊢ z - 1 - log z ≤ if |1 - z| < 1 / 100000000000 then ∑ i ∈ range 30, (1 - z) ^ (i + 2) / (↑i + 2) + 2 * |1 - z| ^ 32 else z - 1 - log z
  split_ifs with h
  swap
  --> h : ¬|1 - z| < 1 / 100000000000  ⊢ z - 1 - log z ≤ z - 1 - log z
  · exact le_rfl
  --> h : |1 - z| < 1 / 100000000000
  --> ⊢ z - 1 - log z ≤ ∑ i ∈ range 30, (1 - z) ^ (i + 2) / (↑i + 2) + 2 * |1 - z| ^ 32
  suffices ∀ n, z - 1 - log z ≤ ∑ i ∈ range n, (1 - z) ^ (i + 2) / ((i : ℝ) + 2) + 2 * |1 - z| ^ (n + 2) from
    this 30
  intro n
  --> n : ℕ
  have h1 := neg_le_of_abs_le (abs_log_sub_add_sum_range_le (x := 1 - z) (by linarith) (n + 1))
  --> h1 : -(|1 - z| ^ (n + 1 + 1) / (1 - |1 - z|)) ≤ ∑ i ∈ range (n + 1), (1 - z) ^ (i + 1) / (↑i + 1) + log (1 - (1 - z))
  have h2 : |1 - z| ^ (n + 2) / (1 - |1 - z|) ≤ |1 - z| ^ (n + 2) / (1 / 2) := by
    gcongr
    --> ⊢ 1 / 2 ≤ 1 - |1 - z|
    linarith
  rw [sum_range_succ'] at h1
  --> h1 : … ≤ ∑ k ∈ range n, (1 - z) ^ (k + 1 + 1) / (↑(k + 1) + 1) + (1 - z) ^ (0 + 1) / (↑0 + 1) + log (1 - (1 - z))
  simp only [Nat.cast_succ, add_assoc, one_add_one_eq_two, sub_sub_cancel, Nat.cast_zero, zero_add] at h1
  --> h1 : -(|1 - z| ^ (n + 2) / (1 - |1 - z|)) ≤ ∑ x ∈ range n, (1 - z) ^ (x + 2) / (↑x + 2) + ((1 - z) ^ 1 / 1 + log z)
  linarith

theorem trial (hE : ∀ j : ℕ, E j = exp ((j - 64700) / 84)) (h1 : ∀ j, j < N → E j ≤ 100000)
    (h2 : ∀ j, j < N → 0 ≤ w j) (h3 : ∑ j ∈ range N, w j ≤ 101) (h4 : ∑ j ∈ range N, w j / E j ≤ 2000) :
    Trial N E w :=
  ⟨fun j _ => hE j ▸ exp_pos _, h1, h2, h3, h4⟩

theorem sum_eq_one {a : ℕ → ℝ} {s : ℝ} (hs : s = ∑ j ∈ range N, a j) (hw : ∀ j, w j = a j / s) (h : 0 < s) :
    ∑ j ∈ range N, w j = 1 := by
  simp only [hw, ← sum_div, ← hs, div_self h.ne']

variable {K : ℕ} {v x m σ : ℕ → ℝ} {f : ℝ → ℝ} {freq time total bound : ℝ}

theorem upperCert (hK : K = 131072) (hw : Trial N E w) (h1 : ∑ j ∈ range N, w j = 1)
    (hx : ∀ k : ℕ, x k = exp ((k - 65536) / 84)) (hm : ∀ k, expSum N E w (node k) = m k)
    (hy : ∀ k, k < 131072 → node k * ratSum N E w (node k) = y (131071 - k))
    (hf : ∀ z, z - 1 - log z ≤ f z)
    (hfreq : freq = (∑ k ∈ range K, x k * f (y (131071 - k))) / 84)
    (htime : time = (∑ k ∈ range K, x k * (m k ^ 2 / 2 + 6 * m k ^ 4)) / 84)
    (htotal : total = freq / (2 * π) + time) (h : 1 / 10 ^ 310 ≤ bound - total) : UpperCert bound := by
  obtain rfl : x = node := funext hx
  refine ⟨K, N, E, w, hK, hw, h1, le_trans (add_le_add ?_ le_rfl) (le_sub_iff_add_le'.1 h)⟩
  --> ⊢ upperSum K N E w ≤ total
  simp only [htotal, hfreq, htime, upperSum, trap, upT, hm]
  --> ⊢ (∑ x ∈ range K, node x * upW (node x) (ratSum N E w (node x))) / 84 / (2 * π) + (∑ x ∈ range K, node x * (m x ^ 2 / 2 + 6 * m x ^ 4)) / 84 ≤ (∑ k ∈ range K, node k * f (y (131071 - k))) / 84 / (2 * π) + (∑ k ∈ range K, node k * (m k ^ 2 / 2 + 6 * m k ^ 4)) / 84
  gcongr with k hk
  --> k : ℕ;  hk : k ∈ range K  ⊢ 0 ≤ node k
  · exact (node_pos k).le
  --> k : ℕ;  hk : k ∈ range K  ⊢ upW (node k) (ratSum N E w (node k)) ≤ f (y (131071 - k))
  · rw [← hy k (hK ▸ mem_range.1 hk)]
    --> ⊢ upW (node k) (ratSum N E w (node k)) ≤ f (node k * ratSum N E w (node k))
    exact hf _

theorem lowerCert {g : ℝ → ℝ} {T : ℝ → ℝ → ℝ} (hK : K = 131072) (hw : Trial N E w) (hv : Trial N E v)
    (hx : ∀ k : ℕ, x k = exp ((k - 65536) / 84)) (hm : ∀ k, expSum N E w (node k) = m k)
    (hσ : ∀ k, expSum N E v (node k) = σ k)
    (hy : ∀ k, k < 131072 → node k * ratSum N E v (node k) = y (131071 - k))
    (hf : ∀ z, z - 1 - log z ≤ f z) (hg : ∀ z, g z = z - f (1 + z))
    (hT : ∀ a s, T a s = a ^ 2 / 2 + 6 * a ^ 4 - s * a / 4 - (a + 24 * a ^ 3 - s / 4) ^ 2 / 2)
    (hfreq : freq = (∑ k ∈ range K, x k * g (y (131071 - k) / x k ^ 2)) / 84)
    (htime : time = (∑ k ∈ range K, x k * T (m k) (σ k)) / 84)
    (htotal : total = freq / (2 * π) + time) (h : 1 / 10 ^ 310 ≤ total - bound) : LowerCert bound := by
  obtain rfl : x = node := funext hx
  refine ⟨K, N, E, w, v, hK, hw, hv, (le_sub_comm.1 h).trans (sub_le_sub_right ?_ _)⟩
  --> ⊢ total ≤ lowerSum K N E w v
  simp only [htotal, hfreq, htime, lowerSum, trap, loT, hm, hσ, hT]
  --> ⊢ (∑ k ∈ range K, node k * g (y (131071 - k) / node k ^ 2)) / 84 / (2 * π) + (∑ x ∈ range K, node x * (m x ^ 2 / 2 + 6 * m x ^ 4 - σ x * m x / 4 - (m x + 24 * m x ^ 3 - σ x / 4) ^ 2 / 2)) / 84 ≤ (∑ x ∈ range K, node x * loW (node x) (ratSum N E v (node x))) / 84 / (2 * π) + (∑ x ∈ range K, node x * (m x ^ 2 / 2 + 6 * m x ^ 4 - σ x * m x / 4 - (m x + 24 * m x ^ 3 - σ x / 4) ^ 2 / 2)) / 84
  gcongr with k hk
  --> k : ℕ;  hk : k ∈ range K  ⊢ 0 ≤ node k
  · exact (node_pos k).le
  --> k : ℕ;  hk : k ∈ range K  ⊢ g (y (131071 - k) / node k ^ 2) ≤ loW (node k) (ratSum N E v (node k))
  · rw [← hy k (hK ▸ mem_range.1 hk), sq, mul_div_mul_left _ _ (node_pos k).ne', hg, loW]
    --> ⊢ ratSum N E v (node k) / node k - f (1 + ratSum N E v (node k) / node k) ≤ log (1 + ratSum N E v (node k) / node k)
    linarith only [hf (1 + ratSum N E v (node k) / node k)]

end SYK.Conv

end

section -- Lo.Cert



/-! The assertions of `Lo/Num.py` give a certificate for the lower bound. -/

set_option autoImplicit false

namespace SYK.Conv

theorem lowerCert_of_facts (h : Facts) : LowerCert Numerics.bound := by
  obtain ⟨hle, hw, hw1, hw2, hv, hv1, hv2, hbound, -⟩ := h
  --> hle : ∀ j < Numerics.N, Numerics.E j ≤ 100000;  hw : ∀ j < Numerics.N, 0 ≤ Numerics.w j
  --> hw1 : ∑ j ∈ Finset.range Numerics.N, Numerics.w j ≤ 101
  --> hw2 : ∑ j ∈ Finset.range Numerics.N, Numerics.w j / Numerics.E j ≤ 2000
  --> hv : ∀ j < Numerics.N, 0 ≤ Numerics.v j;  hv1 : ∑ j ∈ Finset.range Numerics.N, Numerics.v j ≤ 101
  --> hv2 : ∑ j ∈ Finset.range Numerics.N, Numerics.v j / Numerics.E j ≤ 2000
  --> hbound : 1 / 10 ^ 310 ≤ Numerics.total - Numerics.bound
  have hC : CosTable Numerics.H Numerics.B Numerics.R Numerics.C :=
    ⟨Nat.succ_pos _, Numerics.B.eq_1, Numerics.R.eq_1, Numerics.C.eq_1⟩
  have hE := Numerics.E.eq_1
  --> hE : ∀ (j : ℕ), Numerics.E j = Real.exp ((↑j - 64700) / 84)
  have hm := expSum_node hE Numerics.kexp.eq_1
    (hC.corr Numerics.N.eq_1 Numerics.wHat.eq_1 Numerics.kexpHat.eq_1 Numerics.mHat.eq_1 Numerics.m.eq_1)
  --> hm : ∀ (k : ℕ), expSum Numerics.N Numerics.E Numerics.w (node k) = Numerics.m k
  have hσ := expSum_node hE Numerics.kexp.eq_1
    (hC.corr Numerics.N.eq_1 Numerics.vHat.eq_1 Numerics.kexpHat.eq_1 Numerics.sigHat.eq_1 Numerics.sig.eq_1)
  --> hσ : ∀ (k : ℕ), expSum Numerics.N Numerics.E Numerics.v (node k) = Numerics.sig k
  have hy := ratSum_node hE Numerics.krat.eq_1
    (hC.corr Numerics.N.eq_1 Numerics.vHat.eq_1 Numerics.kratHat.eq_1 Numerics.yHat.eq_1 Numerics.y.eq_1)
  --> hy : ∀ k < 131072, node k * ratSum Numerics.N Numerics.E Numerics.v (node k) = Numerics.y (131071 - k)
  exact lowerCert Numerics.K.eq_1 (trial hE hle hw hw1 hw2) (trial hE hle hv hv1 hv2) Numerics.node.eq_1 hm hσ hy
    (le_phi Numerics.phi.eq_1) Numerics.logp.eq_1 Numerics.loT.eq_1 Numerics.freq.eq_1 Numerics.time.eq_1
    Numerics.total.eq_1 hbound

end SYK.Conv

end

section -- S.Evol


/-! Time evolution in a C⋆-algebra. FROZEN: only `lead` edits this file. -/

set_option autoImplicit false

namespace SYK

noncomputable section

variable {A B : Type*} [CStarAlgebra A] [CStarAlgebra B]

/-- Commutator. -/
def comm (X Y : A) : A := X * Y - Y * X

/-- Anticommutator. -/
def acomm (X Y : A) : A := X * Y + Y * X

/-- Hermitian part. -/
def herm (X : A) : A := (2⁻¹ : ℂ) • (X + star X)

/-- `e^{zH}`. -/
def expz (H : A) (z : ℂ) : A := NormedSpace.exp (z • H)

@[simp] theorem expz_zero (H : A) : expz H 0 = 1 := by simp [expz]

theorem expz_add (H : A) (z w : ℂ) : expz H (z + w) = expz H z * expz H w := by
  let _ : NormedAlgebra ℚ A := .restrictScalars ℚ ℂ A
  rw [expz, add_smul]
  --> ⊢ NormedSpace.exp (z • H + w • H) = expz H z * expz H w
  exact NormedSpace.exp_add_of_commute (((Commute.refl H).smul_left z).smul_right w)

theorem star_expz {H : A} (hH : star H = H) (z : ℂ) : star (expz H z) = expz H (star z) := by
  rw [expz, NormedSpace.star_exp, star_smul, hH, expz]

theorem commute_expz {H X : A} (h : Commute H X) (z : ℂ) : Commute (expz H z) X :=
  (h.smul_left z).exp_left

theorem hasDerivAt_expz (H : A) (z : ℂ) : HasDerivAt (expz H) (expz H z * H) z :=
  hasDerivAt_exp_smul_const H z

@[fun_prop] theorem continuous_expz {α : Type*} [TopologicalSpace α] {H : α → A} {z : α → ℂ}
    (hH : Continuous H) (hz : Continuous z) : Continuous fun x => expz (H x) (z x) := by
  let _ : NormedAlgebra ℚ A := .restrictScalars ℚ ℂ A
  exact NormedSpace.exp_continuous.comp (hz.smul hH)

theorem map_expz {F : Type*} [FunLike F A B] [AlgHomClass F ℂ A B] (f : F) (hf : Continuous f) (H : A)
    (z : ℂ) : f (expz H z) = expz (f H) z := by
  let _ : NormedAlgebra ℚ A := .restrictScalars ℚ ℂ A
  let _ : NormedAlgebra ℚ B := .restrictScalars ℚ ℂ B
  rw [expz, NormedSpace.map_exp f hf, map_smul, expz]

/-- `e^{itH}`. -/
def uni (H : A) (t : ℝ) : A := expz H (t * Complex.I)

@[simp] theorem uni_zero (H : A) : uni H 0 = 1 := by simp [uni]

theorem uni_add (H : A) (t s : ℝ) : uni H (t + s) = uni H t * uni H s := by
  simp only [uni, Complex.ofReal_add, add_mul, expz_add]

theorem uni_mul_uni_neg (H : A) (t : ℝ) : uni H t * uni H (-t) = 1 := by
  rw [← uni_add, add_neg_cancel, uni_zero]

theorem uni_neg_mul_uni (H : A) (t : ℝ) : uni H (-t) * uni H t = 1 := by
  rw [← uni_add, neg_add_cancel, uni_zero]

theorem star_uni {H : A} (hH : star H = H) (t : ℝ) : star (uni H t) = uni H (-t) := by
  simp [uni, star_expz hH]

theorem uni_mem_unitary {H : A} (hH : star H = H) (t : ℝ) : uni H t ∈ unitary A := by
  rw [Unitary.mem_iff, star_uni hH]
  --> ⊢ uni H (-t) * uni H t = 1 ∧ uni H t * uni H (-t) = 1
  exact ⟨uni_neg_mul_uni H t, uni_mul_uni_neg H t⟩

theorem commute_uni {H X : A} (h : Commute H X) (t : ℝ) : Commute (uni H t) X := commute_expz h _

theorem hasDerivAt_uni (H : A) (t : ℝ) : HasDerivAt (uni H) (Complex.I • (uni H t * H)) t := by
  have h : HasDerivAt (fun t : ℝ => (t : ℂ) * Complex.I) Complex.I t := by
    simpa using (hasDerivAt_id t).ofReal_comp.mul_const Complex.I
  exact (hasDerivAt_expz H _).scomp t h

@[fun_prop] theorem continuous_uni {α : Type*} [TopologicalSpace α] (H : A) {t : α → ℝ}
    (ht : Continuous t) : Continuous fun x => uni H (t x) := by
  unfold uni; /-> ⊢ Continuous fun x => expz H (↑(t x) * Complex.I) -/ fun_prop

theorem map_uni {F : Type*} [FunLike F A B] [AlgHomClass F ℂ A B] (f : F) (hf : Continuous f) (H : A)
    (t : ℝ) : f (uni H t) = uni (f H) t := map_expz f hf H _

/-- Heisenberg evolution `e^{itH} X e^{-itH}`. -/
def evol (H : A) (t : ℝ) (X : A) : A := uni H t * X * uni H (-t)

@[simp] theorem evol_one (H : A) (t : ℝ) : evol H t 1 = 1 := by rw [evol, mul_one, uni_mul_uni_neg]

@[simp] theorem evol_zero (H : A) (t : ℝ) : evol H t 0 = 0 := by simp [evol]

theorem evol_mul (H : A) (t : ℝ) (X Y : A) : evol H t (X * Y) = evol H t X * evol H t Y := by
  simp only [evol, mul_assoc]
  --> ⊢ uni H t * (X * (Y * uni H (-t))) = uni H t * (X * (uni H (-t) * (uni H t * (Y * uni H (-t)))))
  rw [← mul_assoc (uni H (-t)), uni_neg_mul_uni, one_mul]

theorem evol_add (H : A) (t : ℝ) (X Y : A) : evol H t (X + Y) = evol H t X + evol H t Y := by
  simp only [evol, mul_add, add_mul]

theorem evol_smul (H : A) (t : ℝ) (c : ℂ) (X : A) : evol H t (c • X) = c • evol H t X := by
  simp only [evol, mul_smul_comm, smul_mul_assoc]

/-- `evol` as an algebra homomorphism. -/
def evolHom (H : A) (t : ℝ) : A →ₐ[ℂ] A :=
  AlgHom.mk' ⟨⟨⟨evol H t, evol_one H t⟩, evol_mul H t⟩, evol_zero H t, evol_add H t⟩ (evol_smul H t)

@[simp] theorem evolHom_apply (H : A) (t : ℝ) (X : A) : evolHom H t X = evol H t X := rfl

theorem evol_neg (H : A) (t : ℝ) (X : A) : evol H t (-X) = -evol H t X := map_neg (evolHom H t) X

theorem evol_sub (H : A) (t : ℝ) (X Y : A) : evol H t (X - Y) = evol H t X - evol H t Y :=
  map_sub (evolHom H t) X Y

theorem evol_pow (H : A) (t : ℝ) (X : A) (k : ℕ) : evol H t (X ^ k) = evol H t X ^ k :=
  map_pow (evolHom H t) X k

theorem evol_sum {ι : Type*} (H : A) (t : ℝ) (s : Finset ι) (X : ι → A) :
    evol H t (∑ i ∈ s, X i) = ∑ i ∈ s, evol H t (X i) := map_sum (evolHom H t) X s

theorem evol_comm (H : A) (t : ℝ) (X Y : A) : evol H t (comm X Y) = comm (evol H t X) (evol H t Y) := by
  simp only [comm, evol_sub, evol_mul]

theorem evol_acomm (H : A) (t : ℝ) (X Y : A) :
    evol H t (acomm X Y) = acomm (evol H t X) (evol H t Y) := by
  simp only [acomm, evol_add, evol_mul]

theorem star_evol {H : A} (hH : star H = H) (t : ℝ) (X : A) : star (evol H t X) = evol H t (star X) := by
  simp only [evol, star_mul, star_uni hH, neg_neg, mul_assoc]

theorem evol_herm {H : A} (hH : star H = H) (t : ℝ) (X : A) : evol H t (herm X) = herm (evol H t X) := by
  simp only [herm, evol_smul, evol_add, star_evol hH]

@[simp] theorem evol_time_zero (H X : A) : evol H 0 X = X := by simp [evol]

theorem evol_evol (H : A) (t s : ℝ) (X : A) : evol H t (evol H s X) = evol H (t + s) X := by
  simp only [evol, neg_add_rev, uni_add, mul_assoc]

theorem evol_of_commute {H X : A} (h : Commute H X) (t : ℝ) : evol H t X = X := by
  rw [evol, (commute_uni h t).eq, mul_assoc, uni_mul_uni_neg, mul_one]

@[simp] theorem evol_self (H : A) (t : ℝ) : evol H t H = H := evol_of_commute (Commute.refl H) t

theorem norm_evol {H : A} (hH : star H = H) (t : ℝ) (X : A) : ‖evol H t X‖ = ‖X‖ := by
  rw [evol, CStarRing.norm_mul_mem_unitary _ (uni_mem_unitary hH _),
    CStarRing.norm_mem_unitary_mul _ (uni_mem_unitary hH _)]

@[fun_prop] theorem continuous_evol {α : Type*} [TopologicalSpace α] (H : A) {t : α → ℝ} {X : α → A}
    (ht : Continuous t) (hX : Continuous X) : Continuous fun x => evol H (t x) (X x) := by
  unfold evol; /-> ⊢ Continuous fun x => uni H (t x) * X x * uni H (-t x) -/ fun_prop

@[fun_prop] theorem continuous_comm {α : Type*} [TopologicalSpace α] {X Y : α → A}
    (hX : Continuous X) (hY : Continuous Y) : Continuous fun x => comm (X x) (Y x) := by
  unfold comm; /-> ⊢ Continuous fun x => X x * Y x - Y x * X x -/ fun_prop

@[fun_prop] theorem continuous_acomm {α : Type*} [TopologicalSpace α] {X Y : α → A}
    (hX : Continuous X) (hY : Continuous Y) : Continuous fun x => acomm (X x) (Y x) := by
  unfold acomm; /-> ⊢ Continuous fun x => X x * Y x + Y x * X x -/ fun_prop

@[fun_prop] theorem continuous_herm {α : Type*} [TopologicalSpace α] {X : α → A}
    (hX : Continuous X) : Continuous fun x => herm (X x) := by
  unfold herm; /-> ⊢ Continuous fun x => 2⁻¹ • (X x + star (X x)) -/ fun_prop

theorem map_evol {F : Type*} [FunLike F A B] [AlgHomClass F ℂ A B] (f : F) (hf : Continuous f) (H : A)
    (t : ℝ) (X : A) : f (evol H t X) = evol (f H) t (f X) := by
  simp only [evol, map_mul, map_uni f hf]

theorem hasDerivAt_evol_comp (H : A) {X : ℝ → A} {X' : A} {t : ℝ} (hX : HasDerivAt X X' t) :
    HasDerivAt (fun t => evol H t (X t)) (evol H t (Complex.I • comm H (X t) + X')) t := by
  have h := ((hasDerivAt_uni H t).mul hX).mul ((hasDerivAt_uni H (-t)).scomp t (hasDerivAt_neg t))
  --> h : HasDerivAt (uni H * X * uni H ∘ Neg.neg) ((Complex.I • (uni H t * H) * X t + uni H t * X') * (uni H ∘ Neg.neg) t + (uni H * X) t * -1 • Complex.I • (uni H (-t) * H)) t
  refine h.congr_deriv ?_
  --> ⊢ (Complex.I • (uni H t * H) * X t + uni H t * X') * (uni H ∘ Neg.neg) t + (uni H * X) t * -1 • Complex.I • (uni H (-t) * H) = evol H t (Complex.I • comm H (X t) + X')
  simp only [evol, comm, Function.comp_apply, Pi.mul_apply, (commute_uni (Commute.refl H) (-t)).eq,
    smul_sub, mul_add, add_mul, mul_sub, sub_mul, mul_smul_comm, smul_mul_assoc, mul_assoc, neg_smul,
    one_smul, mul_neg]
  --> ⊢ Complex.I • (uni H t * (H * (X t * uni H (-t)))) + uni H t * (X' * uni H (-t)) + -(Complex.I • (uni H t * (X t * (H * uni H (-t))))) = Complex.I • (uni H t * (H * (X t * uni H (-t)))) - Complex.I • (uni H t * (X t * (H * uni H (-t)))) + uni H t * (X' * uni H (-t))
  abel

theorem hasDerivAt_evol (H X : A) (t : ℝ) :
    HasDerivAt (fun t => evol H t X) (evol H t (Complex.I • comm H X)) t := by
  simpa only [add_zero] using hasDerivAt_evol_comp H (hasDerivAt_const t X)

theorem evol_sub_evol_time (H X : A) (s t : ℝ) :
    evol H t X - evol H s X = ∫ r in s..t, evol H r (Complex.I • comm H X) :=
  (intervalIntegral.integral_eq_sub_of_hasDerivAt (fun r _ => hasDerivAt_evol H X r)
    (Continuous.intervalIntegrable (by fun_prop) _ _)).symm

/-- Duhamel's formula. -/
theorem evol_sub_evol (H H' X : A) (t : ℝ) :
    evol H t X - evol H' t X =
      ∫ s in (0 : ℝ)..t, evol H s (Complex.I • comm (H - H') (evol H' (t - s) X)) := by
  rw [intervalIntegral.integral_eq_sub_of_hasDerivAt (f := fun s => evol H s (evol H' (t - s) X))
    (fun s _ => ?_) (Continuous.intervalIntegrable (by fun_prop) _ _)]
  --> ⊢ evol H t X - evol H' t X = evol H t (evol H' (t - t) X) - evol H 0 (evol H' (t - 0) X)
  · simp
  --> s : ℝ;  x✝ : s ∈ Set.uIcc 0 t  ⊢ HasDerivAt (fun s => evol H s (evol H' (t - s) X)) (evol H s …) s
  · refine (hasDerivAt_evol_comp H ((hasDerivAt_evol H' X (t - s)).comp_const_sub t s)).congr_deriv ?_
    --> ⊢ evol H s (Complex.I • comm H (evol H' (t - s) X) + -evol H' (t - s) (Complex.I • comm H' X)) = evol H s …
    congr 1
    --> ⊢ … + … = Complex.I • comm (H - H') (evol H' (t - s) X)
    rw [evol_smul, evol_comm, evol_self]
    --> ⊢ … + -(Complex.I • comm H' (evol H' (t - s) X)) = …
    simp only [comm, smul_sub, mul_sub, sub_mul]
    --> ⊢ Complex.I • (H * evol H' (t - s) X) - Complex.I • (evol H' (t - s) X * H) + -(Complex.I • (H' * evol H' (t - s) X) - Complex.I • (evol H' (t - s) X * H')) = Complex.I • (H * evol H' (t - s) X) - Complex.I • (H' * evol H' (t - s) X) - (Complex.I • (evol H' (t - s) X * H) - Complex.I • (evol H' (t - s) X * H'))
    abel

end

end SYK

end

section -- S.Defs



/-! Definitions for the quantum half of the proof. FROZEN: only `lead` edits this file. -/

set_option autoImplicit false

namespace SYK

noncomputable section

open scoped Matrix.Norms.L2Operator

/-- Index of a coupling (and also of a basis vector). -/
abbrev Idx (n : ℕ) := Finset (Fin n)

/-- A disorder configuration. -/
abbrev Cfg (n : ℕ) := Idx n → Bool

/-! ### The C⋆-algebra of random operators -/

/-- Random operators, with the norm `sup over J of the operator norm`. Never unfold it:
use `RO.mk`, `ev`, `ev_mk`, `RO.ext`, `RO.norm_le_iff`. -/
def RO (n : ℕ) : Type := Cfg n → Problem.Operator n

variable {n : ℕ}

instance RO.instCStarAlgebra : CStarAlgebra (RO n) :=
  inferInstanceAs (CStarAlgebra (Cfg n → Problem.Operator n))

instance RO.instNontrivial : Nontrivial (RO n) :=
  inferInstanceAs (Nontrivial (Cfg n → Problem.Operator n))

instance RO.instFiniteDimensional : FiniteDimensional ℂ (RO n) :=
  inferInstanceAs (FiniteDimensional ℂ (Cfg n → Problem.Operator n))

def RO.mk (f : Cfg n → Problem.Operator n) : RO n := f

/-- Evaluation at a disorder configuration. -/
def ev (J : Cfg n) : RO n →⋆ₐ[ℂ] Problem.Operator n :=
  Pi.evalStarAlgHom ℂ (fun _ : Cfg n => Problem.Operator n) J

@[simp] theorem ev_mk (J : Cfg n) (f : Cfg n → Problem.Operator n) : ev J (RO.mk f) = f J := (rfl)

theorem RO.ext {X Y : RO n} (h : ∀ J, ev J X = ev J Y) : X = Y := funext h

theorem RO.norm_le_iff {X : RO n} {C : ℝ} : ‖X‖ ≤ C ↔ ∀ J, ‖ev J X‖ ≤ C :=
  pi_norm_le_iff_of_nonempty (G := fun _ : Cfg n => Problem.Operator n) X

theorem norm_ev_le (J : Cfg n) (X : RO n) : ‖ev J X‖ ≤ ‖X‖ := RO.norm_le_iff.1 le_rfl J

@[fun_prop] theorem continuous_ev (J : Cfg n) : Continuous (ev J) :=
  continuous_apply (A := fun _ : Cfg n => Problem.Operator n) J

attribute [irreducible] RO.mk ev

/-- Change the sign of one coupling. -/
def flipCfg (I : Idx n) (J : Cfg n) : Cfg n := Function.update J I (!J I)

/-- Change the sign of one coupling, as an automorphism. -/
def flp (I : Idx n) : RO n →⋆ₐ[ℂ] RO n where
  toFun X := RO.mk fun J => ev (flipCfg I J) X
  map_one' := RO.ext fun J => by simp
  map_mul' X Y := RO.ext fun J => by simp
  map_zero' := RO.ext fun J => by simp
  map_add' X Y := RO.ext fun J => by simp
  commutes' c := RO.ext fun J => by simp [Algebra.algebraMap_eq_smul_one]
  map_star' X := RO.ext fun J => by simp [map_star]

@[simp] theorem ev_flp (I : Idx n) (J : Cfg n) (X : RO n) : ev J (flp I X) = ev (flipCfg I J) X :=
  ev_mk _ _

attribute [irreducible] flp

/-! ### The model -/

def gam (a : Fin n) : RO n := RO.mk fun _ => Problem.γ a

/-- The random sign of the coupling `I`. -/
def eps (I : Idx n) : RO n := RO.mk fun J => Problem.sign (J I) • 1

/-- `i γ_a γ_b` for `I = {a < b}`, `γ_a γ_b γ_c γ_d` for `I = {a < b < c < d}`, and otherwise `0`. -/
def Gam (I : Idx n) : RO n :=
  (if I.card = 2 then Complex.I else if I.card = 4 then 1 else 0) • (I.sort.map gam).prod

/-- `p` on sets of size 2, `q` on sets of size 4, and otherwise `0`. -/
def wt (p q : ℝ) (I : Idx n) : ℝ := if I.card = 2 then p else if I.card = 4 then q else 0

/-- The size of the coupling `I`. -/
def cc (I : Idx n) : ℝ := wt (1 / Real.sqrt n) (12 / Real.sqrt n ^ 3) I

/-- The Hamiltonian with each term multiplied by `θ I`. Used with `∀ I, |θ I| ≤ 1`. -/
def hamOf (θ : Idx n → ℝ) : RO n := ∑ I, ((θ I * cc I : ℝ) : ℂ) • (eps I * Gam I)

def Ham (n : ℕ) : RO n := hamOf (wt 1 1)

/-- `γ_a(t)`. -/
def gamT (a : Fin n) (t : ℝ) : RO n := evol (Ham n) t (gam a)

/-- `ζ_a = i [H_θ, γ_a]`. For `θ = wt 1 1` it is the time derivative of `γ_a`. -/
def zeta (θ : Idx n → ℝ) (a : Fin n) : RO n := Complex.I • comm (hamOf θ) (gam a)

/-- Average over the sites. -/
def avg (X : Fin n → RO n) : RO n := (n : ℂ)⁻¹ • ∑ a, X a

/-- The bilocal field `M(t,s) = avg_a γ_a(t) γ_a(s)`. -/
def MM (n : ℕ) (t s : ℝ) : RO n := avg fun a => gamT a t * gamT a s

/-- `N(t) = avg_a ζ_a(t) γ_a`. -/
def NN (θ : Idx n → ℝ) (t : ℝ) : RO n := avg fun a => evol (Ham n) t (zeta θ a) * gam a

/-! ### Smooth dependence on the disorder, and the weak seminorms -/

section Smooth

variable {E : Type*} [NormedAddCommGroup E] [NormedSpace ℂ E]

/-- Discrete derivative in one sign. -/
def dd (I : Idx n) (F : Cfg n → E) (J : Cfg n) : E :=
  (Problem.sign (J I) / 2) • (F J - F (flipCfg I J))

/-- Each derivative `dd I`, to any order, gains a factor `ℓ * cc I`. -/
def Smooth (ℓ : ℝ) (w : Cfg n → ℝ) (F : Cfg n → E) : Prop :=
  ∀ (L : List (Idx n)) (J : Cfg n), ‖L.foldl (fun G I => dd I G) F J‖ ≤ w J * (L.map fun I => ℓ * cc I).prod

end Smooth

/-- A smooth random operator. -/
structure Sm (ℓ C : ℝ) (X : RO n) : Prop where
  nonneg : 0 ≤ ℓ
  smooth : Smooth ℓ (fun _ => C) fun J => ev J X

/-- The values of the normalised `ℓ`-smooth test functionals at `X`. -/
def tests (ℓ : ℝ) (X : RO n) : Set ℝ :=
  {r | ∃ (W : Cfg n → Problem.Operator n →L[ℂ] ℂ) (w : Cfg n → ℝ),
    Smooth ℓ w W ∧ ∑ J, w J ≤ 1 ∧ r = ‖∑ J, W J (ev J X)‖}

/-- The weak seminorm. -/
@[irreducible] def wn (ℓ : ℝ) (X : RO n) : ℝ := sSup (tests ℓ X)

theorem wn_def (ℓ : ℝ) (X : RO n) : wn ℓ X = sSup (tests ℓ X) := by rw [wn]

/-- A family of random operators (of sizes `N i`) that is uniformly smooth and bounded. -/
def Tame {ι : Type} {N : ι → ℕ} (X : ∀ i, RO (N i)) : Prop :=
  ∃ ℓ C, 0 ≤ ℓ ∧ 0 ≤ C ∧ ∀ i, Sm ℓ C (X i)

/-- A family of random operators whose weak seminorms all tend to zero, uniformly, as `N i → ∞`. -/
def Negl {ι : Type} {N : ι → ℕ} (X : ∀ i, RO (N i)) : Prop :=
  ∀ ℓ, 0 ≤ ℓ → Filter.Tendsto (fun i => wn ℓ (X i)) (Filter.comap N Filter.atTop) (nhds 0)

/-! ### States -/

/-- The trace, summed over the disorder. -/
def tr : RO n →ₗ[ℂ] ℂ where
  toFun X := ∑ J, (ev J X).trace
  map_add' X Y := by simp [Finset.sum_add_distrib]
  map_smul' c X := by simp [Finset.mul_sum]

theorem tr_def (X : RO n) : tr X = ∑ J, (ev J X).trace := (rfl)

attribute [irreducible] tr

/-- The expectation of `X` in the Hilbert–Schmidt vector `Ψ`. -/
def ex (Ψ X : RO n) : ℂ := tr (star Ψ * (X * Ψ))

/-- The annealed Gibbs state. It favours the *top* of the spectrum. -/
def gibbs (β : ℝ) (X : RO n) : ℂ := tr (expz (Ham n) β * X) / tr (expz (Ham n) β)

/-- The unit vector with `ex (Omega n β) = gibbs β`. -/
def Omega (n : ℕ) (β : ℝ) : RO n :=
  (((Real.sqrt (tr (expz (Ham n) β)).re)⁻¹ : ℝ) : ℂ) • expz (Ham n) ((β / 2 : ℝ) : ℂ)

def SmoothVec (ℓ C : ℝ) (Ψ : RO n) : Prop := ∀ X, ‖ex Ψ X‖ ≤ C * wn ℓ X

end

end SYK

end

section -- S.Basic


/-! Exact algebraic facts about the model. -/

set_option autoImplicit false

namespace SYK

variable {n : ℕ}

@[simp] theorem ev_gam (J : Cfg n) (a : Fin n) : ev J (gam a) = Problem.γ a := ev_mk _ _

@[simp] theorem ev_eps (J : Cfg n) (I : Idx n) : ev J (eps I) = Problem.sign (J I) • 1 := ev_mk _ _

/-! ### The Jordan–Wigner matrices -/

namespace Basic

open scoped symmDiff

/-- The Jordan–Wigner string. -/
noncomputable def jw (a : Fin n) (T : Idx n) : ℂ := (-1) ^ (T.filter (· < a)).card

theorem jw_insert (a : Fin n) {b : Fin n} {T : Idx n} (h : b ∉ T) :
    jw a (insert b T) = (if b < a then -1 else 1) * jw a T := by
  unfold jw
  --> ⊢ (-1) ^ {x ∈ insert b T | x < a}.card = (if b < a then -1 else 1) * (-1) ^ {x ∈ T | x < a}.card
  rw [Finset.filter_insert]
  --> ⊢ (-1) ^ (if b < a then insert b ({x ∈ T | x < a}) else {x ∈ T | x < a}).card = …
  split_ifs
  --> h✝ : b < a  ⊢ (-1) ^ (insert b ({x ∈ T | x < a})).card = -1 * (-1) ^ {x ∈ T | x < a}.card
  · rw [Finset.card_insert_of_notMem (by simp [h]), pow_succ']
  --> h✝ : ¬b < a  ⊢ (-1) ^ {x ∈ T | x < a}.card = 1 * (-1) ^ {x ∈ T | x < a}.card
  · rw [one_mul]

theorem jw_symmDiff (a b : Fin n) (T : Idx n) : jw a (T ∆ {b}) = (if b < a then -1 else 1) * jw a T := by
  have key (T : Idx n) (h : b ∉ T) : jw a (T ∆ {b}) = (if b < a then -1 else 1) * jw a T := by
    rw [Finset.symmDiff_eq_union (Finset.disjoint_singleton_right.2 h), Finset.union_singleton, jw_insert a h]
  by_cases h : b ∈ T
  --> h : b ∈ T
  · have := key (T ∆ {b}) (by simp [Finset.mem_symmDiff, h])
    --> this : jw a (T ∆ {b} ∆ {b}) = (if b < a then -1 else 1) * jw a (T ∆ {b})
    rw [symmDiff_symmDiff_cancel_right] at this
    --> this : jw a T = (if b < a then -1 else 1) * jw a (T ∆ {b})
    rw [this]
    --> ⊢ jw a (T ∆ {b}) = (if b < a then -1 else 1) * ((if b < a then -1 else 1) * jw a (T ∆ {b}))
    split_ifs <;> simp
  --> h : b ∉ T
  · exact key T h

theorem jw_mul_self (a : Fin n) (T : Idx n) : jw a T * jw a T = 1 := by simp [jw, ← mul_pow]

theorem star_jw (a : Fin n) (T : Idx n) : star (jw a T) = jw a T := by simp [jw]

theorem γ_apply (a : Fin n) (S T : Idx n) : Problem.γ a S T = if S = T ∆ {a} then jw a T else 0 := rfl

theorem γ_mul_apply (a b : Fin n) (S T : Idx n) : (Problem.γ a * Problem.γ b) S T =
    if S = T ∆ {b} ∆ {a} then (if b < a then -1 else 1) * (jw a T * jw b T) else 0 := by
  simp only [Matrix.mul_apply, γ_apply b, mul_ite, mul_zero, Finset.sum_ite_eq', Finset.mem_univ, if_true]
  --> ⊢ Problem.γ a S (T ∆ {b}) * jw b T = …
  rw [γ_apply, jw_symmDiff, ite_mul, zero_mul, mul_assoc]

theorem star_γ (a : Fin n) : star (Problem.γ a) = Problem.γ a := by
  ext S T
  --> S T : Finset (Fin n)  ⊢ star (Problem.γ a) S T = Problem.γ a S T
  rw [Matrix.star_apply, γ_apply, γ_apply]
  --> ⊢ star (if T = S ∆ {a} then jw a S else 0) = if S = T ∆ {a} then jw a T else 0
  by_cases h : S = T ∆ {a}
  --> h : S = T ∆ {a}
  · rw [if_pos h, h, symmDiff_symmDiff_cancel_right, if_pos rfl, star_jw, jw_symmDiff, if_neg (lt_irrefl a), one_mul]
  --> h : ¬S = T ∆ {a}
  · rw [if_neg h, if_neg fun e => h (by rw [e, symmDiff_symmDiff_cancel_right]), star_zero]

theorem γ_mul_self (a : Fin n) : Problem.γ a * Problem.γ a = 1 := by
  ext S T
  --> S T : Finset (Fin n)  ⊢ (Problem.γ a * Problem.γ a) S T = 1 S T
  simp [γ_mul_apply, jw_mul_self, Matrix.one_apply]

theorem γ_anticomm {a b : Fin n} (h : a ≠ b) : Problem.γ a * Problem.γ b = -(Problem.γ b * Problem.γ a) := by
  ext S T
  --> S T : Finset (Fin n)  ⊢ (Problem.γ a * Problem.γ b) S T = (-(Problem.γ b * Problem.γ a)) S T
  rw [Matrix.neg_apply, γ_mul_apply, γ_mul_apply, symmDiff_right_comm, mul_comm (jw a T)]
  --> ⊢ (if S = T ∆ {a} ∆ {b} then (if b < a then -1 else 1) * (jw b T * jw a T) else 0) = -if S = T ∆ {a} ∆ {b} then (if a < b then -1 else 1) * (jw b T * jw a T) else 0
  rcases h.lt_or_gt with h | h <;> simp [h, h.not_gt, neg_ite]

theorem sign_not (b : Bool) : Problem.sign (!b) = -Problem.sign b := by cases b <;> simp [Problem.sign]

theorem sign_mul_self (b : Bool) : Problem.sign b * Problem.sign b = 1 := by cases b <;> simp [Problem.sign]

theorem star_sign (b : Bool) : star (Problem.sign b) = Problem.sign b := by cases b <;> simp [Problem.sign]

theorem norm_eq_one {X : RO n} (h : star X * X = 1) : ‖X‖ = 1 := by
  rw [← mul_self_inj (norm_nonneg X) zero_le_one, ← CStarRing.norm_star_mul_self, h, norm_one, one_mul]

end Basic

/-! ### Majoranas and signs -/

@[simp] theorem star_gam (a : Fin n) : star (gam a) = gam a :=
  RO.ext fun J => by rw [map_star, ev_gam, Basic.star_γ]

@[simp] theorem gam_mul_self (a : Fin n) : gam a * gam a = 1 :=
  RO.ext fun J => by rw [map_mul, map_one, ev_gam, Basic.γ_mul_self]

theorem gam_anticomm {a b : Fin n} (h : a ≠ b) : gam a * gam b = -(gam b * gam a) :=
  RO.ext fun J => by simp only [map_mul, map_neg, ev_gam, Basic.γ_anticomm h]

@[simp] theorem norm_gam (a : Fin n) : ‖gam a‖ = 1 := Basic.norm_eq_one (by simp)

@[simp] theorem star_eps (I : Idx n) : star (eps I) = eps I :=
  RO.ext fun J => by rw [map_star, ev_eps, star_smul, star_one, Basic.star_sign]

@[simp] theorem eps_mul_self (I : Idx n) : eps I * eps I = 1 :=
  RO.ext fun J => by rw [map_mul, map_one, ev_eps, smul_mul_smul_comm, Basic.sign_mul_self, one_smul, one_mul]

theorem eps_comm (I : Idx n) (X : RO n) : eps I * X = X * eps I :=
  RO.ext fun J => by rw [map_mul, map_mul, ev_eps, smul_one_mul, mul_smul_one]

@[simp] theorem norm_eps (I : Idx n) : ‖eps I‖ = 1 := Basic.norm_eq_one (by simp)

@[simp] theorem evol_eps (H : RO n) (t : ℝ) (I : Idx n) : evol H t (eps I) = eps I :=
  evol_of_commute (eps_comm I H).symm t

/-! ### Words in the Majoranas -/

namespace Basic

noncomputable def word (l : List (Fin n)) : RO n := (l.map gam).prod

theorem word_nil : word ([] : List (Fin n)) = 1 := rfl

theorem word_cons (a : Fin n) (l : List (Fin n)) : word (a :: l) = gam a * word l := rfl

theorem gam_mul_word (a : Fin n) (l : List (Fin n)) :
    gam a * word l = ((-1 : ℂ) ^ l.length * (-1) ^ l.count a) • (word l * gam a) := by
  induction l with
  --> ⊢ gam a * word [] = ((-1) ^ [].length * (-1) ^ List.count a []) • (word [] * gam a)
  | nil => simp [word_nil]
  | cons b l ih =>
    --> b : Fin n;  ih : gam a * word l = ((-1) ^ l.length * (-1) ^ List.count a l) • (word l * gam a)
    --> ⊢ gam a * word (b :: l) = ((-1) ^ (b :: l).length * (-1) ^ List.count a (b :: l)) • (word (b :: l) * gam a)
    rw [word_cons]
    --> ⊢ gam a * (gam b * word l) = ((-1) ^ (b :: l).length * (-1) ^ List.count a (b :: l)) • (gam b * word l * gam a)
    by_cases h : a = b
    --> h : a = b
    · subst h
      --> ⊢ gam a * (gam a * word l) = ((-1) ^ (a :: l).length * (-1) ^ List.count a (a :: l)) • (gam a * word l * gam a)
      conv_lhs => rw [ih]
      --> ⊢ gam a * ((-1) ^ l.length * (-1) ^ List.count a l) • (word l * gam a) = …
      simp [pow_succ, mul_assoc]
    --> h : ¬a = b
    · rw [← mul_assoc, gam_anticomm h, neg_mul, mul_assoc, ih]
      --> ⊢ -(gam b * ((-1) ^ l.length * (-1) ^ List.count a l) • (word l * gam a)) = …
      simp [pow_succ, mul_assoc, Ne.symm h]

theorem star_word {l : List (Fin n)} (h : l.Nodup) :
    star (word l) = ((-1 : ℂ) ^ l.length.choose 2) • word l := by
  induction l with
  --> h : [].Nodup  ⊢ star (word []) = (-1) ^ [].length.choose 2 • word []
  | nil => simp [word_nil]
  | cons a l ih =>
    --> a : Fin n;  ih : l.Nodup → star (word l) = (-1) ^ l.length.choose 2 • word l;  h : (a :: l).Nodup
    --> ⊢ star (word (a :: l)) = (-1) ^ (a :: l).length.choose 2 • word (a :: l)
    rw [List.nodup_cons] at h
    --> h : a ∉ l ∧ l.Nodup
    rw [word_cons, star_mul, star_gam, ih h.2, gam_mul_word, List.count_eq_zero_of_not_mem h.1, smul_smul,
      smul_mul_assoc, List.length_cons, Nat.choose_succ_succ, pow_add, mul_right_comm]
    --> ⊢ (-1) ^ l.length.choose 2 • (word l * gam a) = ((-1) ^ l.length.choose 1 * ((-1) ^ l.length * (-1) ^ 0) * (-1) ^ l.length.choose (Nat.succ 1)) • (word l * gam a)
    simp [← mul_pow]

theorem star_word_mul_word (l : List (Fin n)) : star (word l) * word l = 1 := by
  induction l with
  --> ⊢ star (word []) * word [] = 1
  | nil => simp [word_nil]
  --> a : Fin n;  ih : star (word l) * word l = 1  ⊢ star (word (a :: l)) * word (a :: l) = 1
  | cons a l ih => rw [word_cons, star_mul, star_gam, mul_assoc, ← mul_assoc (gam a), gam_mul_self, one_mul, ih]

theorem word_perm {l l' : List (Fin n)} (h : l.Perm l') : word l = word l' ∨ word l = -word l' := by
  induction h with
  --> ⊢ word [] = word [] ∨ word [] = -word []
  | nil => exact .inl rfl
  --> a : Fin n;  a✝ : l₁✝.Perm l₂✝;  ih : word l₁✝ = word l₂✝ ∨ word l₁✝ = -word l₂✝
  --> ⊢ word (a :: l₁✝) = word (a :: l₂✝) ∨ word (a :: l₁✝) = -word (a :: l₂✝)
  | cons a _ ih => rcases ih with ih | ih <;> simp [word_cons, ih]
  | swap a b l =>
    --> a b : Fin n  ⊢ word (b :: a :: l) = word (a :: b :: l) ∨ word (b :: a :: l) = -word (a :: b :: l)
    by_cases h : b = a
    --> h : b = a
    · exact .inl (by rw [h])
    --> h : ¬b = a
    · exact .inr (by simp only [word_cons, ← mul_assoc, gam_anticomm h, neg_mul])
  --> a✝¹ : l₁✝.Perm l₂✝;  a✝ : l₂✝.Perm l₃✝;  h₁ : word l₁✝ = word l₂✝ ∨ word l₁✝ = -word l₂✝
  --> h₂ : word l₂✝ = word l₃✝ ∨ word l₂✝ = -word l₃✝  ⊢ word l₁✝ = word l₃✝ ∨ word l₁✝ = -word l₃✝
  | trans _ _ h₁ h₂ => rcases h₁ with h₁ | h₁ <;> rcases h₂ with h₂ | h₂ <;> simp [h₁, h₂]

/-- The phase that makes a word of length `k` Hermitian. -/
def phase (k : ℕ) : ℂ := if k = 2 then Complex.I else if k = 4 then 1 else 0

theorem Gam_eq (I : Idx n) : Gam I = phase I.card • word I.sort := rfl

theorem phase_cases (k : ℕ) : k = 2 ∨ k = 4 ∨ k ≠ 2 ∧ k ≠ 4 := by omega

theorem gam_mul_Gam (a : Fin n) (I : Idx n) :
    gam a * Gam I = (if a ∈ I then -1 else 1 : ℂ) • (Gam I * gam a) := by
  rw [Gam_eq, mul_smul_comm, gam_mul_word, smul_mul_assoc, smul_smul, smul_smul, (I.sort_nodup _).count,
    Finset.length_sort]
  --> ⊢ (phase (Finset.card I) * ((-1) ^ Finset.card I * (-1) ^ if a ∈ Finset.sort I fun a b => a ≤ b then 1 else 0)) • (word (Finset.sort I fun a b => a ≤ b) * gam a) = ((if a ∈ I then -1 else 1) * phase (Finset.card I)) • (word (Finset.sort I fun a b => a ≤ b) * gam a)
  congr 1
  --> ⊢ phase (Finset.card I) * … = (if a ∈ I then -1 else 1) * phase (Finset.card I)
  rcases phase_cases I.card with h | h | h <;> norm_num [phase, h]

theorem word_mul_Gam (l : List (Fin n)) (K : Idx n) :
    word l * Gam K = (l.map fun a => (if a ∈ K then -1 else 1 : ℂ)).prod • (Gam K * word l) := by
  induction l with
  --> ⊢ word [] * Gam K = (List.map (fun a => if a ∈ K then -1 else 1) []).prod • (Gam K * word [])
  | nil => simp [word_nil]
  | cons a l ih =>
    --> a : Fin n
    --> ih : word l * Gam K = (List.map (fun a => if a ∈ K then -1 else 1) l).prod • (Gam K * word l)
    --> ⊢ word (a :: l) * Gam K = (List.map (fun a => if a ∈ K then -1 else 1) (a :: l)).prod • (Gam K * word (a :: l))
    rw [word_cons, mul_assoc, ih, mul_smul_comm, ← mul_assoc, gam_mul_Gam, smul_mul_assoc, smul_smul, mul_assoc,
      List.map_cons, List.prod_cons, mul_comm]

theorem Gam_toFinset {l : List (Fin n)} (h : l.Nodup) :
    ∃ s : ℂ, (s = 1 ∨ s = -1) ∧ Gam l.toFinset = (s * phase l.length) • word l := by
  rw [Gam_eq, List.toFinset_card_of_nodup h]
  --> ⊢ ∃ s, (s = 1 ∨ s = -1) ∧ phase l.length • word (l.toFinset.sort fun a b => a ≤ b) = (s * phase l.length) • word l
  rcases word_perm ((l.toFinset.sort_perm_toList (· ≤ ·)).trans (List.toFinset_toList h)) with e | e
  --> e : word (l.toFinset.sort fun x1 x2 => x1 ≤ x2) = word l
  · exact ⟨1, .inl rfl, by rw [e, one_mul]⟩
  --> e : word (l.toFinset.sort fun x1 x2 => x1 ≤ x2) = -word l
  · exact ⟨-1, .inr rfl, by rw [e, neg_one_mul, neg_smul, smul_neg]⟩

theorem Gam_toFinset_of_sorted {l : List (Fin n)} (h : l.IsChain (· < ·)) :
    Gam l.toFinset = phase l.length • word l := by
  have hn : l.Nodup := h.pairwise.imp ne_of_lt
  rw [Gam_eq, List.toFinset_card_of_nodup hn, (List.toFinset_sort _ hn).2 (h.pairwise.imp le_of_lt)]

end Basic

/-! ### Monomials -/

@[simp] theorem star_Gam (I : Idx n) : star (Gam I) = Gam I := by
  rw [Basic.Gam_eq, star_smul, Basic.star_word (I.sort_nodup _), smul_smul, Finset.length_sort]
  --> ⊢ (star (Basic.phase (Finset.card I)) * (-1) ^ (Finset.card I).choose 2) • Basic.word (Finset.sort I fun a b => a ≤ b) = Basic.phase (Finset.card I) • Basic.word (Finset.sort I fun a b => a ≤ b)
  congr 1
  --> ⊢ star (Basic.phase (Finset.card I)) * (-1) ^ (Finset.card I).choose 2 = Basic.phase (Finset.card I)
  rcases Basic.phase_cases I.card with h | h | h <;> norm_num [Basic.phase, h, Nat.choose]

theorem Gam_mul_self (I : Idx n) : Gam I * Gam I = ((wt 1 1 I : ℝ) : ℂ) • 1 := by
  nth_rw 1 [← star_Gam]
  --> ⊢ star (Gam I) * Gam I = ↑(wt 1 1 I) • 1
  rw [Basic.Gam_eq, star_smul, smul_mul_smul_comm, Basic.star_word_mul_word]
  --> ⊢ (star (Basic.phase (Finset.card I)) * Basic.phase (Finset.card I)) • 1 = ↑(wt 1 1 I) • 1
  congr 1
  --> ⊢ star (Basic.phase (Finset.card I)) * Basic.phase (Finset.card I) = ↑(wt 1 1 I)
  rcases Basic.phase_cases I.card with h | h | h <;> simp [Basic.phase, wt, h]

theorem abs_wt_le {p q : ℝ} (hp : |p| ≤ 1) (hq : |q| ≤ 1) (I : Idx n) : |wt p q I| ≤ 1 := by
  unfold wt
  --> ⊢ |if Finset.card I = 2 then p else if Finset.card I = 4 then q else 0| ≤ 1
  split_ifs <;> simp [hp, hq]

theorem abs_wt_one_le (I : Idx n) : |wt 1 1 I| ≤ 1 := abs_wt_le abs_one.le abs_one.le I

theorem norm_Gam_le (I : Idx n) : ‖Gam I‖ ≤ 1 := by
  rw [← abs_norm, abs_le_one_iff_mul_self_le_one, ← CStarRing.norm_star_mul_self, star_Gam, Gam_mul_self,
    norm_smul, norm_one, mul_one, Complex.norm_real]
  --> ⊢ ‖wt 1 1 I‖ ≤ 1
  exact abs_wt_one_le I

theorem gam_mul_Gam_of_mem {a : Fin n} {I : Idx n} (h : a ∈ I) : gam a * Gam I = -(Gam I * gam a) := by
  rw [Basic.gam_mul_Gam, if_pos h, neg_one_smul]

theorem gam_mul_Gam_of_notMem {a : Fin n} {I : Idx n} (h : a ∉ I) : gam a * Gam I = Gam I * gam a := by
  rw [Basic.gam_mul_Gam, if_neg h, one_smul]

theorem Gam_mul_Gam (I K : Idx n) : Gam I * Gam K = ((-1 : ℂ) ^ (I ∩ K).card) • (Gam K * Gam I) := by
  rw [Basic.Gam_eq I, smul_mul_assoc, Basic.word_mul_Gam, mul_smul_comm, smul_comm,
    ← List.prod_toFinset _ (I.sort_nodup _), Finset.sort_toFinset, Finset.prod_ite_mem, Finset.prod_const]

theorem Gam_pair {a b : Fin n} (h : a ≠ b) :
    ∃ s : ℂ, (s = 1 ∨ s = -1) ∧ Gam {a, b} = (s * Complex.I) • (gam a * gam b) := by
  obtain ⟨s, hs, e⟩ := Basic.Gam_toFinset (l := [a, b]) (by simp [h])
  --> s : ℂ;  hs : s = 1 ∨ s = -1
  --> e : Gam [a, b].toFinset = (s * Basic.phase [a, b].length) • Basic.word [a, b]
  exact ⟨s, hs, by simpa [Basic.word, Basic.phase] using e⟩

theorem Gam_quad {a b c d : Fin n} (h : [a, b, c, d].Nodup) :
    ∃ s : ℂ, (s = 1 ∨ s = -1) ∧ Gam {a, b, c, d} = s • (gam a * gam b * gam c * gam d) := by
  obtain ⟨s, hs, e⟩ := Basic.Gam_toFinset h
  --> s : ℂ;  hs : s = 1 ∨ s = -1
  --> e : Gam [a, b, c, d].toFinset = (s * Basic.phase [a, b, c, d].length) • Basic.word [a, b, c, d]
  exact ⟨s, hs, by simpa [Basic.word, Basic.phase, mul_assoc] using e⟩

theorem Basic.Gam_pair_of_lt {a b : Fin n} (h : a < b) : Gam {a, b} = Complex.I • (gam a * gam b) := by
  simpa [Basic.word, Basic.phase] using Basic.Gam_toFinset_of_sorted (l := [a, b]) (by simp [h])

theorem Basic.Gam_quad_of_lt {a b c d : Fin n} (hab : a < b) (hbc : b < c) (hcd : c < d) :
    Gam {a, b, c, d} = gam a * gam b * gam c * gam d := by
  simpa [Basic.word, Basic.phase, mul_assoc] using
    Basic.Gam_toFinset_of_sorted (l := [a, b, c, d]) (by simp [hab, hbc, hcd])

/-! ### Couplings -/

theorem cc_nonneg (I : Idx n) : 0 ≤ cc I := by
  unfold cc wt
  --> ⊢ 0 ≤ if Finset.card I = 2 then 1 / √↑n else if Finset.card I = 4 then 12 / √↑n ^ 3 else 0
  split_ifs <;> positivity

theorem cc_le (I : Idx n) : cc I ≤ 12 / Real.sqrt n := by
  rcases n.eq_zero_or_pos with rfl | hn
  --> I : Idx 0  ⊢ cc I ≤ 12 / √↑0
  · simp [cc, wt]
  --> hn : n > 0
  have h : 1 ≤ Real.sqrt n := Real.one_le_sqrt.2 (Nat.one_le_cast.2 hn)
  unfold cc wt
  --> ⊢ (if Finset.card I = 2 then 1 / √↑n else if Finset.card I = 4 then 12 / √↑n ^ 3 else 0) ≤ 12 / √↑n
  split_ifs
  --> h✝ : Finset.card I = 2  ⊢ 1 / √↑n ≤ 12 / √↑n
  · gcongr
    --> ⊢ 1 ≤ 12
    norm_num
  --> h✝¹ : ¬Finset.card I = 2;  h✝ : Finset.card I = 4  ⊢ 12 / √↑n ^ 3 ≤ 12 / √↑n
  · gcongr
    --> ⊢ √↑n ≤ √↑n ^ 3
    exact le_self_pow₀ h three_ne_zero
  --> h✝¹ : ¬Finset.card I = 2;  h✝ : ¬Finset.card I = 4  ⊢ 0 ≤ 12 / √↑n
  · positivity

theorem cc_le_const (I : Idx n) : cc I ≤ 12 := by
  refine (cc_le I).trans ?_
  --> ⊢ 12 / √↑n ≤ 12
  rcases n.eq_zero_or_pos with rfl | hn
  --> I : Idx 0  ⊢ 12 / √↑0 ≤ 12
  · simp
  --> hn : n > 0
  · exact div_le_self (by norm_num) (Real.one_le_sqrt.2 (Nat.one_le_cast.2 hn))

theorem Basic.cc_sq (I : Idx n) : cc I ^ 2 = wt (1 / n) (144 / n ^ 3) I := by
  unfold cc wt
  --> ⊢ (if Finset.card I = 2 then 1 / √↑n else if Finset.card I = 4 then 12 / √↑n ^ 3 else 0) ^ 2 = if Finset.card I = 2 then 1 / ↑n else if Finset.card I = 4 then 144 / ↑n ^ 3 else 0
  split_ifs
  --> h✝ : Finset.card I = 2  ⊢ (1 / √↑n) ^ 2 = 1 / ↑n
  · simp
  --> h✝¹ : ¬Finset.card I = 2;  h✝ : Finset.card I = 4  ⊢ (12 / √↑n ^ 3) ^ 2 = 144 / ↑n ^ 3
  · rw [div_pow, pow_right_comm, Real.sq_sqrt n.cast_nonneg]
    --> ⊢ 12 ^ 2 / ↑n ^ 3 = 144 / ↑n ^ 3
    norm_num
  --> h✝¹ : ¬Finset.card I = 2;  h✝ : ¬Finset.card I = 4  ⊢ 0 ^ 2 = 0
  · simp

theorem Basic.sum_wt (p q : ℝ) (s : Finset (Idx n)) :
    ∑ I ∈ s, wt p q I = (s.filter (·.card = 2)).card * p + (s.filter (·.card = 4)).card * q := by
  simp only [← nsmul_eq_mul, ← Finset.sum_const, Finset.sum_filter, ← Finset.sum_add_distrib]
  --> ⊢ ∑ I ∈ s, wt p q I = ∑ x ∈ s, ((if Finset.card x = 2 then p else 0) + if Finset.card x = 4 then q else 0)
  refine Finset.sum_congr rfl fun I _ => ?_
  --> I : Idx n;  x✝ : I ∈ s
  --> ⊢ wt p q I = (if Finset.card I = 2 then p else 0) + if Finset.card I = 4 then q else 0
  rcases Basic.phase_cases I.card with h | h | h <;> simp [wt, h]

theorem Basic.card_supersets_le {s : Finset (Idx n)} (T : Idx n) (k : ℕ)
    (h : ∀ I ∈ s, T ⊆ I ∧ I.card = k + T.card) : (s.card : ℝ) ≤ n ^ k / k.factorial := by
  refine le_trans (Nat.cast_le.2 ?_) (Nat.choose_le_pow_div k n)
  --> ⊢ s.card ≤ n.choose k
  calc s.card ≤ (Finset.powersetCard k (Finset.univ : Idx n)).card :=
        Finset.card_le_card_of_surjOn (· ∪ T) fun I hI => ⟨I \ T, by simp [Finset.card_sdiff_of_subset, h I hI],
          Finset.sdiff_union_of_subset (h I hI).1⟩
    _ = n.choose k := by simp

theorem sum_cc_sq (a : Fin n) : ∑ I : Idx n with a ∈ I, cc I ^ 2 ≤ 25 := by
  have hn : (0 : ℝ) < n := Nat.cast_pos.2 a.pos
  simp only [Basic.cc_sq, Basic.sum_wt]
  --> ⊢ ↑{x ∈ {I | a ∈ I} | Finset.card x = 2}.card * (1 / ↑n) + ↑{x ∈ {I | a ∈ I} | Finset.card x = 4}.card * (144 / ↑n ^ 3) ≤ 25
  calc _ ≤ (n : ℝ) ^ 1 / (1 : ℕ).factorial * (1 / n) + n ^ 3 / (3 : ℕ).factorial * (144 / n ^ 3) := by
        gcongr <;> exact Basic.card_supersets_le {a} _ (by simp)
    _ = 25 := by
        field_simp
        --> ⊢ ↑(Nat.factorial 3) + ↑(Nat.factorial 1) * 144 = ↑(Nat.factorial 1) * ↑(Nat.factorial 3) * 25
        norm_num [Nat.factorial]

theorem sum_cc_sq_pair {a b : Fin n} (h : a ≠ b) : ∑ I : Idx n with a ∈ I ∧ b ∈ I, cc I ^ 2 ≤ 73 / n := by
  have hn : (0 : ℝ) < n := Nat.cast_pos.2 a.pos
  simp only [Basic.cc_sq, Basic.sum_wt]
  --> ⊢ ↑{x ∈ {I | a ∈ I ∧ b ∈ I} | Finset.card x = 2}.card * (1 / ↑n) + ↑{x ∈ {I | a ∈ I ∧ b ∈ I} | Finset.card x = 4}.card * (144 / ↑n ^ 3) ≤ 73 / ↑n
  calc _ ≤ (n : ℝ) ^ 0 / (0 : ℕ).factorial * (1 / n) + n ^ 2 / (2 : ℕ).factorial * (144 / n ^ 3) := by
        gcongr <;> exact Basic.card_supersets_le {a, b} _ (by simp [h, Finset.insert_subset_iff])
    _ = 73 / n := by
        field_simp
        --> ⊢ ↑(Nat.factorial 2) + ↑(Nat.factorial 0) * 144 = ↑(Nat.factorial 0) * ↑(Nat.factorial 2) * 73
        norm_num [Nat.factorial]

/-! ### Flips -/

@[simp] theorem flipCfg_flipCfg (I : Idx n) (J : Cfg n) : flipCfg I (flipCfg I J) = J := by
  simp [flipCfg]

@[simp] theorem flp_flp (I : Idx n) (X : RO n) : flp I (flp I X) = X :=
  RO.ext fun J => by rw [ev_flp, ev_flp, flipCfg_flipCfg]

@[simp] theorem norm_flp (I : Idx n) (X : RO n) : ‖flp I X‖ = ‖X‖ := by
  have h (X : RO n) : ‖flp I X‖ ≤ ‖X‖ := RO.norm_le_iff.2 fun J => ev_flp I J X ▸ norm_ev_le _ X
  exact (h X).antisymm (by simpa only [flp_flp] using h (flp I X))

@[fun_prop] theorem continuous_flp (I : Idx n) : Continuous (flp I) :=
  (AddMonoidHomClass.isometry_of_norm (flp I) (norm_flp I)).continuous

@[simp] theorem flp_gam (I : Idx n) (a : Fin n) : flp I (gam a) = gam a :=
  RO.ext fun J => by rw [ev_flp, ev_gam, ev_gam]

@[simp] theorem flp_Gam (I K : Idx n) : flp I (Gam K) = Gam K := by
  simp only [Gam, map_smul, map_list_prod, List.map_map, Function.comp_def, flp_gam]

@[simp] theorem flp_eps_self (I : Idx n) : flp I (eps I) = -eps I :=
  RO.ext fun J => by rw [ev_flp, map_neg, ev_eps, ev_eps, flipCfg, Function.update_self, Basic.sign_not, neg_smul]

theorem flp_eps_of_ne {I K : Idx n} (h : K ≠ I) : flp I (eps K) = eps K :=
  RO.ext fun J => by rw [ev_flp, ev_eps, ev_eps, flipCfg, Function.update_of_ne h]

theorem flp_hamOf (I : Idx n) (θ : Idx n → ℝ) :
    flp I (hamOf θ) = hamOf θ - ((2 * θ I * cc I : ℝ) : ℂ) • (eps I * Gam I) := by
  rw [eq_sub_iff_add_eq', ← eq_sub_iff_add_eq, hamOf, map_sum, ← Finset.sum_sub_distrib,
    Fintype.sum_eq_single I fun K h => by rw [map_smul, map_mul, flp_Gam, flp_eps_of_ne h, sub_self],
    map_smul, map_mul, flp_Gam, flp_eps_self, neg_mul, smul_neg, sub_neg_eq_add, ← add_smul,
    ← Complex.ofReal_add, ← two_mul, mul_assoc]

theorem Basic.wt_one_mul_cc (I : Idx n) : wt 1 1 I * cc I = cc I := by
  unfold cc wt
  --> ⊢ ((if Finset.card I = 2 then 1 else if Finset.card I = 4 then 1 else 0) * if Finset.card I = 2 then 1 / √↑n else if Finset.card I = 4 then 12 / √↑n ^ 3 else 0) = if Finset.card I = 2 then 1 / √↑n else if Finset.card I = 4 then 12 / √↑n ^ 3 else 0
  split_ifs <;> simp

theorem flp_Ham (I : Idx n) : flp I (Ham n) = Ham n - ((2 * cc I : ℝ) : ℂ) • (eps I * Gam I) := by
  rw [Ham, flp_hamOf, mul_assoc, Basic.wt_one_mul_cc]

theorem flp_evol (I : Idx n) (H : RO n) (t : ℝ) (X : RO n) :
    flp I (evol H t X) = evol (flp I H) t (flp I X) := map_evol _ (continuous_flp I) H t X

/-! ### The Hamiltonian -/

theorem Ham_eq : Ham n = ∑ I : Idx n, (cc I : ℂ) • (eps I * Gam I) := by
  simp only [Ham, hamOf, Basic.wt_one_mul_cc]

namespace Basic

/-- Group the sets of a given size by their largest element. -/
theorem sum_powersetCard_succ {M : Type*} [AddCommMonoid M] {s : Idx n} (hs : ∀ d ∈ s, Finset.Iio d ⊆ s) (k : ℕ)
    (f : Idx n → M) :
    ∑ I ∈ s.powersetCard (k + 1), f I = ∑ d ∈ s, ∑ I ∈ (Finset.Iio d).powersetCard k, f (I ∪ {d}) := by
  induction s using Finset.induction_on_max with
  --> hs : ∀ d ∈ ∅, Finset.Iio d ⊆ ∅
  --> ⊢ ∑ I ∈ Finset.powersetCard (k + 1) ∅, f I = ∑ d ∈ ∅, ∑ I ∈ Finset.powersetCard k (Finset.Iio d), f (I ∪ {d})
  | empty => rfl
  | insert d s hd ih =>
    --> d : Fin n;  s : Finset (Fin n);  hd : ∀ x ∈ s, x < d
    --> ih : (∀ d ∈ s, Finset.Iio d ⊆ s) → ∑ I ∈ Finset.powersetCard (k + 1) s, f I = ∑ d ∈ s, ∑ I ∈ Finset.powersetCard k (Finset.Iio d), f (I ∪ {d})
    --> hs : ∀ d_1 ∈ insert d s, Finset.Iio d_1 ⊆ insert d s
    --> ⊢ ∑ I ∈ Finset.powersetCard (k + 1) (insert d s), f I = ∑ d ∈ insert d s, …
    have hds : d ∉ s := fun h => lt_irrefl d (hd d h)
    obtain rfl : s = Finset.Iio d := Finset.Subset.antisymm (fun a h => Finset.mem_Iio.2 (hd a h))
      ((Finset.subset_insert_iff_of_notMem Finset.notMem_Iio_self).1 (hs d (Finset.mem_insert_self d s)))
    --> ⊢ ∑ I ∈ Finset.powersetCard (k + 1) (insert d (Finset.Iio d)), f I = ∑ d ∈ insert d (Finset.Iio d), …
    have hI {j : ℕ} {I : Idx n} (h : I ∈ (Finset.Iio d).powersetCard j) : d ∉ I :=
      fun e => hds ((Finset.mem_powersetCard.1 h).1 e)
    rw [Finset.powersetCard_succ_insert hds, Finset.sum_union, Finset.sum_image, Finset.sum_insert hds,
      ih fun a h => Finset.Iio_subset_Iio (hd a h).le, add_comm]
    --> ⊢ ∑ x ∈ …, f (insert d x) + ∑ d < d, ∑ I ∈ Finset.powersetCard k (Finset.Iio d), f (I ∪ {d}) = ∑ I ∈ Finset.powersetCard k (Finset.Iio d), f (I ∪ {d}) + ∑ x < d, ∑ I ∈ Finset.powersetCard k (Finset.Iio x), f (I ∪ {x})
    · simp only [Finset.union_singleton]
    --> ⊢ Set.InjOn (insert d) ↑(Finset.powersetCard k (Finset.Iio d))
    · intro I h K h' e
      --> I : Finset (Fin n);  h : I ∈ ↑(Finset.powersetCard k (Finset.Iio d));  K : Finset (Fin n)
      --> h' : K ∈ ↑(Finset.powersetCard k (Finset.Iio d));  e : insert d I = insert d K  ⊢ I = K
      rw [← Finset.erase_insert (hI h), e, Finset.erase_insert (hI h')]
    --> ⊢ Disjoint (Finset.powersetCard k.succ (Finset.Iio d)) (Finset.image (insert d) (Finset.powersetCard k (Finset.Iio d)))
    · exact Finset.disjoint_right.2 (Finset.forall_mem_image.2 fun I _ h => hI h (Finset.mem_insert_self d I))

theorem sum_wt_smul (p q : ℝ) (f : Idx n → RO n) : ∑ I, ((wt p q I : ℝ) : ℂ) • f I =
    (p : ℂ) • (∑ b, ∑ a ∈ Finset.Iio b, f {a, b}) +
      (q : ℂ) • ∑ d, ∑ c ∈ Finset.Iio d, ∑ b ∈ Finset.Iio c, ∑ a ∈ Finset.Iio b, f {a, b, c, d} := by
  trans (p : ℂ) • (∑ I ∈ Finset.univ.powersetCard 2, f I) + (q : ℂ) • ∑ I ∈ Finset.univ.powersetCard 4, f I
  --> ⊢ ∑ I, ↑(wt p q I) • f I = ↑p • ∑ I ∈ Finset.powersetCard 2 Finset.univ, f I + ↑q • ∑ I ∈ Finset.powersetCard 4 Finset.univ, f I
  · simp only [← Finset.univ_filter_card_eq, Finset.sum_filter, Finset.smul_sum, ← Finset.sum_add_distrib]
    --> ⊢ ∑ I, ↑(wt p q I) • f I = ∑ x, ((↑p • if x.card = 2 then f x else 0) + ↑q • if x.card = 4 then f x else 0)
    refine Finset.sum_congr rfl fun I _ => ?_
    --> I : Idx n;  x✝ : I ∈ Finset.univ
    --> ⊢ ↑(wt p q I) • f I = (↑p • if Finset.card I = 2 then f I else 0) + ↑q • if Finset.card I = 4 then f I else 0
    rcases phase_cases I.card with h | h | h <;> simp [wt, h]
  --> ⊢ ↑p • ∑ I ∈ Finset.powersetCard 2 Finset.univ, f I + ↑q • ∑ I ∈ Finset.powersetCard 4 Finset.univ, f I = …
  · have h (e : Fin n) := sum_powersetCard_succ (M := RO n) (s := Finset.Iio e)
      fun d h => Finset.Iio_subset_Iio (Finset.mem_Iio.1 h).le
    --> h : ∀ (e : Fin n) (k : ℕ) (f : Idx n → RO n), ∑ I ∈ Finset.powersetCard (k + 1) (Finset.Iio e), f I = ∑ d < e, ∑ I ∈ Finset.powersetCard k (Finset.Iio d), f (I ∪ {d})
    simp only [sum_powersetCard_succ fun _ _ => Finset.subset_univ _, h, Finset.powersetCard_zero,
      Finset.sum_singleton, Finset.empty_union, Finset.singleton_union, Finset.insert_union]

end Basic

theorem ev_Ham (J : Cfg n) : ev J (Ham n) = Problem.hamiltonian J := by
  simp only [Ham_eq, cc, Basic.sum_wt_smul]
  --> ⊢ (ev J) (↑(1 / √↑n) • ∑ b, ∑ a < b, eps {a, b} * Gam {a, b} + ↑(12 / √↑n ^ 3) • ∑ d, ∑ c < d, ∑ b < c, ∑ a < b, eps {a, b, c, d} * Gam {a, b, c, d}) = Problem.hamiltonian J
  simp only [map_add, map_smul, map_sum, map_mul, ev_eps, smul_one_mul]
  --> ⊢ ↑(1 / √↑n) • ∑ x, ∑ x_1 < x, Problem.sign (J {x_1, x}) • (ev J) (Gam {x_1, x}) + ↑(12 / √↑n ^ 3) • ∑ x, ∑ x_1 < x, ∑ x_2 < x_1, ∑ x_3 < x_2, Problem.sign (J {x_3, x_2, x_1, x}) • (ev J) (Gam {x_3, x_2, x_1, x}) = Problem.hamiltonian J
  refine congrArg₂ (· + ·) ?_ (congrArg₂ (· • ·) (by push_cast; rfl) ?_)
  --> ⊢ … = (Complex.I / ↑√↑n) • ∑ b, ∑ a < b, Problem.sign (J {a, b}) • (Problem.γ a * Problem.γ b)
  · simp only [Finset.smul_sum]
    --> ⊢ ∑ x, ∑ x_1 < x, ↑(1 / √↑n) • … = ∑ x, ∑ x_1 < x, (Complex.I / ↑√↑n) • Problem.sign (J {x_1, x}) • (Problem.γ x_1 * Problem.γ x)
    refine Finset.sum_congr rfl fun b _ => Finset.sum_congr rfl fun a h => ?_
    --> b : Fin n;  x✝ : b ∈ Finset.univ;  a : Fin n;  h : a ∈ Finset.Iio b
    --> ⊢ ↑(1 / √↑n) • Problem.sign (J {a, b}) • (ev J) (Gam {a, b}) = (Complex.I / ↑√↑n) • Problem.sign (J {a, b}) • (Problem.γ a * Problem.γ b)
    simp only [Basic.Gam_pair_of_lt (Finset.mem_Iio.1 h), map_smul, map_mul, ev_gam, smul_smul]
    --> ⊢ (↑(1 / √↑n) * (Problem.sign (J {a, b}) * Complex.I)) • (Problem.γ a * Problem.γ b) = (Complex.I / ↑√↑n * Problem.sign (J {a, b})) • (Problem.γ a * Problem.γ b)
    congr 1
    --> ⊢ ↑(1 / √↑n) * (Problem.sign (J {a, b}) * Complex.I) = Complex.I / ↑√↑n * Problem.sign (J {a, b})
    push_cast
    --> ⊢ 1 / ↑√↑n * (Problem.sign (J {a, b}) * Complex.I) = Complex.I / ↑√↑n * Problem.sign (J {a, b})
    ring
  --> ⊢ … = ∑ d, ∑ c < d, ∑ b < c, ∑ a < b, Problem.sign (J {a, b, c, d}) • (Problem.γ a * Problem.γ b * Problem.γ c * Problem.γ d)
  · refine Finset.sum_congr rfl fun d _ => Finset.sum_congr rfl fun c hc => Finset.sum_congr rfl fun b hb =>
      Finset.sum_congr rfl fun a ha => ?_
    --> d : Fin n;  x✝ : d ∈ Finset.univ;  c : Fin n;  hc : c ∈ Finset.Iio d;  b : Fin n
    --> hb : b ∈ Finset.Iio c;  a : Fin n;  ha : a ∈ Finset.Iio b
    --> ⊢ Problem.sign (J {a, b, c, d}) • (ev J) (Gam {a, b, c, d}) = …
    rw [Finset.mem_Iio] at ha hb hc
    --> hc : c < d;  hb : b < c;  ha : a < b
    simp only [Basic.Gam_quad_of_lt ha hb hc, map_mul, ev_gam]

@[simp] theorem star_hamOf (θ : Idx n → ℝ) : star (hamOf θ) = hamOf θ := by
  simp only [hamOf, star_sum, star_smul, star_mul, star_Gam, star_eps, eps_comm, Complex.star_def,
    Complex.conj_ofReal]

@[simp] theorem star_Ham : star (Ham n) = Ham n := star_hamOf _

/-! ### The fields -/

@[simp] theorem star_gamT (a : Fin n) (t : ℝ) : star (gamT a t) = gamT a t := by
  rw [gamT, star_evol star_Ham, star_gam]

@[simp] theorem gamT_zero (a : Fin n) : gamT a 0 = gam a := evol_time_zero _ _

@[simp] theorem gamT_mul_self (a : Fin n) (t : ℝ) : gamT a t * gamT a t = 1 := by
  rw [gamT, ← evol_mul, gam_mul_self, evol_one]

@[simp] theorem norm_gamT (a : Fin n) (t : ℝ) : ‖gamT a t‖ = 1 := by
  rw [gamT, norm_evol star_Ham, norm_gam]

theorem evol_gamT (r : ℝ) (a : Fin n) (t : ℝ) : evol (Ham n) r (gamT a t) = gamT a (r + t) :=
  evol_evol _ _ _ _

@[fun_prop] theorem continuous_gamT {α : Type*} [TopologicalSpace α] (a : Fin n) {t : α → ℝ}
    (ht : Continuous t) : Continuous fun x => gamT a (t x) := by unfold gamT; /-> ⊢ Continuous fun x => evol (Ham n) (t x) (gam a) -/ fun_prop

@[simp] theorem star_zeta (θ : Idx n → ℝ) (a : Fin n) : star (zeta θ a) = zeta θ a := by
  rw [zeta, comm, star_smul, star_sub, star_mul, star_mul, star_gam, star_hamOf, Complex.star_def, Complex.conj_I,
    neg_smul, ← smul_neg, neg_sub]

theorem zeta_eq (θ : Idx n → ℝ) (a : Fin n) : zeta θ a =
    ∑ I : Idx n with a ∈ I, ((θ I * cc I : ℝ) : ℂ) • (eps I * ((2 * Complex.I) • (Gam I * gam a))) := by
  rw [zeta, comm, hamOf, Finset.sum_mul, Finset.mul_sum, ← Finset.sum_sub_distrib, Finset.smul_sum,
    Finset.sum_filter]
  --> ⊢ ∑ x, Complex.I • (↑(θ x * cc x) • (eps x * Gam x) * gam a - gam a * ↑(θ x * cc x) • (eps x * Gam x)) = ∑ a_1, if a ∈ a_1 then ↑(θ a_1 * cc a_1) • (eps a_1 * (2 * Complex.I) • (Gam a_1 * gam a)) else 0
  refine Finset.sum_congr rfl fun I _ => ?_
  --> I : Idx n;  x✝ : I ∈ Finset.univ
  --> ⊢ Complex.I • (↑(θ I * cc I) • (eps I * Gam I) * gam a - gam a * ↑(θ I * cc I) • (eps I * Gam I)) = if a ∈ I then ↑(θ I * cc I) • (eps I * (2 * Complex.I) • (Gam I * gam a)) else 0
  rw [smul_mul_assoc, mul_smul_comm, mul_smul_comm, ← mul_assoc (gam a), ← eps_comm, mul_assoc, mul_assoc]
  --> ⊢ Complex.I • (↑(θ I * cc I) • (eps I * (Gam I * gam a)) - ↑(θ I * cc I) • (eps I * (gam a * Gam I))) = if a ∈ I then ↑(θ I * cc I) • (2 * Complex.I) • (eps I * (Gam I * gam a)) else 0
  split_ifs with h
  --> h : a ∈ I
  --> ⊢ Complex.I • (↑(θ I * cc I) • (eps I * (Gam I * gam a)) - ↑(θ I * cc I) • (eps I * (gam a * Gam I))) = ↑(θ I * cc I) • (2 * Complex.I) • (eps I * (Gam I * gam a))
  · rw [gam_mul_Gam_of_mem h, mul_neg]
    --> ⊢ Complex.I • (… - ↑(θ I * cc I) • -(eps I * (Gam I * gam a))) = …
    module
  --> h : a ∉ I
  --> ⊢ Complex.I • (↑(θ I * cc I) • (eps I * (Gam I * gam a)) - ↑(θ I * cc I) • (eps I * (gam a * Gam I))) = 0
  · rw [gam_mul_Gam_of_notMem h, sub_self, smul_zero]

theorem avg_const (hn : n ≠ 0) (X : RO n) : avg (fun _ => X) = X := by
  rw [avg, Fin.sum_const, ← Nat.cast_smul_eq_nsmul ℂ, inv_smul_smul₀ (Nat.cast_ne_zero.2 hn)]

theorem norm_avg_le {X : Fin n → RO n} {C : ℝ} (hC : 0 ≤ C) (h : ∀ a, ‖X a‖ ≤ C) : ‖avg X‖ ≤ C := by
  rw [avg, norm_smul, norm_inv, Complex.norm_natCast]
  --> ⊢ (↑n)⁻¹ * ‖∑ a, X a‖ ≤ C
  exact inv_mul_le_of_le_mul₀ n.cast_nonneg hC ((norm_sum_le_of_le _ fun a _ => h a).trans (by simp))

theorem Basic.star_avg (X : Fin n → RO n) : star (avg X) = avg fun a => star (X a) := by
  simp only [avg, star_smul, star_sum, star_inv₀, star_natCast]

theorem Basic.evol_avg (H : RO n) (t : ℝ) (X : Fin n → RO n) : evol H t (avg X) = avg fun a => evol H t (X a) := by
  simp only [avg, evol_smul, evol_sum]

theorem star_MM (t s : ℝ) : star (MM n t s) = MM n s t := by
  simp only [MM, Basic.star_avg, star_mul, star_gamT]

theorem norm_MM_le (t s : ℝ) : ‖MM n t s‖ ≤ 1 :=
  norm_avg_le zero_le_one fun a => (norm_mul_le _ _).trans (by simp)

theorem evol_MM (r t s : ℝ) : evol (Ham n) r (MM n t s) = MM n (r + t) (r + s) := by
  simp only [MM, Basic.evol_avg, evol_mul, evol_gamT]

theorem MM_self (hn : n ≠ 0) (t : ℝ) : MM n t t = 1 := by
  simp only [MM, gamT_mul_self, avg_const hn]

@[fun_prop] theorem continuous_MM {α : Type*} [TopologicalSpace α] {t s : α → ℝ} (ht : Continuous t)
    (hs : Continuous s) : Continuous fun x => MM n (t x) (s x) := by unfold MM avg; /-> ⊢ Continuous fun x => (↑n)⁻¹ • ∑ a, (fun a => gamT a (t x) * gamT a (s x)) a -/ fun_prop

@[fun_prop] theorem continuous_NN {α : Type*} [TopologicalSpace α] (θ : Idx n → ℝ) {t : α → ℝ}
    (ht : Continuous t) : Continuous fun x => NN θ (t x) := by unfold NN avg; /-> ⊢ Continuous fun x => (↑n)⁻¹ • ∑ a, (fun a => evol (Ham n) (t x) (zeta θ a) * gam a) a -/ fun_prop

theorem Basic.hasDerivAt_MM (t : ℝ) : HasDerivAt (fun t => MM n t 0) (NN (wt 1 1) t) t := by
  simp only [MM, gamT_zero]
  --> ⊢ HasDerivAt (fun t => avg fun a => gamT a t * gam a) (NN (wt 1 1) t) t
  exact (HasDerivAt.fun_sum fun a _ => (hasDerivAt_evol (Ham n) (gam a) t).mul_const (gam a)).const_smul (n : ℂ)⁻¹

theorem MM_sub_one (hn : n ≠ 0) (t : ℝ) : MM n t 0 - 1 = ∫ r in (0 : ℝ)..t, NN (wt 1 1) r := by
  rw [intervalIntegral.integral_eq_sub_of_hasDerivAt (fun r _ => Basic.hasDerivAt_MM r)
    ((continuous_NN _ continuous_id).intervalIntegrable _ _), MM_self hn]

theorem NN_zero : NN (wt (1 / 2) (1 / 4)) 0 = (2 * Complex.I / n) • Ham n := by
  simp only [NN, avg, evol_time_zero, zeta_eq, Finset.sum_mul, smul_mul_assoc, mul_smul_comm, mul_assoc,
    gam_mul_self, mul_one]
  --> ⊢ (↑n)⁻¹ • ∑ x, ∑ x with x ∈ x, ↑(wt (1 / 2) (1 / 4) x * cc x) • (2 * Complex.I) • (eps x * Gam x) = (2 * Complex.I / ↑n) • Ham n
  rw [Finset.sum_comm' (t' := Finset.univ) (s' := fun I => I) (by simp), Ham_eq, Finset.smul_sum, Finset.smul_sum]
  --> ⊢ ∑ x, (↑n)⁻¹ • ∑ x_1 ∈ x, … = ∑ x, (2 * Complex.I / ↑n) • ↑(cc x) • (eps x * Gam x)
  refine Finset.sum_congr rfl fun I _ => ?_
  --> I : Finset (Fin n);  x✝ : I ∈ Finset.univ
  --> ⊢ (↑n)⁻¹ • ∑ x ∈ I, ↑(wt (1 / 2) (1 / 4) I * cc I) • (2 * Complex.I) • (eps I * Gam I) = (2 * Complex.I / ↑n) • ↑(cc I) • (eps I * Gam I)
  have h : cc I = I.card * wt (1 / 2) (1 / 4) I * cc I := by
    rcases Basic.phase_cases I.card with h | h | h <;> simp [cc, wt, h]
  nth_rw 2 [h]
  --> ⊢ … = (2 * Complex.I / ↑n) • ↑(↑I.card * wt (1 / 2) (1 / 4) I * cc I) • (eps I * Gam I)
  rw [Finset.sum_const]
  --> ⊢ (↑n)⁻¹ • I.card • … = …
  push_cast
  --> ⊢ (↑n)⁻¹ • I.card • (↑(wt (1 / 2) (1 / 4) I) * ↑(cc I)) • (2 * Complex.I) • (eps I * Gam I) = (2 * Complex.I / ↑n) • (↑I.card * ↑(wt (1 / 2) (1 / 4) I) * ↑(cc I)) • (eps I * Gam I)
  module

end SYK

end

section -- S.Spectral


/-! Hilbert–Schmidt vectors in the energy eigenbasis. -/

set_option autoImplicit false

namespace SYK

noncomputable section

open scoped Matrix.Norms.L2Operator ComplexConjugate

variable {n : ℕ}

theorem isHermitian_Ham (J : Cfg n) : (ev J (Ham n)).IsHermitian := by
  rw [Matrix.IsHermitian, ← Matrix.star_eq_conjTranspose, ← map_star, star_Ham]

/-- The eigenvalues of the Hamiltonian. -/
def eig (J : Cfg n) : Idx n → ℝ := (isHermitian_Ham J).eigenvalues

/-- The columns are the eigenvectors. -/
def eigU (J : Cfg n) : Matrix.unitaryGroup (Idx n) ℂ := (isHermitian_Ham J).eigenvectorUnitary

/-- The matrix of a random operator in the energy eigenbasis. -/
def diagz (J : Cfg n) : RO n →⋆ₐ[ℂ] Problem.Operator n :=
  (Unitary.conjStarAlgAut ℂ (Problem.Operator n) (star (eigU J))).toStarAlgHom.comp (ev J)

theorem diagz_apply (J : Cfg n) (X : RO n) :
    diagz J X = star (eigU J : Problem.Operator n) * ev J X * (eigU J : Problem.Operator n) :=
  Unitary.conjStarAlgAut_star_apply (S := ℂ) _ _

theorem diagz_Ham (J : Cfg n) : diagz J (Ham n) = Matrix.diagonal fun i => (eig J i : ℂ) :=
  (isHermitian_Ham J).conjStarAlgAut_star_eigenvectorUnitary

attribute [irreducible] eig eigU diagz

theorem norm_diagz_le (J : Cfg n) (X : RO n) : ‖diagz J X‖ ≤ ‖X‖ := by
  rw [diagz_apply, CStarRing.norm_mul_mem_unitary _ (eigU J).2,
    CStarRing.norm_mem_unitary_mul _ (Unitary.star_mem (eigU J).2)]
  --> ⊢ ‖(ev J) X‖ ≤ ‖X‖
  exact norm_ev_le J X

theorem continuous_diagz (J : Cfg n) : Continuous (diagz J) :=
  ((continuous_const.mul (continuous_ev J)).mul continuous_const).congr fun X => (diagz_apply J X).symm

theorem trace_diagz (J : Cfg n) (X : RO n) : (diagz J X).trace = (ev J X).trace := by
  rw [diagz_apply, Matrix.trace_mul_cycle, Unitary.mul_star_self_of_mem (eigU J).2, one_mul]

theorem diagz_expz (J : Cfg n) (z : ℂ) :
    diagz J (expz (Ham n) z) = Matrix.diagonal fun i => Complex.exp (z * eig J i) := by
  rw [map_expz _ (continuous_diagz J), diagz_Ham, expz, ← Matrix.diagonal_smul]
  --> ⊢ NormedSpace.exp (Matrix.diagonal (z • fun i => ↑(eig J i))) = …
  refine (Matrix.exp_diagonal _).trans (congrArg _ (funext fun i => ?_))
  --> i : Idx n  ⊢ NormedSpace.exp (z • fun i => ↑(eig J i)) i = Complex.exp (z * ↑(eig J i))
  rw [Pi.coe_exp, Complex.exp_eq_exp_ℂ]
  --> ⊢ NormedSpace.exp ((z • fun i => ↑(eig J i)) i) = NormedSpace.exp (z * ↑(eig J i))
  rfl

theorem tr_eq_sum (X : RO n) : tr X = ∑ J, ∑ i, diagz J X i i := by
  rw [tr_def]
  --> ⊢ ∑ J, Matrix.trace ((ev J) X) = ∑ J, ∑ i, (diagz J) X i i
  exact Finset.sum_congr rfl fun J _ => (trace_diagz J X).symm

theorem tr_mul_comm (X Y : RO n) : tr (X * Y) = tr (Y * X) := by
  simp only [tr_def, map_mul]
  --> ⊢ ∑ x, Matrix.trace ((ev x) X * (ev x) Y) = ∑ x, Matrix.trace ((ev x) Y * (ev x) X)
  exact Finset.sum_congr rfl fun J _ => Matrix.trace_mul_comm _ _

theorem tr_star (X : RO n) : tr (star X) = conj (tr X) := by
  simp only [tr_def, map_star, map_sum]
  --> ⊢ ∑ x, Matrix.trace (star ((ev x) X)) = ∑ x, (starRingEnd ℂ) (Matrix.trace ((ev x) X))
  exact Finset.sum_congr rfl fun J _ => Matrix.trace_conjTranspose _

/-- The annealed partition function (not divided by the number of configurations). -/
def ZZ (n : ℕ) (β : ℝ) : ℝ := ∑ J : Cfg n, ∑ i, Real.exp (β * eig J i)

theorem ZZ_pos (n : ℕ) (β : ℝ) : 0 < ZZ n β :=
  Finset.sum_pos (fun _ _ => Finset.sum_pos (fun _ _ => Real.exp_pos _) Finset.univ_nonempty)
    Finset.univ_nonempty

theorem tr_expz (β : ℝ) : tr (expz (Ham n) β) = ZZ n β := by
  simp only [tr_eq_sum, diagz_expz, Matrix.diagonal_apply_eq, ZZ]
  --> ⊢ ∑ x, ∑ x_1, Complex.exp (↑β * ↑(eig x x_1)) = ↑(∑ J, ∑ i, Real.exp (β * eig J i))
  push_cast
  --> ⊢ ∑ x, ∑ x_1, Complex.exp (↑β * ↑(eig x x_1)) = ∑ x, ∑ x_1, Complex.exp (↑β * ↑(eig x x_1))
  rfl

/-- A disorder configuration, a row and a column. -/
abbrev Pt (n : ℕ) := Cfg n × Idx n × Idx n

/-- The excitation energy of a matrix entry: (energy of the column) - (energy of the row). -/
def gap (p : Pt n) : ℝ := eig p.1 p.2.2 - eig p.1 p.2.1

def swapPt (p : Pt n) : Pt n := (p.1, p.2.2, p.2.1)

theorem swapPt_involutive : Function.Involutive (swapPt (n := n)) := fun _ => rfl

theorem gap_swapPt (p : Pt n) : gap (swapPt p) = -gap p := (neg_sub _ _).symm

/-- The entries in the energy eigenbasis. `‖vec X‖` is the Hilbert–Schmidt norm. -/
@[irreducible] def vec : RO n →L[ℂ] EuclideanSpace ℂ (Pt n) :=
  LinearMap.toContinuousLinearMap
    { toFun X := WithLp.toLp 2 fun p => diagz p.1 X p.2.1 p.2.2
      map_add' X Y := by ext p; /-> p : Pt n  ⊢ (WithLp.toLp 2 fun p => (diagz p.1) (X + Y) p.2.1 p.2.2).ofLp p = ((WithLp.toLp 2 fun p => (diagz p.1) X p.2.1 p.2.2) + WithLp.toLp 2 fun p => (diagz p.1) Y p.2.1 p.2.2).ofLp p -/ simp
      map_smul' c X := by ext p; simp }

theorem vec_apply (X : RO n) (p : Pt n) : vec X p = diagz p.1 X p.2.1 p.2.2 := by unfold vec; /-> ⊢ ((LinearMap.toContinuousLinearMap { toFun := fun X => WithLp.toLp 2 fun p => (diagz p.1) X p.2.1 p.2.2, map_add' := ⋯, map_smul' := ⋯ }) X).ofLp p = (diagz p.1) X p.2.1 p.2.2 -/ rfl

theorem inner_vec (X Y : RO n) : inner ℂ (vec X) (vec Y) = tr (star X * Y) := by
  simp only [PiLp.inner_apply, vec_apply, RCLike.inner_apply', tr_eq_sum, map_mul, map_star, Matrix.mul_apply,
    Fintype.sum_prod_type]
  --> ⊢ ∑ x, ∑ x_1, ∑ x_2, (starRingEnd ℂ) ((diagz x) X x_1 x_2) * (diagz x) Y x_1 x_2 = ∑ x, ∑ i, ∑ j, star ((diagz x) X) i j * (diagz x) Y j i
  exact Finset.sum_congr rfl fun J _ => Finset.sum_comm

theorem inner_vec_mul (A X Y : RO n) : inner ℂ (vec (A * X)) (vec Y) = inner ℂ (vec X) (vec (star A * Y)) := by
  rw [inner_vec, inner_vec, star_mul, mul_assoc]

theorem norm_vec_sq (X : RO n) : ‖vec X‖ ^ 2 = ∑ J, ∑ j, ∑ i, ‖diagz J X i j‖ ^ 2 := by
  simp only [EuclideanSpace.norm_sq_eq, vec_apply, Fintype.sum_prod_type]
  --> ⊢ ∑ x, ∑ x_1, ∑ x_2, ‖(diagz x) X x_1 x_2‖ ^ 2 = ∑ J, ∑ j, ∑ i, ‖(diagz J) X i j‖ ^ 2
  exact Finset.sum_congr rfl fun J _ => Finset.sum_comm

theorem norm_vec_mul_le (A X : RO n) : ‖vec (A * X)‖ ≤ ‖A‖ * ‖vec X‖ := by
  refine (sq_le_sq₀ (norm_nonneg _) (by positivity)).1 ?_
  --> ⊢ ‖vec (A * X)‖ ^ 2 ≤ (‖A‖ * ‖vec X‖) ^ 2
  rw [mul_pow, norm_vec_sq, norm_vec_sq, Finset.mul_sum]
  --> ⊢ ∑ J, ∑ j, ∑ i, ‖(diagz J) (A * X) i j‖ ^ 2 ≤ ∑ i, ‖A‖ ^ 2 * ∑ j, ∑ i_1, ‖(diagz i) X i_1 j‖ ^ 2
  refine Finset.sum_le_sum fun J _ => ?_
  --> J : Cfg n;  x✝ : J ∈ Finset.univ
  --> ⊢ ∑ j, ∑ i, ‖(diagz J) (A * X) i j‖ ^ 2 ≤ ‖A‖ ^ 2 * ∑ j, ∑ i, ‖(diagz J) X i j‖ ^ 2
  rw [Finset.mul_sum]
  --> ⊢ ∑ j, ∑ i, ‖(diagz J) (A * X) i j‖ ^ 2 ≤ ∑ i, ‖A‖ ^ 2 * ∑ i_1, ‖(diagz J) X i_1 i‖ ^ 2
  refine Finset.sum_le_sum fun j _ => ?_
  --> j : Finset (Fin n);  x✝ : j ∈ Finset.univ
  --> ⊢ ∑ i, ‖(diagz J) (A * X) i j‖ ^ 2 ≤ ‖A‖ ^ 2 * ∑ i, ‖(diagz J) X i j‖ ^ 2
  have h := pow_le_pow_left₀ (norm_nonneg _) ((Matrix.l2_opNorm_mulVec (diagz J A)
    (WithLp.toLp 2 fun i => diagz J X i j)).trans
      (mul_le_mul_of_nonneg_right (norm_diagz_le J A) (norm_nonneg _))) 2
  --> h : ‖(EuclideanSpace.equiv (Finset (Fin n)) ℂ).symm (Matrix.mulVec ((diagz J) A) (WithLp.toLp 2 fun i => (diagz J) X i j).ofLp)‖ ^ 2 ≤ (‖A‖ * ‖WithLp.toLp 2 fun i => (diagz J) X i j‖) ^ 2
  rw [mul_pow, EuclideanSpace.norm_sq_eq, EuclideanSpace.norm_sq_eq] at h
  --> h : ∑ i, ‖(… …).ofLp i‖ ^ 2 ≤ ‖A‖ ^ 2 * ∑ i, ‖(WithLp.toLp 2 fun i => (diagz J) X i j).ofLp i‖ ^ 2
  rw [map_mul]
  --> ⊢ ∑ i, ‖((diagz J) A * (diagz J) X) i j‖ ^ 2 ≤ ‖A‖ ^ 2 * ∑ i, ‖(diagz J) X i j‖ ^ 2
  exact h

theorem vec_evol (t : ℝ) (X : RO n) (p : Pt n) :
    vec (evol (Ham n) t X) p = Complex.exp (-(t * gap p * Complex.I)) * vec X p := by
  simp only [vec_apply, evol, uni, map_mul, diagz_expz, Matrix.mul_diagonal, Matrix.diagonal_mul, gap]
  --> ⊢ Complex.exp (↑t * Complex.I * ↑(eig p.1 p.2.1)) * (diagz p.1) X p.2.1 p.2.2 * Complex.exp (↑(-t) * Complex.I * ↑(eig p.1 p.2.2)) = Complex.exp (-(↑t * ↑(eig p.1 p.2.2 - eig p.1 p.2.1) * Complex.I)) * (diagz p.1) X p.2.1 p.2.2
  rw [mul_right_comm, ← Complex.exp_add]
  --> ⊢ Complex.exp (↑t * Complex.I * ↑(eig p.1 p.2.1) + ↑(-t) * Complex.I * ↑(eig p.1 p.2.2)) * (diagz p.1) X p.2.1 p.2.2 = …
  congr 2
  --> ⊢ ↑t * Complex.I * ↑(eig p.1 p.2.1) + … = -…
  push_cast
  --> ⊢ ↑t * Complex.I * ↑(eig p.1 p.2.1) + -↑t * Complex.I * ↑(eig p.1 p.2.2) = -(↑t * (↑(eig p.1 p.2.2) - ↑(eig p.1 p.2.1)) * Complex.I)
  ring

theorem norm_vec_evol (t : ℝ) (X : RO n) : ‖vec (evol (Ham n) t X)‖ = ‖vec X‖ := by
  simp [EuclideanSpace.norm_eq, vec_evol, Complex.norm_exp]

theorem inner_vec_evol (t : ℝ) (X Y : RO n) : inner ℂ (vec (evol (Ham n) t X)) (vec Y) =
    ∑ p, conj (vec X p) * vec Y p * Complex.exp (t * gap p * Complex.I) := by
  simp only [PiLp.inner_apply, RCLike.inner_apply', vec_evol, map_mul, ← Complex.exp_conj, map_neg,
    Complex.conj_ofReal, Complex.conj_I, mul_neg, neg_neg]
  --> ⊢ ∑ x, Complex.exp (↑t * ↑(gap x) * Complex.I) * (starRingEnd ℂ) ((vec X).ofLp x) * (vec Y).ofLp x = ∑ x, (starRingEnd ℂ) ((vec X).ofLp x) * (vec Y).ofLp x * Complex.exp (↑t * ↑(gap x) * Complex.I)
  exact Finset.sum_congr rfl fun p _ => by ring

/-! ### Expectations -/

theorem ex_eq_inner (Ψ X : RO n) : ex Ψ X = inner ℂ (vec Ψ) (vec (X * Ψ)) := (inner_vec _ _).symm

/-- `ex Ψ` as a continuous linear map. -/
def exL (Ψ : RO n) : RO n →L[ℂ] ℂ :=
  LinearMap.toContinuousLinearMap
    { toFun := ex Ψ
      map_add' X Y := by simp only [ex, add_mul, mul_add, map_add]
      map_smul' c X := by simp only [ex, smul_mul_assoc, mul_smul_comm, map_smul, RingHom.id_apply] }

@[simp] theorem exL_apply (Ψ X : RO n) : exL Ψ X = ex Ψ X := rfl

theorem ex_add (Ψ X Y : RO n) : ex Ψ (X + Y) = ex Ψ X + ex Ψ Y := (exL Ψ).map_add X Y

theorem ex_sub (Ψ X Y : RO n) : ex Ψ (X - Y) = ex Ψ X - ex Ψ Y := (exL Ψ).map_sub X Y

theorem ex_smul (Ψ : RO n) (c : ℂ) (X : RO n) : ex Ψ (c • X) = c * ex Ψ X := (exL Ψ).map_smul c X

theorem ex_sum {ι : Type*} (Ψ : RO n) (s : Finset ι) (X : ι → RO n) :
    ex Ψ (∑ i ∈ s, X i) = ∑ i ∈ s, ex Ψ (X i) := map_sum (exL Ψ) X s

@[fun_prop] theorem continuous_ex (Ψ : RO n) : Continuous (ex Ψ) := (exL Ψ).continuous

theorem ex_integral (Ψ : RO n) {f : ℝ → RO n} (hf : Continuous f) (a b : ℝ) :
    ex Ψ (∫ s in a..b, f s) = ∫ s in a..b, ex Ψ (f s) :=
  ((exL Ψ).intervalIntegral_comp_comm (hf.intervalIntegrable a b)).symm

theorem ex_star (Ψ X : RO n) : ex Ψ (star X) = conj (ex Ψ X) := by
  rw [ex, ex, ← tr_star, star_mul, star_mul, star_star, mul_assoc]

theorem ex_herm (Ψ X : RO n) : ex Ψ (herm X) = (ex Ψ X).re := by
  rw [herm, ex_smul, ex_add, ex_star, Complex.add_conj]
  --> ⊢ 2⁻¹ * ↑(2 * (ex Ψ X).re) = ↑(ex Ψ X).re
  push_cast
  --> ⊢ 2⁻¹ * (2 * ↑(ex Ψ X).re) = ↑(ex Ψ X).re
  ring

theorem ex_one (Ψ : RO n) : ex Ψ 1 = ((‖vec Ψ‖ ^ 2 : ℝ) : ℂ) := by
  rw [ex_eq_inner, one_mul, inner_self_eq_norm_sq_to_K, Complex.ofReal_pow]
  --> ⊢ ↑‖vec Ψ‖ ^ 2 = ↑‖vec Ψ‖ ^ 2
  rfl

theorem ex_star_mul_self (Ψ X : RO n) : ex Ψ (star X * X) = ((‖vec (X * Ψ)‖ ^ 2 : ℝ) : ℂ) := by
  rw [← ex_one]
  --> ⊢ ex Ψ (star X * X) = ex (X * Ψ) 1
  simp only [ex, star_mul, mul_assoc, one_mul]

theorem ex_mul (A Ψ X : RO n) : ex (A * Ψ) X = ex Ψ (star A * X * A) := by
  simp only [ex, star_mul, mul_assoc]

theorem norm_ex_le (Ψ X : RO n) : ‖ex Ψ X‖ ≤ ‖vec Ψ‖ * ‖vec (X * Ψ)‖ := by
  rw [ex_eq_inner]
  --> ⊢ ‖inner ℂ (vec Ψ) (vec (X * Ψ))‖ ≤ ‖vec Ψ‖ * ‖vec (X * Ψ)‖
  exact norm_inner_le_norm _ _

/-! ### The Gibbs vector -/

theorem Omega_eq (β : ℝ) :
    Omega n β = (((Real.sqrt (ZZ n β))⁻¹ : ℝ) : ℂ) • expz (Ham n) ((β / 2 : ℝ) : ℂ) := by
  rw [Omega, tr_expz, Complex.ofReal_re]

theorem vec_mul_Omega (β : ℝ) (X : RO n) (p : Pt n) : vec (X * Omega n β) p =
    ((Real.exp (β / 2 * eig p.1 p.2.2) / Real.sqrt (ZZ n β) : ℝ) : ℂ) * diagz p.1 X p.2.1 p.2.2 := by
  rw [vec_apply, Omega_eq, mul_smul_comm, map_smul, map_mul, diagz_expz, Matrix.smul_apply,
    Matrix.mul_diagonal, smul_eq_mul]
  --> ⊢ ↑(√(ZZ n β))⁻¹ * ((diagz p.1) X p.2.1 p.2.2 * Complex.exp (↑(β / 2) * ↑(eig p.1 p.2.2))) = …
  push_cast
  --> ⊢ (↑√(ZZ n β))⁻¹ * ((diagz p.1) X p.2.1 p.2.2 * Complex.exp (↑β / 2 * ↑(eig p.1 p.2.2))) = Complex.exp (↑β / 2 * ↑(eig p.1 p.2.2)) / ↑√(ZZ n β) * (diagz p.1) X p.2.1 p.2.2
  ring

theorem norm_vec_mul_Omega_sq (β : ℝ) (X : RO n) (p : Pt n) : ‖vec (X * Omega n β) p‖ ^ 2 =
    Real.exp (β * eig p.1 p.2.2) * (‖diagz p.1 X p.2.1 p.2.2‖ ^ 2 / ZZ n β) := by
  rw [vec_mul_Omega, norm_mul, mul_pow, Complex.norm_real, Real.norm_eq_abs, sq_abs, div_pow,
    Real.sq_sqrt (ZZ_pos n β).le, sq, ← Real.exp_add, ← add_mul, add_halves]
  --> ⊢ Real.exp (β * eig p.1 p.2.2) / ZZ n β * ‖(diagz p.1) X p.2.1 p.2.2‖ ^ 2 = …
  ring

theorem ex_Omega (β : ℝ) (X : RO n) : ex (Omega n β) X = gibbs β X := by
  have h : Omega n β * star (Omega n β) = (ZZ n β : ℂ)⁻¹ • expz (Ham n) β := by
    rw [Omega_eq, star_smul, star_expz star_Ham, smul_mul_smul_comm, ← expz_add]
    --> ⊢ (↑(√(ZZ n β))⁻¹ * star ↑(√(ZZ n β))⁻¹) • expz (Ham n) (↑(β / 2) + star ↑(β / 2)) = (↑(ZZ n β))⁻¹ • expz (Ham n) ↑β
    simp only [Complex.star_def, Complex.conj_ofReal]
    --> ⊢ (↑(√(ZZ n β))⁻¹ * ↑(√(ZZ n β))⁻¹) • expz (Ham n) (↑(β / 2) + ↑(β / 2)) = (↑(ZZ n β))⁻¹ • expz (Ham n) ↑β
    rw [← Complex.ofReal_mul, ← Complex.ofReal_add, add_halves, ← mul_inv,
      Real.mul_self_sqrt (ZZ_pos n β).le, Complex.ofReal_inv]
  rw [ex, tr_mul_comm, mul_assoc, h, mul_smul_comm, map_smul, gibbs, tr_expz, tr_mul_comm, smul_eq_mul,
    inv_mul_eq_div]

theorem norm_vec_Omega (n : ℕ) (β : ℝ) : ‖vec (Omega n β)‖ = 1 := by
  have h := ex_one (Omega n β)
  --> h : ex (Omega n β) 1 = ↑(‖vec (Omega n β)‖ ^ 2)
  rw [ex_Omega, gibbs, mul_one, tr_expz, div_self (Complex.ofReal_ne_zero.2 (ZZ_pos n β).ne')] at h
  --> h : 1 = ↑(‖vec (Omega n β)‖ ^ 2)
  exact (pow_eq_one_iff_of_nonneg (norm_nonneg _) two_ne_zero).1 (Complex.ofReal_eq_one.1 h.symm)

theorem evol_Omega (β t : ℝ) : evol (Ham n) t (Omega n β) = Omega n β :=
  evol_of_commute ((commute_expz (Commute.refl _) _).symm.smul_right _) t

theorem detailed_balance (β : ℝ) (X : RO n) (p : Pt n) :
    ‖vec (star X * Omega n β) (swapPt p)‖ ^ 2 = Real.exp (-(β * gap p)) * ‖vec (X * Omega n β) p‖ ^ 2 := by
  rw [norm_vec_mul_Omega_sq, norm_vec_mul_Omega_sq, map_star, Matrix.star_apply, norm_star, ← mul_assoc,
    ← Real.exp_add, gap]
  --> ⊢ Real.exp (β * eig (swapPt p).1 (swapPt p).2.2) * (‖(diagz (swapPt p).1) X (swapPt p).2.2 (swapPt p).2.1‖ ^ 2 / ZZ n β) = Real.exp (-(β * (eig p.1 p.2.2 - eig p.1 p.2.1)) + β * eig p.1 p.2.2) * (‖(diagz p.1) X p.2.1 p.2.2‖ ^ 2 / ZZ n β)
  congr 2
  --> ⊢ β * eig (swapPt p).1 (swapPt p).2.2 = -(β * (eig p.1 p.2.2 - eig p.1 p.2.1)) + β * eig p.1 p.2.2
  simp only [swapPt]
  --> ⊢ β * eig p.1 p.2.1 = -(β * (eig p.1 p.2.2 - eig p.1 p.2.1)) + β * eig p.1 p.2.2
  ring

/-- No bounded operator can extract energy from a cold Gibbs vector. -/
theorem cold {β : ℝ} (hβ : 0 ≤ β) (δ : ℝ) (X : RO n) :
    ∑ p with gap p ≤ -δ, ‖vec (X * Omega n β) p‖ ^ 2 ≤ Real.exp (-(β * δ)) * ‖X‖ ^ 2 := by
  have h : ‖vec (star X * Omega n β)‖ ≤ ‖X‖ := by
    simpa only [norm_vec_Omega, mul_one, norm_star] using norm_vec_mul_le (star X) (Omega n β)
  grw [← h]
  --> ⊢ ∑ p with gap p ≤ -δ, ‖(vec (X * Omega n β)).ofLp p‖ ^ 2 ≤ Real.exp (-(β * δ)) * ‖vec (star X * Omega n β)‖ ^ 2
  rw [EuclideanSpace.norm_sq_eq, ← swapPt_involutive.bijective.sum_comp, Finset.mul_sum, Finset.sum_filter]
  --> ⊢ (∑ a, if gap a ≤ -δ then ‖(vec (X * Omega n β)).ofLp a‖ ^ 2 else 0) ≤ ∑ i, Real.exp (-(β * δ)) * ‖(vec (star X * Omega n β)).ofLp (swapPt i)‖ ^ 2
  refine Finset.sum_le_sum fun p _ => ?_
  --> p : Pt n;  x✝ : p ∈ Finset.univ
  --> ⊢ (if gap p ≤ -δ then ‖(vec (X * Omega n β)).ofLp p‖ ^ 2 else 0) ≤ Real.exp (-(β * δ)) * ‖(vec (star X * Omega n β)).ofLp (swapPt p)‖ ^ 2
  split_ifs with hp
  --> hp : gap p ≤ -δ
  --> ⊢ ‖(vec (X * Omega n β)).ofLp p‖ ^ 2 ≤ Real.exp (-(β * δ)) * ‖(vec (star X * Omega n β)).ofLp (swapPt p)‖ ^ 2
  · rw [detailed_balance, ← mul_assoc, ← Real.exp_add]
    --> ⊢ ‖(vec (X * Omega n β)).ofLp p‖ ^ 2 ≤ Real.exp (-(β * δ) + -(β * gap p)) * ‖(vec (X * Omega n β)).ofLp p‖ ^ 2
    exact le_mul_of_one_le_left (sq_nonneg _) (Real.one_le_exp (by nlinarith))
  --> hp : ¬gap p ≤ -δ  ⊢ 0 ≤ Real.exp (-(β * δ)) * ‖(vec (star X * Omega n β)).ofLp (swapPt p)‖ ^ 2
  · positivity

/-- `Ψ` is approximately a ground state, and lies approximately in one pure phase. -/
structure PureGround (T δ : ℝ) (Ψ : RO n) : Prop where
  unit : ‖vec Ψ‖ = 1
  sharp : ∀ t s, |t| ≤ T → |s| ≤ T → ∃ c : ℂ, ‖vec (MM n t s * Ψ - c • Ψ)‖ ≤ δ
  stat : ∀ t, |t| ≤ T → ‖vec (evol (Ham n) t Ψ - Ψ)‖ ≤ δ
  ground : ∀ a, ∑ p with gap p ≤ -δ, ‖vec (gam a * Ψ) p‖ ^ 2 ≤ δ
  energy : |(ex Ψ (Ham n)).re / n - Problem.meanTop n / n| ≤ δ

end

end SYK

end

section -- S.Weak


/-! Smooth random operators and the weak seminorms. -/

set_option autoImplicit false

namespace SYK

open scoped Matrix.Norms.L2Operator

variable {n : ℕ} {ℓ ℓ' C C' : ℝ} {A X Y : RO n}

/-! ### Smooth functions of the disorder -/

section Functions

variable {E E' E'' : Type*} [NormedAddCommGroup E] [NormedSpace ℂ E] [NormedAddCommGroup E']
  [NormedSpace ℂ E'] [NormedAddCommGroup E''] [NormedSpace ℂ E''] {w w' : Cfg n → ℝ} {F G : Cfg n → E}

namespace Weak

/-- Iterated discrete derivative. -/
noncomputable def dds (L : List (Idx n)) (F : Cfg n → E) : Cfg n → E := L.foldl (fun G I => dd I G) F

/-- The factor gained by the derivatives in `L`. -/
noncomputable def gain (ℓ : ℝ) (L : List (Idx n)) : ℝ := (L.map fun I => ℓ * cc I).prod

theorem smooth_def : Smooth ℓ w F ↔ ∀ L J, ‖dds L F J‖ ≤ w J * gain ℓ L := Iff.rfl

theorem dds_nil (F : Cfg n → E) : dds [] F = F := rfl

theorem dds_cons (I : Idx n) (L : List (Idx n)) (F : Cfg n → E) : dds (I :: L) F = dds L (dd I F) := rfl

theorem gain_nil (ℓ : ℝ) : gain ℓ ([] : List (Idx n)) = 1 := rfl

theorem gain_cons (ℓ : ℝ) (I : Idx n) (L : List (Idx n)) : gain ℓ (I :: L) = ℓ * cc I * gain ℓ L := rfl

theorem gain_nonneg (hℓ : 0 ≤ ℓ) (L : List (Idx n)) : 0 ≤ gain ℓ L := by
  induction L with
  --> ⊢ 0 ≤ gain ℓ []
  | nil => exact zero_le_one
  --> I : Idx n;  ih : 0 ≤ gain ℓ L  ⊢ 0 ≤ gain ℓ (I :: L)
  | cons I L ih => exact mul_nonneg (mul_nonneg hℓ (cc_nonneg I)) ih

theorem gain_mono (hℓ : 0 ≤ ℓ) (h : ℓ ≤ ℓ') (L : List (Idx n)) : gain ℓ L ≤ gain ℓ' L := by
  induction L with
  --> ⊢ gain ℓ [] ≤ gain ℓ' []
  | nil => exact le_rfl
  | cons I L ih =>
    --> I : Idx n;  ih : gain ℓ L ≤ gain ℓ' L  ⊢ gain ℓ (I :: L) ≤ gain ℓ' (I :: L)
    exact mul_le_mul (mul_le_mul_of_nonneg_right h (cc_nonneg I)) ih (gain_nonneg hℓ L)
      (mul_nonneg (hℓ.trans h) (cc_nonneg I))

theorem dds_add (L : List (Idx n)) (F G : Cfg n → E) (J : Cfg n) :
    dds L (fun J => F J + G J) J = dds L F J + dds L G J := by
  induction L generalizing F G with
  --> ⊢ dds [] (fun J => F J + G J) J = dds [] F J + dds [] G J
  | nil => rfl
  | cons I L ih =>
    --> I : Idx n;  ih : ∀ (F G : Cfg n → E), dds L (fun J => F J + G J) J = dds L F J + dds L G J
    --> ⊢ dds (I :: L) (fun J => F J + G J) J = dds (I :: L) F J + dds (I :: L) G J
    have h : (dd I fun J => F J + G J) = fun J => dd I F J + dd I G J :=
      funext fun J => by simp only [dd, ← smul_add, add_sub_add_comm]
    simp only [dds_cons, h, ih]

theorem dds_map (f : E →+ E') (L : List (Idx n)) (F : Cfg n → E) (J : Cfg n) :
    dds L (fun J => f (F J)) J = f (dds L F J) := by
  induction L generalizing F with
  --> ⊢ dds [] (fun J => f (F J)) J = f (dds [] F J)
  | nil => rfl
  | cons I L ih =>
    --> I : Idx n;  ih : ∀ (F : Cfg n → E), dds L (fun J => f (F J)) J = f (dds L F J)
    --> ⊢ dds (I :: L) (fun J => f (F J)) J = f (dds (I :: L) F J)
    have h2 (x : E) : f ((2⁻¹ : ℂ) • x) = (2⁻¹ : ℂ) • f x := map_inv_natCast_smul f ℂ ℂ 2 x
    have h : (dd I fun J => f (F J)) = fun J => f (dd I F J) := funext fun J => by
      --> ih : ∀ (F : Cfg n → E), dds L (fun J => f (F J)) J✝ = f (dds L F J✝)
      --> ⊢ dd I (fun J => f (F J)) J = f (dd I F J)
      unfold dd
      --> ⊢ (Problem.sign (J I) / 2) • ((fun J => f (F J)) J - (fun J => f (F J)) (flipCfg I J)) = f ((Problem.sign (J I) / 2) • (F J - F (flipCfg I J)))
      cases J I <;> simp [Problem.sign, neg_div, h2]
    simp only [dds_cons, h, ih]

theorem flipCfg_comm (I K : Idx n) (J : Cfg n) : flipCfg I (flipCfg K J) = flipCfg K (flipCfg I J) := by
  by_cases h : I = K
  --> h : I = K
  · rw [h]
  --> h : ¬I = K
  · simp only [flipCfg, Function.update_of_ne h, Function.update_of_ne (Ne.symm h)]
    --> ⊢ (Function.update (Function.update J K !J K) I !J I) = Function.update (Function.update J I !J I) K !J K
    exact Function.update_comm (Ne.symm h) _ _ _

theorem sign_flipCfg (I : Idx n) (J : Cfg n) : Problem.sign (flipCfg I J I) = -Problem.sign (J I) := by
  rw [flipCfg, Function.update_self]
  --> ⊢ (Problem.sign !J I) = -Problem.sign (J I)
  cases J I <;> simp [Problem.sign]

theorem norm_dds_flip (K : Idx n) (L : List (Idx n)) (F : Cfg n → E) (J : Cfg n) :
    ‖dds L (fun J => F (flipCfg K J)) J‖ = ‖dds L F (flipCfg K J)‖ := by
  induction L generalizing F with
  --> ⊢ ‖dds [] (fun J => F (flipCfg K J)) J‖ = ‖dds [] F (flipCfg K J)‖
  | nil => rfl
  | cons I L ih =>
    --> I : Idx n;  ih : ∀ (F : Cfg n → E), ‖dds L (fun J => F (flipCfg K J)) J‖ = ‖dds L F (flipCfg K J)‖
    --> ⊢ ‖dds (I :: L) (fun J => F (flipCfg K J)) J‖ = ‖dds (I :: L) F (flipCfg K J)‖
    rw [dds_cons, dds_cons, ← ih]
    --> ⊢ ‖dds L (dd I fun J => F (flipCfg K J)) J‖ = ‖dds L (fun J => dd I F (flipCfg K J)) J‖
    by_cases h : I = K
    --> h : I = K
    · have e : (dd I fun J => F (flipCfg K J)) = fun J => negAddMonoidHom (dd I F (flipCfg K J)) :=
        funext fun J => by simp [dd, h, sign_flipCfg, neg_div]
      rw [e, dds_map]
      --> ⊢ ‖negAddMonoidHom (dds L (fun J => dd I F (flipCfg K J)) J)‖ = ‖dds L (fun J => dd I F (flipCfg K J)) J‖
      exact norm_neg _
    --> h : ¬I = K
    · have e : (dd I fun J => F (flipCfg K J)) = fun J => dd I F (flipCfg K J) := funext fun J => by
        --> ih : ∀ (F : Cfg n → E), ‖dds L (fun J => F (flipCfg K J)) J✝‖ = ‖dds L F (flipCfg K J✝)‖
        --> ⊢ dd I (fun J => F (flipCfg K J)) J = dd I F (flipCfg K J)
        rw [dd, dd, flipCfg_comm, show flipCfg K J I = J I from Function.update_of_ne h _ _]
      rw [e]

theorem continuous_dds {α : Type*} [TopologicalSpace α] (L : List (Idx n)) {F : α → Cfg n → E}
    (hF : ∀ J, Continuous fun x => F x J) (J : Cfg n) : Continuous fun x => dds L (F x) J := by
  induction L generalizing F with
  --> ⊢ Continuous fun x => dds [] (F x) J
  | nil => exact hF J
  --> I : Idx n
  --> ih : ∀ {F : α → Cfg n → E}, (∀ (J : Cfg n), Continuous fun x => F x J) → Continuous fun x => dds L (F x) J
  --> ⊢ Continuous fun x => dds (I :: L) (F x) J
  | cons I L ih => exact ih (F := fun x => dd I (F x)) fun J => ((hF J).sub (hF _)).const_smul _

theorem smooth_zero (ℓ : ℝ) : Smooth ℓ (fun _ : Cfg n => 0) fun _ => (0 : E) :=
  smooth_def.2 fun L J => by simpa using dds_map (0 : E →+ E) L 0 J

theorem smooth_of_dd (h0 : ∀ J, ‖F J‖ ≤ w J) (h : ∀ I, Smooth ℓ (fun J => w J * (ℓ * cc I)) (dd I F)) :
    Smooth ℓ w F := by
  refine smooth_def.2 fun L J => ?_
  --> L : List (Idx n);  J : Cfg n  ⊢ ‖dds L F J‖ ≤ w J * gain ℓ L
  cases L with
  --> ⊢ ‖dds [] F J‖ ≤ w J * gain ℓ []
  | nil => exact (h0 J).trans_eq (mul_one _).symm
  --> I : Idx n  ⊢ ‖dds (I :: L) F J‖ ≤ w J * gain ℓ (I :: L)
  | cons I L => exact (smooth_def.1 (h I) L J).trans_eq (mul_assoc _ _ _)

theorem smooth_norm_le (h : Smooth ℓ w F) (J : Cfg n) : ‖F J‖ ≤ w J := (h [] J).trans_eq (mul_one _)

theorem smooth_nonneg (h : Smooth ℓ w F) (J : Cfg n) : 0 ≤ w J := (norm_nonneg _).trans (smooth_norm_le h J)

theorem smooth_dd (h : Smooth ℓ w F) (I : Idx n) : Smooth ℓ (fun J => ℓ * cc I * w J) (dd I F) :=
  smooth_def.2 fun L J => (smooth_def.1 h (I :: L) J).trans_eq (by rw [gain_cons]; /-> ⊢ w J * (ℓ * cc I * gain ℓ L) = ℓ * cc I * w J * gain ℓ L -/ ring)

theorem smooth_mono (h : Smooth ℓ w F) (h0 : 0 ≤ ℓ) (hℓ : ℓ ≤ ℓ') (hw : ∀ J, w J ≤ w' J) : Smooth ℓ' w' F :=
  smooth_def.2 fun L J => (smooth_def.1 h L J).trans <|
    mul_le_mul (hw J) (gain_mono h0 hℓ L) (gain_nonneg h0 L) ((smooth_nonneg h J).trans (hw J))

theorem smooth_add (hF : Smooth ℓ w F) (hG : Smooth ℓ w' G) :
    Smooth ℓ (fun J => w J + w' J) fun J => F J + G J := smooth_def.2 fun L J => by
  --> ⊢ ‖dds L (fun J => F J + G J) J‖ ≤ (w J + w' J) * gain ℓ L
  rw [dds_add, add_mul]
  --> ⊢ ‖dds L F J + dds L G J‖ ≤ w J * gain ℓ L + w' J * gain ℓ L
  exact norm_add_le_of_le (hF L J) (hG L J)

theorem smooth_map (h : Smooth ℓ w F) (f : E →+ E') (hC : 0 ≤ C) (hf : ∀ x, ‖f x‖ ≤ C * ‖x‖) :
    Smooth ℓ (fun J => C * w J) fun J => f (F J) := smooth_def.2 fun L J => by
  --> ⊢ ‖dds L (fun J => f (F J)) J‖ ≤ C * w J * gain ℓ L
  rw [dds_map, mul_assoc]
  --> ⊢ ‖f (dds L F J)‖ ≤ C * (w J * gain ℓ L)
  exact (hf _).trans (mul_le_mul_of_nonneg_left (h L J) hC)

theorem smooth_smul (h : Smooth ℓ w F) (c : ℂ) : Smooth ℓ (fun J => ‖c‖ * w J) fun J => c • F J :=
  smooth_map h (DistribSMul.toAddMonoidHom E c) (norm_nonneg c) (norm_smul_le c)

theorem smooth_flip (h : Smooth ℓ (fun _ => C) F) (I : Idx n) : Smooth ℓ (fun _ => C) fun J => F (flipCfg I J) :=
  smooth_def.2 fun L J => (norm_dds_flip I L F J).trans_le (h L _)

/-- The Leibniz rule. -/
theorem smooth_bilin (B : E →L[ℂ] E' →L[ℂ] E'') (hB : ∀ x y, ‖B x y‖ ≤ ‖x‖ * ‖y‖) {G : Cfg n → E'}
    (hF : Smooth ℓ (fun _ => C) F) (hG : Smooth ℓ' w G) :
    Smooth (ℓ' + ℓ) (fun J => C * w J) fun J => B (F J) (G J) := by
  refine smooth_def.2 fun L J => ?_
  --> L : List (Idx n);  J : Cfg n  ⊢ ‖dds L (fun J => (B (F J)) (G J)) J‖ ≤ C * w J * gain (ℓ' + ℓ) L
  induction L generalizing C w F G with
  | nil =>
    --> ⊢ ‖dds [] (fun J => (B (F J)) (G J)) J‖ ≤ C * w J * gain (ℓ' + ℓ) []
    rw [gain_nil, mul_one]
    --> ⊢ ‖dds [] (fun J => (B (F J)) (G J)) J‖ ≤ C * w J
    exact (hB _ _).trans
      (mul_le_mul (smooth_norm_le hF J) (smooth_norm_le hG J) (norm_nonneg _) (smooth_nonneg hF J))
  | cons I L ih =>
    --> I : Idx n
    --> ih : ∀ {C : ℝ} {w : Cfg n → ℝ} {F : Cfg n → E} {G : Cfg n → E'}, Smooth ℓ (fun x => C) F → Smooth ℓ' w G → ‖dds L (fun J => (B (F J)) (G J)) J‖ ≤ C * w J * gain (ℓ' + ℓ) L
    --> ⊢ ‖dds (I :: L) (fun J => (B (F J)) (G J)) J‖ ≤ C * w J * gain (ℓ' + ℓ) (I :: L)
    have e : (dd I fun J => B (F J) (G J)) = fun J => B (dd I F J) (G J) + B (F (flipCfg I J)) (dd I G J) :=
      funext fun J => by
        --> ih : ∀ {C : ℝ} {w : Cfg n → ℝ} {F : Cfg n → E} {G : Cfg n → E'}, Smooth ℓ (fun x => C) F → Smooth ℓ' w G → ‖dds L (fun J => (B (F J)) (G J)) J✝‖ ≤ C * w J✝ * gain (ℓ' + ℓ) L
        --> ⊢ dd I (fun J => (B (F J)) (G J)) J = (B (dd I F J)) (G J) + (B (F (flipCfg I J))) (dd I G J)
        simp only [dd, map_smul, map_sub, smul_apply, sub_apply, ← smul_add, sub_add_sub_cancel]
    rw [dds_cons, e, dds_add, gain_cons]
    --> ⊢ ‖dds L (fun J => (B (dd I F J)) (G J)) J + dds L (fun J => (B (F (flipCfg I J))) (dd I G J)) J‖ ≤ C * w J * ((ℓ' + ℓ) * cc I * gain (ℓ' + ℓ) L)
    refine (norm_add_le_of_le (ih (smooth_dd hF I) hG) (ih (smooth_flip hF I) (smooth_dd hG I))).trans_eq ?_
    --> ⊢ ℓ * cc I * C * w J * gain (ℓ' + ℓ) L + C * (ℓ' * cc I * w J) * gain (ℓ' + ℓ) L = …
    ring

/-- Composing a smooth functional with a smooth operator. -/
theorem smooth_comp (B : E →L[ℂ] E' →L[ℂ] E') (hB : ∀ x y, ‖B x y‖ ≤ ‖x‖ * ‖y‖) {W : Cfg n → E' →L[ℂ] ℂ}
    (hF : Smooth ℓ (fun _ => C) F) (hW : Smooth ℓ' w W) :
    ∃ W' : Cfg n → E' →L[ℂ] ℂ, Smooth (ℓ' + ℓ) (fun J => C * w J) W' ∧ ∀ J y, W' J y = W J (B (F J) y) := by
  refine ⟨_, smooth_bilin ((ContinuousLinearMap.compL ℂ E' E' ℂ).flip.comp B) (fun x V => ?_) hF hW,
    fun _ _ => rfl⟩
  --> x : E;  V : E' →L[ℂ] ℂ  ⊢ ‖(((ContinuousLinearMap.compL ℂ E' E' ℂ).flip ∘SL B) x) V‖ ≤ ‖x‖ * ‖V‖
  refine ContinuousLinearMap.opNorm_le_bound _ (by positivity) fun y => (V.le_opNorm_of_le (hB x y)).trans_eq ?_
  --> y : E'  ⊢ ‖V‖ * (‖x‖ * ‖y‖) = ‖x‖ * ‖V‖ * ‖y‖
  ring

/-- Summation by parts. -/
theorem sum_ibp (I : Idx n) (W : Cfg n → E →L[ℂ] ℂ) (F : Cfg n → E) :
    ∑ J, W J (Problem.sign (J I) • (F J + F (flipCfg I J))) = 2 * ∑ J, dd I W J (F J) := by
  have e := (Function.Involutive.bijective (flipCfg_flipCfg I)).sum_comp
    fun J => Problem.sign (J I) * W J (F (flipCfg I J))
  --> e : ∑ i, Problem.sign (flipCfg I i I) * (W (flipCfg I i)) (F (flipCfg I (flipCfg I i))) = ∑ i, Problem.sign (i I) * (W i) (F (flipCfg I i))
  simp only [map_smul, map_add, smul_eq_mul, mul_add]
  --> ⊢ ∑ x, (Problem.sign (x I) * (W x) (F x) + Problem.sign (x I) * (W x) (F (flipCfg I x))) = 2 * ∑ J, (dd I W J) (F J)
  rw [Finset.sum_add_distrib, ← e, ← Finset.sum_add_distrib, Finset.mul_sum]
  --> ⊢ ∑ x, (Problem.sign (x I) * (W x) (F x) + Problem.sign (flipCfg I x I) * (W (flipCfg I x)) (F (flipCfg I (flipCfg I x)))) = ∑ i, 2 * (dd I W i) (F i)
  refine Finset.sum_congr rfl fun J _ => ?_
  --> J : Cfg n;  x✝ : J ∈ Finset.univ
  --> ⊢ Problem.sign (J I) * (W J) (F J) + Problem.sign (flipCfg I J I) * (W (flipCfg I J)) (F (flipCfg I (flipCfg I J))) = 2 * (dd I W J) (F J)
  simp only [dd, smul_apply, sub_apply, smul_eq_mul, sign_flipCfg, flipCfg_flipCfg]
  --> ⊢ Problem.sign (J I) * (W J) (F J) + -Problem.sign (J I) * (W (flipCfg I J)) (F J) = 2 * (Problem.sign (J I) / 2 * ((W J) (F J) - (W (flipCfg I J)) (F J)))
  ring

variable {R : Type*} [CStarAlgebra R] {W : Cfg n → R →L[ℂ] ℂ}

theorem smooth_mul {F G : Cfg n → R} (hF : Smooth ℓ (fun _ => C) F) (hG : Smooth ℓ' w G) :
    Smooth (ℓ + ℓ') (fun J => C * w J) fun J => F J * G J :=
  add_comm ℓ ℓ' ▸ smooth_bilin (ContinuousLinearMap.mul ℂ R) norm_mul_le hF hG

theorem smooth_comp_left {F : Cfg n → R} (hF : Smooth ℓ (fun _ => C) F) (hW : Smooth ℓ' w W) :
    ∃ W' : Cfg n → R →L[ℂ] ℂ, Smooth (ℓ' + ℓ) (fun J => C * w J) W' ∧ ∀ J y, W' J y = W J (F J * y) :=
  smooth_comp (ContinuousLinearMap.mul ℂ R) norm_mul_le hF hW

theorem smooth_comp_right {F : Cfg n → R} (hF : Smooth ℓ (fun _ => C) F) (hW : Smooth ℓ' w W) :
    ∃ W' : Cfg n → R →L[ℂ] ℂ, Smooth (ℓ' + ℓ) (fun J => C * w J) W' ∧ ∀ J y, W' J y = W J (y * F J) :=
  smooth_comp (ContinuousLinearMap.mul ℂ R).flip (fun x y => (norm_mul_le y x).trans_eq (mul_comm _ _)) hF hW

/-- The adjoint of a functional. -/
noncomputable def adj (V : R →L[ℂ] ℂ) : R →L[ℂ] ℂ :=
  (starL ℂ : ℂ ≃L⋆[ℂ] ℂ).toContinuousLinearMap.comp (V.comp (starL ℂ : R ≃L⋆[ℂ] R).toContinuousLinearMap)

theorem adj_apply (V : R →L[ℂ] ℂ) (y : R) : adj V y = star (V (star y)) := rfl

theorem smooth_comp_star (hW : Smooth ℓ w W) :
    ∃ W' : Cfg n → R →L[ℂ] ℂ, Smooth ℓ (fun J => 1 * w J) W' ∧ ∀ J y, W' J y = star (W J (star y)) := by
  refine ⟨_, smooth_map hW (AddMonoidHom.mk' adj fun V V' => ?_) zero_le_one fun V => ?_, fun _ _ => rfl⟩
  --> V V' : R →L[ℂ] ℂ  ⊢ adj (V + V') = adj V + adj V'
  · ext y
    --> y : R  ⊢ (adj (V + V')) y = (adj V + adj V') y
    simp only [adj_apply, add_apply, star_add]
  --> V : R →L[ℂ] ℂ  ⊢ ‖(AddMonoidHom.mk' adj ⋯) V‖ ≤ 1 * ‖V‖
  · rw [one_mul]
    --> ⊢ ‖(AddMonoidHom.mk' adj ⋯) V‖ ≤ ‖V‖
    refine (adj V).opNorm_le_bound (norm_nonneg V) fun y => ?_
    --> y : R  ⊢ ‖(adj V) y‖ ≤ ‖V‖ * ‖y‖
    rw [adj_apply, norm_star]
    --> ⊢ ‖V (star y)‖ ≤ ‖V‖ * ‖y‖
    exact V.le_opNorm_of_le (norm_star y).le

end Weak

end Functions

open Weak

/-! ### Smooth random operators -/

theorem Sm.norm_le (h : Sm ℓ C X) : ‖X‖ ≤ C := RO.norm_le_iff.2 (smooth_norm_le h.smooth)

theorem Sm.const_nonneg (h : Sm ℓ C X) : 0 ≤ C := (norm_nonneg _).trans h.norm_le

theorem Sm.mono (h : Sm ℓ C X) (hℓ : ℓ ≤ ℓ') (hC : C ≤ C') : Sm ℓ' C' X :=
  ⟨h.nonneg.trans hℓ, smooth_mono h.smooth h.nonneg hℓ fun _ => hC⟩

theorem Weak.sm_zero (hℓ : 0 ≤ ℓ) : Sm ℓ 0 (0 : RO n) :=
  ⟨hℓ, by simpa only [map_zero] using smooth_zero (E := Problem.Operator n) ℓ⟩

theorem Weak.sm_of_dd (hℓ : 0 ≤ ℓ) (h0 : ‖X‖ ≤ C)
    (h : ∀ I, Sm ℓ (C * (ℓ * cc I)) ((2⁻¹ : ℂ) • (eps I * (X - flp I X)))) : Sm ℓ C X := by
  refine ⟨hℓ, smooth_of_dd (RO.norm_le_iff.1 h0) fun I => ?_⟩
  --> I : Idx n  ⊢ Smooth ℓ (fun J => C * (ℓ * cc I)) (dd I fun J => (ev J) X)
  have e : (dd I fun J => ev J X) = fun J => ev J ((2⁻¹ : ℂ) • (eps I * (X - flp I X))) := funext fun J => by
    --> J : Cfg n  ⊢ dd I (fun J => (ev J) X) J = (ev J) (2⁻¹ • (eps I * (X - (flp I) X)))
    rw [dd, map_smul, map_mul, map_sub, ev_eps, ev_flp, smul_one_mul, smul_smul, div_eq_inv_mul]
  rw [e]
  --> ⊢ Smooth ℓ (fun J => C * (ℓ * cc I)) fun J => (ev J) (2⁻¹ • (eps I * (X - (flp I) X)))
  exact (h I).smooth

theorem sm_of_flp (h : ∀ I, flp I X = X) (hC : ‖X‖ ≤ C) : Sm 0 C X :=
  sm_of_dd le_rfl hC fun I => by
    --> ⊢ Sm 0 (C * (0 * cc I)) (2⁻¹ • (eps I * (X - (flp I) X)))
    rw [h, sub_self, mul_zero, smul_zero, zero_mul, mul_zero]
    --> ⊢ Sm 0 0 0
    exact sm_zero le_rfl

theorem sm_one : Sm 0 1 (1 : RO n) := sm_of_flp (fun _ => map_one _) norm_one.le

theorem sm_gam (a : Fin n) : Sm 0 1 (gam a) := sm_of_flp (flp_gam · a) (norm_gam a).le

theorem sm_Gam (I : Idx n) : Sm 0 1 (Gam I) := sm_of_flp (flp_Gam · I) (norm_Gam_le I)

protected theorem Sm.add (hX : Sm ℓ C X) (hY : Sm ℓ C' Y) : Sm ℓ (C + C') (X + Y) :=
  ⟨hX.nonneg, by simpa only [map_add] using smooth_add hX.smooth hY.smooth⟩

protected theorem Sm.smul (h : Sm ℓ C X) (c : ℂ) : Sm ℓ (‖c‖ * C) (c • X) :=
  ⟨h.nonneg, by simpa only [map_smul] using smooth_smul h.smooth c⟩

protected theorem Sm.neg (h : Sm ℓ C X) : Sm ℓ C (-X) := by
  simpa only [norm_neg, norm_one, one_mul, neg_one_smul] using h.smul (-1)

protected theorem Sm.sub (hX : Sm ℓ C X) (hY : Sm ℓ C' Y) : Sm ℓ (C + C') (X - Y) :=
  sub_eq_add_neg X Y ▸ hX.add hY.neg

protected theorem Sm.star (h : Sm ℓ C X) : Sm ℓ C (star X) := by
  have h' : Smooth ℓ (fun _ => 1 * C) fun J => star (ev J X) :=
    smooth_map h.smooth (AddMonoidHom.mk' star star_add) zero_le_one
      fun x => ((norm_star x).trans (one_mul _).symm).le
  --> h' : Smooth ℓ (fun x => 1 * C) fun J => star ((ev J) X)
  exact ⟨h.nonneg, by simpa only [map_star, one_mul] using h'⟩

protected theorem Sm.mul (hX : Sm ℓ C X) (hY : Sm ℓ' C' Y) : Sm (ℓ + ℓ') (C * C') (X * Y) := by
  refine ⟨add_nonneg hX.nonneg hY.nonneg, ?_⟩
  --> ⊢ Smooth (ℓ + ℓ') (fun x => C * C') fun J => (ev J) (X * Y)
  simp only [map_mul]
  --> ⊢ Smooth (ℓ + ℓ') (fun x => C * C') fun J => (ev J) X * (ev J) Y
  exact smooth_mul hX.smooth hY.smooth

theorem Weak.sm_pow (h : Sm ℓ C X) (k : ℕ) : Sm (k * ℓ) (C ^ k) (X ^ k) := by
  induction k with
  --> ⊢ Sm (↑0 * ℓ) (C ^ 0) (X ^ 0)
  | zero => simpa only [Nat.cast_zero, zero_mul, pow_zero] using sm_one
  --> ih : Sm (↑k * ℓ) (C ^ k) (X ^ k)  ⊢ Sm (↑(k + 1) * ℓ) (C ^ (k + 1)) (X ^ (k + 1))
  | succ k ih => simpa only [Nat.cast_succ, add_one_mul, pow_succ] using ih.mul h

theorem Weak.sm_sum {ι : Type*} {X : ι → RO n} (hℓ : 0 ≤ ℓ) (h : ∀ a, Sm ℓ C (X a)) (s : Finset ι) :
    Sm ℓ (s.card * C) (∑ a ∈ s, X a) := by
  induction s using Finset.cons_induction with
  --> ⊢ Sm ℓ (↑∅.card * C) (∑ a ∈ ∅, X a)
  | empty => simpa using sm_zero hℓ
  | cons a s ha ih =>
    --> a : ι;  ha : a ∉ s;  ih : Sm ℓ (↑s.card * C) (∑ a ∈ s, X a)
    --> ⊢ Sm ℓ (↑(Finset.cons a s ha).card * C) (∑ a ∈ Finset.cons a s ha, X a)
    rw [Finset.sum_cons, Finset.card_cons, Nat.cast_succ, add_one_mul, add_comm]
    --> ⊢ Sm ℓ (C + ↑s.card * C) (X a + ∑ x ∈ s, X x)
    exact (h a).add ih

theorem sm_avg {X : Fin n → RO n} (hℓ : 0 ≤ ℓ) (hC : 0 ≤ C) (h : ∀ a, Sm ℓ C (X a)) : Sm ℓ C (avg X) := by
  refine ((sm_sum hℓ h Finset.univ).smul (n : ℂ)⁻¹).mono le_rfl ?_
  --> ⊢ ‖(↑n)⁻¹‖ * (↑Finset.univ.card * C) ≤ C
  rw [norm_inv, Complex.norm_natCast, Finset.card_fin, ← mul_assoc]
  --> ⊢ (↑n)⁻¹ * ↑n * C ≤ C
  exact mul_le_of_le_one_left hC inv_mul_le_one

theorem Weak.sm_of_tendsto {X : ℕ → RO n} {C : ℕ → ℝ} (h : ∀ k, Sm ℓ (C k) (X k))
    (hC : Filter.Tendsto C Filter.atTop (nhds C')) (hX : Filter.Tendsto X Filter.atTop (nhds Y)) : Sm ℓ C' Y := by
  refine ⟨(h 0).nonneg, smooth_def.2 fun L J => ?_⟩
  --> L : List (Idx n);  J : Cfg n  ⊢ ‖dds L (fun J => (ev J) Y) J‖ ≤ C' * gain ℓ L
  have hc := (continuous_dds L (F := fun (X : RO n) J => ev J X) continuous_ev J).norm
  --> hc : Continuous fun x => ‖dds L (fun J => (ev J) x) J‖
  exact le_of_tendsto_of_tendsto' ((hc.tendsto Y).comp hX) (hC.mul_const _) fun k => (h k).smooth L J

theorem Weak.sm_euler {θ : Idx n → ℝ} (hθ : ∀ I, |θ I| ≤ 1) (z : ℂ) (h1 : 1 ≤ C) (hC : ‖1 + z • hamOf θ‖ ≤ C) :
    Sm ‖z‖ C (1 + z • hamOf θ) := by
  refine sm_of_dd (norm_nonneg z) hC fun I => ?_
  --> I : Idx n
  --> ⊢ Sm ‖z‖ (C * (‖z‖ * cc I)) (2⁻¹ • (eps I * (1 + z • hamOf θ - (flp I) (1 + z • hamOf θ))))
  rw [map_add, map_one, map_smul, flp_hamOf, add_sub_add_left_eq_sub, ← smul_sub, sub_sub_cancel, smul_smul,
    mul_smul_comm, ← mul_assoc (eps I), eps_mul_self, one_mul, smul_smul]
  --> ⊢ Sm ‖z‖ (C * (‖z‖ * cc I)) ((2⁻¹ * (z * ↑(2 * θ I * cc I))) • Gam I)
  refine ((sm_Gam I).smul _).mono (norm_nonneg z) ?_
  --> ⊢ ‖2⁻¹ * (z * ↑(2 * θ I * cc I))‖ * 1 ≤ C * (‖z‖ * cc I)
  have hc := cc_nonneg I
  --> hc : 0 ≤ cc I
  refine le_trans (le_of_eq ?_) (mul_le_mul_of_nonneg_right ((hθ I).trans h1) (mul_nonneg (norm_nonneg z) hc))
  --> ⊢ ‖2⁻¹ * (z * ↑(2 * θ I * cc I))‖ * 1 = |θ I| * (‖z‖ * cc I)
  simp only [norm_mul, norm_inv, Complex.norm_real, Real.norm_eq_abs, Complex.norm_ofNat, abs_two, abs_of_nonneg hc]
  --> ⊢ 2⁻¹ * (‖z‖ * (2 * |θ I| * cc I)) * 1 = |θ I| * (‖z‖ * cc I)
  ring

theorem Weak.norm_pow_sub_pow_le (hX : ‖X‖ ≤ 1) (Y : RO n) (k : ℕ) : ‖Y ^ k - X ^ k‖ ≤ (1 + ‖Y - X‖) ^ k - 1 := by
  induction k with
  --> ⊢ ‖Y ^ 0 - X ^ 0‖ ≤ (1 + ‖Y - X‖) ^ 0 - 1
  | zero => simp
  | succ k ih =>
    --> ih : ‖Y ^ k - X ^ k‖ ≤ (1 + ‖Y - X‖) ^ k - 1
    --> ⊢ ‖Y ^ (k + 1) - X ^ (k + 1)‖ ≤ (1 + ‖Y - X‖) ^ (k + 1) - 1
    have hY : ‖Y‖ ≤ 1 + ‖Y - X‖ := (norm_le_norm_add_norm_sub' Y X).trans (by linarith)
    have hk : ‖X ^ k‖ ≤ 1 := (norm_pow_le X k).trans (pow_le_one₀ (norm_nonneg _) hX)
    have e : Y ^ (k + 1) - X ^ (k + 1) = (Y ^ k - X ^ k) * Y + X ^ k * (Y - X) := by
      rw [sub_mul, mul_sub, sub_add_sub_cancel, pow_succ, pow_succ]
    rw [e]
    --> ⊢ ‖(Y ^ k - X ^ k) * Y + X ^ k * (Y - X)‖ ≤ (1 + ‖Y - X‖) ^ (k + 1) - 1
    refine (norm_add_le_of_le (norm_mul_le_of_le ih hY) (norm_mul_le_of_le hk le_rfl)).trans_eq ?_
    --> ⊢ ((1 + ‖Y - X‖) ^ k - 1) * (1 + ‖Y - X‖) + 1 * ‖Y - X‖ = (1 + ‖Y - X‖) ^ (k + 1) - 1
    ring

open Filter in
theorem sm_uni {θ : Idx n → ℝ} (hθ : ∀ I, |θ I| ≤ 1) (t : ℝ) : Sm |t| 1 (uni (hamOf θ) t) := by
  set H := hamOf θ
  --> ⊢ Sm |t| 1 (uni H t)
  set z : ℂ := t * Complex.I with hz
  set U : ℕ → RO n := fun k => expz H (((k + 1 : ℕ) : ℂ)⁻¹ * z) with hU
  set V : ℕ → RO n := fun k => 1 + (((k + 1 : ℕ) : ℂ)⁻¹ * z) • H with hV
  have hne (k : ℕ) : ((k + 1 : ℕ) : ℂ) ≠ 0 := Nat.cast_ne_zero.2 k.succ_ne_zero
  have hU1 (k : ℕ) : ‖U k‖ ≤ 1 := by
    have e : U k = uni H (((k + 1 : ℕ) : ℝ)⁻¹ * t) := by
      rw [uni, Complex.ofReal_mul, Complex.ofReal_inv, Complex.ofReal_natCast, mul_assoc]
    rw [e, CStarRing.norm_of_mem_unitary (uni_mem_unitary (star_hamOf θ) _)]
  have hpow (k : ℕ) : U k ^ (k + 1) = uni H t := by
    have e (w : ℂ) (m : ℕ) : expz H w ^ m = expz H (m * w) := by
      induction m with
      --> ⊢ expz H w ^ 0 = expz H (↑0 * w)
      | zero => simp
      --> ih : expz H w ^ m = expz H (↑m * w)  ⊢ expz H w ^ (m + 1) = expz H (↑(m + 1) * w)
      | succ m ih => rw [pow_succ, ih, ← expz_add, Nat.cast_succ, add_one_mul]
    rw [hU, e, mul_inv_cancel_left₀ (hne k), uni]
  have hδ : Tendsto (fun k : ℕ => (k + 1 : ℕ) * ‖V k - U k‖) atTop (nhds 0) := by
    have h0 : Tendsto (fun k : ℕ => ((k + 1 : ℕ) : ℂ)⁻¹) atTop (nhds 0) :=
      tendsto_inv_atTop_nhds_zero_nat.comp (tendsto_add_atTop_nat 1)
    have hd := (hasDerivAt_expz H (0 * z)).scomp (0 : ℂ) (hasDerivAt_mul_const z)
    --> hd : HasDerivAt (expz H ∘ fun x => x * z) (z • (expz H (0 * z) * H)) 0
    refine ((hasDerivAt_iff_tendsto.1 hd).comp h0).congr fun k => ?_
    --> k : ℕ
    --> ⊢ ((fun x' => ‖x' - 0‖⁻¹ * ‖(expz H ∘ fun x => x * z) x' - (expz H ∘ fun x => x * z) 0 - (x' - 0) • z • (expz H (0 * z) * H)‖) ∘ fun k => (↑(k + 1))⁻¹) k = ↑(k + 1) * ‖V k - U k‖
    simp only [Function.comp_apply, sub_zero, norm_inv, inv_inv, Complex.norm_natCast, zero_mul, expz_zero,
      one_mul, smul_smul, sub_sub]
    --> ⊢ ↑(k + 1) * ‖expz H ((↑(k + 1))⁻¹ * z) - (1 + ((↑(k + 1))⁻¹ * z) • H)‖ = ↑(k + 1) * ‖V k - U k‖
    rw [norm_sub_rev]
  have hC : Tendsto (fun k : ℕ => (1 + ‖V k - U k‖) ^ (k + 1)) atTop (nhds 1) := by
    refine tendsto_of_tendsto_of_tendsto_of_le_of_le tendsto_const_nhds (Real.exp_zero ▸ hδ.rexp)
      (fun k => one_le_pow₀ (le_add_of_nonneg_right (norm_nonneg _))) fun k => ?_
    --> k : ℕ  ⊢ (1 + ‖V k - U k‖) ^ (k + 1) ≤ Real.exp (↑(k + 1) * ‖V k - U k‖)
    dsimp only
    rw [Real.exp_nat_mul, add_comm (1 : ℝ)]
    --> ⊢ (‖V k - U k‖ + 1) ^ (k + 1) ≤ Real.exp ‖V k - U k‖ ^ (k + 1)
    exact pow_le_pow_left₀ (by positivity) (Real.add_one_le_exp _) _
  refine sm_of_tendsto (X := fun k => V k ^ (k + 1)) (fun k => ?_) hC ?_
  --> k : ℕ  ⊢ Sm |t| ((1 + ‖V k - U k‖) ^ (k + 1)) (V k ^ (k + 1))
  · refine (sm_pow (sm_euler hθ _ (le_add_of_nonneg_right (norm_nonneg (V k - U k))) ?_) (k + 1)).mono ?_ le_rfl
    --> ⊢ ‖1 + ((↑(k + 1))⁻¹ * z) • hamOf θ‖ ≤ 1 + ‖V k - U k‖
    · exact (norm_le_norm_add_norm_sub' (V k) (U k)).trans (by linarith [hU1 k])
    --> ⊢ ↑(k + 1) * ‖(↑(k + 1))⁻¹ * z‖ ≤ |t|
    · rw [← Complex.norm_natCast, ← norm_mul, mul_inv_cancel_left₀ (hne k), hz]
      --> ⊢ ‖↑t * Complex.I‖ ≤ |t|
      simp
  --> ⊢ Tendsto (fun k => V k ^ (k + 1)) atTop (nhds (uni H t))
  · rw [tendsto_iff_norm_sub_tendsto_zero]
    --> ⊢ Tendsto (fun e => ‖V e ^ (e + 1) - uni H t‖) atTop (nhds 0)
    refine squeeze_zero (fun _ => norm_nonneg _) (fun k => ?_) (tendsto_sub_nhds_zero_iff.2 hC)
    --> k : ℕ  ⊢ ‖V k ^ (k + 1) - uni H t‖ ≤ (1 + ‖V k - U k‖) ^ (k + 1) - 1
    rw [← hpow k]
    --> ⊢ ‖V k ^ (k + 1) - U k ^ (k + 1)‖ ≤ (1 + ‖V k - U k‖) ^ (k + 1) - 1
    exact norm_pow_sub_pow_le (hU1 k) _ _

theorem Weak.sm_uni_neg {θ : Idx n → ℝ} (hθ : ∀ I, |θ I| ≤ 1) (t : ℝ) : Sm |t| 1 (uni (hamOf θ) (-t)) :=
  abs_neg t ▸ sm_uni hθ (-t)

protected theorem Sm.evol (h : Sm ℓ C X) (t : ℝ) : Sm (ℓ + 2 * |t|) C (evol (Ham n) t X) :=
  (((sm_uni abs_wt_one_le t).mul h).mul (sm_uni_neg abs_wt_one_le t)).mono (by linarith) (by linarith)

theorem sm_gamT (a : Fin n) {t T : ℝ} (ht : |t| ≤ T) : Sm (2 * T) 1 (gamT a t) :=
  ((sm_gam a).evol t).mono (by linarith) le_rfl

theorem sm_MM {t s T : ℝ} (ht : |t| ≤ T) (hs : |s| ≤ T) : Sm (4 * T) 1 (MM n t s) :=
  sm_avg (by linarith [abs_nonneg t]) zero_le_one fun a =>
    ((sm_gamT a ht).mul (sm_gamT a hs)).mono (by linarith) (one_mul 1).le

/-! ### The weak seminorms -/

theorem Weak.norm_pair_le {W : Cfg n → Problem.Operator n →L[ℂ] ℂ} {w : Cfg n → ℝ} (hW : Smooth ℓ w W)
    (X : RO n) : ‖∑ J, W J (ev J X)‖ ≤ (∑ J, w J) * ‖X‖ := by
  rw [Finset.sum_mul]
  --> ⊢ ‖∑ J, (W J) ((ev J) X)‖ ≤ ∑ i, w i * ‖X‖
  exact norm_sum_le_of_le _ fun J _ => (W J).le_of_opNorm_le_of_le (smooth_norm_le hW J) (norm_ev_le J X)

theorem Weak.zero_mem_tests (ℓ : ℝ) (X : RO n) : 0 ∈ tests ℓ X :=
  ⟨fun _ => 0, fun _ => 0, smooth_zero ℓ, by simp, by simp⟩

theorem Weak.le_of_mem_tests (h : C ∈ tests ℓ X) : C ≤ ‖X‖ := by
  obtain ⟨W, w, hW, hw, rfl⟩ := h
  --> W : Cfg n → Problem.Operator n →L[ℂ] ℂ;  w : Cfg n → ℝ;  hW : Smooth ℓ w W;  hw : ∑ J, w J ≤ 1
  --> ⊢ ‖∑ J, (W J) ((ev J) X)‖ ≤ ‖X‖
  exact (norm_pair_le hW X).trans (mul_le_of_le_one_left (norm_nonneg X) hw)

theorem Weak.le_wn_of_mem_tests (h : C ∈ tests ℓ X) : C ≤ wn ℓ X :=
  wn_def ℓ X ▸ le_csSup ⟨‖X‖, fun _ => le_of_mem_tests⟩ h

theorem Weak.wn_le (h : ∀ (W : Cfg n → Problem.Operator n →L[ℂ] ℂ) (w : Cfg n → ℝ), Smooth ℓ w W →
    ∑ J, w J ≤ 1 → ‖∑ J, W J (ev J X)‖ ≤ C) : wn ℓ X ≤ C :=
  wn_def ℓ X ▸ csSup_le ⟨0, zero_mem_tests ℓ X⟩ fun _ ⟨W, w, hW, hw, e⟩ => e ▸ h W w hW hw

theorem Weak.test_le_wn {W : Cfg n → Problem.Operator n →L[ℂ] ℂ} {w : Cfg n → ℝ} (hW : Smooth ℓ w W)
    (hw : ∑ J, w J ≤ 1) (X : RO n) : ‖∑ J, W J (ev J X)‖ ≤ wn ℓ X :=
  le_wn_of_mem_tests ⟨W, w, hW, hw, rfl⟩

theorem le_wn {W : Cfg n → Problem.Operator n →L[ℂ] ℂ} {w : Cfg n → ℝ} (hW : Smooth ℓ w W) (X : RO n) :
    ‖∑ J, W J (ev J X)‖ ≤ (∑ J, w J) * wn ℓ X := by
  rcases (Finset.sum_nonneg (s := Finset.univ) fun J _ => smooth_nonneg hW J).eq_or_lt with h | h
  --> h : 0 = ∑ i, w i
  · simpa only [← h, zero_mul] using norm_pair_le hW X
  --> h : 0 < ∑ i, w i
  · have hc : ‖(((∑ J, w J)⁻¹ : ℝ) : ℂ)‖ = (∑ J, w J)⁻¹ := Complex.norm_of_nonneg (inv_nonneg.2 h.le)
    have h1 := test_le_wn (smooth_smul hW (((∑ J, w J)⁻¹ : ℝ) : ℂ))
      (by rw [← Finset.mul_sum, hc]; exact inv_mul_le_one) X
    --> h1 : ‖∑ J, (↑(∑ J, w J)⁻¹ • W J) ((ev J) X)‖ ≤ wn ℓ X
    simp only [smul_apply, smul_eq_mul] at h1
    --> h1 : ‖∑ x, ↑(∑ J, w J)⁻¹ * (W x) ((ev x) X)‖ ≤ wn ℓ X
    rwa [← Finset.mul_sum, norm_mul, hc, inv_mul_le_iff₀ h] at h1

theorem wn_nonneg (ℓ : ℝ) (X : RO n) : 0 ≤ wn ℓ X := le_wn_of_mem_tests (zero_mem_tests ℓ X)

theorem Weak.test_le_mul_wn {W : Cfg n → Problem.Operator n →L[ℂ] ℂ} {w : Cfg n → ℝ}
    (hW : Smooth ℓ (fun J => C * w J) W) (hw : ∑ J, w J ≤ 1) (hC : 0 ≤ C) (X : RO n) :
    ‖∑ J, W J (ev J X)‖ ≤ C * wn ℓ X := by
  refine (le_wn hW X).trans (mul_le_mul_of_nonneg_right ?_ (wn_nonneg ℓ X))
  --> ⊢ ∑ J, C * w J ≤ C
  rw [← Finset.mul_sum]
  --> ⊢ C * ∑ i, w i ≤ C
  exact mul_le_of_le_one_right hC hw

theorem wn_le_norm (ℓ : ℝ) (X : RO n) : wn ℓ X ≤ ‖X‖ :=
  wn_le fun W w hW hw => le_of_mem_tests ⟨W, w, hW, hw, rfl⟩

@[simp] theorem wn_zero (ℓ : ℝ) : wn ℓ (0 : RO n) = 0 :=
  le_antisymm ((wn_le_norm ℓ 0).trans_eq norm_zero) (wn_nonneg ℓ 0)

theorem wn_add_le (ℓ : ℝ) (X Y : RO n) : wn ℓ (X + Y) ≤ wn ℓ X + wn ℓ Y := wn_le fun W w hW hw => by
  --> ⊢ ‖∑ J, (W J) ((ev J) (X + Y))‖ ≤ wn ℓ X + wn ℓ Y
  simp only [map_add, Finset.sum_add_distrib]
  --> ⊢ ‖∑ x, (W x) ((ev x) X) + ∑ x, (W x) ((ev x) Y)‖ ≤ wn ℓ X + wn ℓ Y
  exact norm_add_le_of_le (test_le_wn hW hw X) (test_le_wn hW hw Y)

theorem Weak.wn_smul_le (ℓ : ℝ) (c : ℂ) (X : RO n) : wn ℓ (c • X) ≤ ‖c‖ * wn ℓ X := wn_le fun W w hW hw => by
  --> ⊢ ‖∑ J, (W J) ((ev J) (c • X))‖ ≤ ‖c‖ * wn ℓ X
  simp only [map_smul, smul_eq_mul]
  --> ⊢ ‖∑ x, c * (W x) ((ev x) X)‖ ≤ ‖c‖ * wn ℓ X
  rw [← Finset.mul_sum]
  --> ⊢ ‖c * ∑ i, (W i) ((ev i) X)‖ ≤ ‖c‖ * wn ℓ X
  exact norm_mul_le_of_le le_rfl (test_le_wn hW hw X)

/-- `wn ℓ` as a bundled seminorm. -/
noncomputable def Weak.seminorm (n : ℕ) (ℓ : ℝ) : Seminorm ℂ (RO n) :=
  Seminorm.ofSMulLE (wn ℓ) (wn_zero ℓ) (wn_add_le ℓ) (wn_smul_le ℓ)

theorem wn_smul (ℓ : ℝ) (c : ℂ) (X : RO n) : wn ℓ (c • X) = ‖c‖ * wn ℓ X := (seminorm n ℓ).smul' c X

@[simp] theorem wn_neg (ℓ : ℝ) (X : RO n) : wn ℓ (-X) = wn ℓ X := (seminorm n ℓ).neg' X

theorem wn_sub_le (ℓ : ℝ) (X Y : RO n) : wn ℓ (X - Y) ≤ wn ℓ X + wn ℓ Y := by
  rw [sub_eq_add_neg, ← wn_neg ℓ Y]
  --> ⊢ wn ℓ (X + -Y) ≤ wn ℓ X + wn ℓ (-Y)
  exact wn_add_le ℓ X (-Y)

theorem wn_sum_le {ι : Type*} (ℓ : ℝ) (s : Finset ι) (X : ι → RO n) :
    wn ℓ (∑ i ∈ s, X i) ≤ ∑ i ∈ s, wn ℓ (X i) :=
  Finset.le_sum_of_subadditive _ (wn_zero ℓ).le (wn_add_le ℓ) s X

theorem Weak.wn_star_le (ℓ : ℝ) (X : RO n) : wn ℓ (star X) ≤ wn ℓ X := wn_le fun W w hW hw => by
  --> ⊢ ‖∑ J, (W J) ((ev J) (star X))‖ ≤ wn ℓ X
  obtain ⟨W', hW', e⟩ := smooth_comp_star hW
  --> W' : Cfg n → Problem.Operator n →L[ℂ] ℂ;  hW' : Smooth ℓ (fun J => 1 * w J) W'
  --> e : ∀ (J : Cfg n) (y : Problem.Operator n), (W' J) y = star ((W J) (star y))
  refine le_trans (le_of_eq ?_) ((test_le_mul_wn hW' hw zero_le_one X).trans_eq (one_mul _))
  --> ⊢ ‖∑ J, (W J) ((ev J) (star X))‖ = ‖∑ J, (W' J) ((ev J) X)‖
  rw [← norm_star, star_sum]
  --> ⊢ ‖∑ x, star ((W x) ((ev x) (star X)))‖ = ‖∑ J, (W' J) ((ev J) X)‖
  exact congrArg _ (Finset.sum_congr rfl fun J _ => by rw [map_star]; /-> J : Cfg n;  x✝ : J ∈ Finset.univ  ⊢ star ((W J) (star ((ev J) X))) = (W' J) ((ev J) X) -/ exact (e J _).symm)

@[simp] theorem wn_star (ℓ : ℝ) (X : RO n) : wn ℓ (star X) = wn ℓ X :=
  le_antisymm (wn_star_le ℓ X) (by simpa only [star_star] using wn_star_le ℓ (star X))

theorem wn_mono (hℓ : 0 ≤ ℓ) (h : ℓ ≤ ℓ') (X : RO n) : wn ℓ X ≤ wn ℓ' X :=
  wn_le fun W w hW hw => test_le_wn (smooth_mono hW hℓ h fun _ => le_rfl) hw X

@[fun_prop] theorem continuous_wn (ℓ : ℝ) : Continuous (wn ℓ : RO n → ℝ) := by
  refine (LipschitzWith.of_le_add fun X Y => ?_).continuous
  --> X Y : RO n  ⊢ wn ℓ X ≤ wn ℓ Y + dist X Y
  have h := wn_add_le ℓ Y (X - Y)
  --> h : wn ℓ (Y + (X - Y)) ≤ wn ℓ Y + wn ℓ (X - Y)
  rw [add_sub_cancel] at h
  --> h : wn ℓ X ≤ wn ℓ Y + wn ℓ (X - Y)
  rw [dist_eq_norm]
  --> ⊢ wn ℓ X ≤ wn ℓ Y + ‖X - Y‖
  linarith [wn_le_norm ℓ (X - Y)]

theorem wn_integral_le {f : ℝ → RO n} {g : ℝ → ℝ} {a b : ℝ} (hf : Continuous f) (hg : Continuous g)
    (hab : a ≤ b) (h : ∀ s ∈ Set.Icc a b, wn ℓ (f s) ≤ g s) : wn ℓ (∫ s in a..b, f s) ≤ ∫ s in a..b, g s := by
  refine wn_le fun W w hW hw => ?_
  --> W : Cfg n → Problem.Operator n →L[ℂ] ℂ;  w : Cfg n → ℝ;  hW : Smooth ℓ w W;  hw : ∑ J, w J ≤ 1
  --> ⊢ ‖∑ J, (W J) ((ev J) (∫ (s : ℝ) in a..b, f s))‖ ≤ ∫ (s : ℝ) in a..b, g s
  obtain ⟨P, hP⟩ : ∃ P : RO n →L[ℂ] ℂ, ∀ X, P X = ∑ J, W J (ev J X) :=
    ⟨∑ J, (W J).comp ⟨(ev J).toLinearMap, continuous_ev J⟩, fun X => sum_apply _ _ _⟩
  rw [← hP, ← P.intervalIntegral_comp_comm (hf.intervalIntegrable a b)]
  --> ⊢ ‖∫ (x : ℝ) in a..b, P (f x)‖ ≤ ∫ (s : ℝ) in a..b, g s
  refine intervalIntegral.norm_integral_le_of_norm_le hab (.of_forall fun s hs => ?_) (hg.intervalIntegrable a b)
  --> s : ℝ;  hs : s ∈ Set.Ioc a b  ⊢ ‖P (f s)‖ ≤ g s
  rw [hP]
  --> ⊢ ‖∑ J, (W J) ((ev J) (f s))‖ ≤ g s
  exact (test_le_wn hW hw _).trans (h s (Set.Ioc_subset_Icc_self hs))

theorem wn_integral_le_const {f : ℝ → RO n} {a b : ℝ} (hf : Continuous f)
    (h : ∀ s ∈ Set.uIcc a b, wn ℓ (f s) ≤ C) : wn ℓ (∫ s in a..b, f s) ≤ C * |b - a| := by
  wlog hab : a ≤ b generalizing a b
  --> this : ∀ {a b : ℝ}, (∀ s ∈ Set.uIcc a b, wn ℓ (f s) ≤ C) → a ≤ b → wn ℓ (∫ (s : ℝ) in a..b, f s) ≤ C * |b - a|
  --> hab : ¬a ≤ b
  · rw [intervalIntegral.integral_symm, wn_neg, abs_sub_comm]
    --> ⊢ wn ℓ (∫ (x : ℝ) in b..a, f x) ≤ C * |a - b|
    exact this (Set.uIcc_comm a b ▸ h) (le_of_not_ge hab)
  --> hab : a ≤ b
  refine (wn_integral_le hf continuous_const hab fun s hs => h s (Set.Icc_subset_uIcc hs)).trans_eq ?_
  --> ⊢ ∫ (s : ℝ) in a..b, C = C * |b - a|
  rw [intervalIntegral.integral_const, smul_eq_mul, abs_of_nonneg (sub_nonneg.2 hab), mul_comm]

theorem Sm.wn_mul_left (h : Sm ℓ' C A) (hℓ : 0 ≤ ℓ) (X : RO n) : wn ℓ (A * X) ≤ C * wn (ℓ + ℓ') X := by
  refine wn_le fun W w hW hw => ?_
  --> W : Cfg n → Problem.Operator n →L[ℂ] ℂ;  w : Cfg n → ℝ;  hW : Smooth ℓ w W;  hw : ∑ J, w J ≤ 1
  --> ⊢ ‖∑ J, (W J) ((ev J) (A * X))‖ ≤ C * wn (ℓ + ℓ') X
  obtain ⟨W', hW', e⟩ := smooth_comp_left h.smooth hW
  --> W' : Cfg n → Problem.Operator n →L[ℂ] ℂ;  hW' : Smooth (ℓ + ℓ') (fun J => C * w J) W'
  --> e : ∀ (J : Cfg n) (y : Problem.Operator n), (W' J) y = (W J) ((ev J) A * y)
  refine le_trans (le_of_eq ?_) (test_le_mul_wn hW' hw h.const_nonneg X)
  --> ⊢ ‖∑ J, (W J) ((ev J) (A * X))‖ = ‖∑ J, (W' J) ((ev J) X)‖
  exact congrArg _ (Finset.sum_congr rfl fun J _ => by rw [map_mul]; /-> J : Cfg n;  x✝ : J ∈ Finset.univ  ⊢ (W J) ((ev J) A * (ev J) X) = (W' J) ((ev J) X) -/ exact (e J _).symm)

theorem Sm.wn_mul_right (h : Sm ℓ' C A) (hℓ : 0 ≤ ℓ) (X : RO n) : wn ℓ (X * A) ≤ C * wn (ℓ + ℓ') X := by
  refine wn_le fun W w hW hw => ?_
  --> W : Cfg n → Problem.Operator n →L[ℂ] ℂ;  w : Cfg n → ℝ;  hW : Smooth ℓ w W;  hw : ∑ J, w J ≤ 1
  --> ⊢ ‖∑ J, (W J) ((ev J) (X * A))‖ ≤ C * wn (ℓ + ℓ') X
  obtain ⟨W', hW', e⟩ := smooth_comp_right h.smooth hW
  --> W' : Cfg n → Problem.Operator n →L[ℂ] ℂ;  hW' : Smooth (ℓ + ℓ') (fun J => C * w J) W'
  --> e : ∀ (J : Cfg n) (y : Problem.Operator n), (W' J) y = (W J) (y * (ev J) A)
  refine le_trans (le_of_eq ?_) (test_le_mul_wn hW' hw h.const_nonneg X)
  --> ⊢ ‖∑ J, (W J) ((ev J) (X * A))‖ = ‖∑ J, (W' J) ((ev J) X)‖
  exact congrArg _ (Finset.sum_congr rfl fun J _ => by rw [map_mul]; /-> J : Cfg n;  x✝ : J ∈ Finset.univ  ⊢ (W J) ((ev J) X * (ev J) A) = (W' J) ((ev J) X) -/ exact (e J _).symm)

theorem wn_evol_hamOf {θ : Idx n → ℝ} (hθ : ∀ I, |θ I| ≤ 1) (hℓ : 0 ≤ ℓ) (t : ℝ) (X : RO n) :
    wn ℓ (evol (hamOf θ) t X) ≤ wn (ℓ + 2 * |t|) X := by
  have h1 := (sm_uni_neg hθ t).wn_mul_right hℓ (uni (hamOf θ) t * X)
  --> h1 : wn ℓ (uni (hamOf θ) t * X * uni (hamOf θ) (-t)) ≤ 1 * wn (ℓ + |t|) (uni (hamOf θ) t * X)
  have h2 := (sm_uni hθ t).wn_mul_left (add_nonneg hℓ (abs_nonneg t)) X
  --> h2 : wn (ℓ + |t|) (uni (hamOf θ) t * X) ≤ 1 * wn (ℓ + |t| + |t|) X
  rw [one_mul] at h1 h2
  --> h1 : wn ℓ (uni (hamOf θ) t * X * uni (hamOf θ) (-t)) ≤ wn (ℓ + |t|) (uni (hamOf θ) t * X)
  --> h2 : wn (ℓ + |t|) (uni (hamOf θ) t * X) ≤ wn (ℓ + |t| + |t|) X
  rw [two_mul, ← add_assoc]
  --> ⊢ wn ℓ (evol (hamOf θ) t X) ≤ wn (ℓ + |t| + |t|) X
  exact h1.trans h2

theorem wn_evol (hℓ : 0 ≤ ℓ) {t T : ℝ} (ht : |t| ≤ T) (X : RO n) :
    wn ℓ (evol (Ham n) t X) ≤ wn (ℓ + 2 * T) X :=
  (wn_evol_hamOf abs_wt_one_le hℓ t X).trans (wn_mono (by positivity) (by linarith) X)

/-- Integration by parts: `eps I * X` is `eps I * (X - flp I X) / 2` up to a small error. -/
theorem wn_ibp (hℓ : 0 ≤ ℓ) (I : Idx n) (X : RO n) :
    wn ℓ (eps I * (X + flp I X)) ≤ 2 * (ℓ * cc I) * wn ℓ X := by
  refine wn_le fun W w hW hw => ?_
  --> W : Cfg n → Problem.Operator n →L[ℂ] ℂ;  w : Cfg n → ℝ;  hW : Smooth ℓ w W;  hw : ∑ J, w J ≤ 1
  --> ⊢ ‖∑ J, (W J) ((ev J) (eps I * (X + (flp I) X)))‖ ≤ 2 * (ℓ * cc I) * wn ℓ X
  have e (J : Cfg n) : ev J (eps I * (X + flp I X)) = Problem.sign (J I) • (ev J X + ev (flipCfg I J) X) := by
    rw [map_mul, map_add, ev_eps, ev_flp, smul_one_mul]
  simp only [e]
  --> ⊢ ‖∑ x, (W x) (Problem.sign (x I) • ((ev x) X + (ev (flipCfg I x)) X))‖ ≤ 2 * (ℓ * cc I) * wn ℓ X
  refine (congrArg norm (sum_ibp I W fun J => ev J X)).trans_le ?_
  --> ⊢ ‖2 * ∑ J, (dd I W J) ((ev J) X)‖ ≤ 2 * (ℓ * cc I) * wn ℓ X
  rw [mul_assoc]
  --> ⊢ ‖2 * ∑ J, (dd I W J) ((ev J) X)‖ ≤ 2 * (ℓ * cc I * wn ℓ X)
  exact norm_mul_le_of_le Complex.norm_two.le (test_le_mul_wn (smooth_dd hW I) hw (mul_nonneg hℓ (cc_nonneg I)) X)

theorem wn_eps_mul (hℓ : 0 ≤ ℓ) {I : Idx n} (h : flp I X = X) : wn ℓ (eps I * X) ≤ ℓ * cc I * wn ℓ X := by
  have h1 := wn_ibp hℓ I X
  --> h1 : wn ℓ (eps I * (X + (flp I) X)) ≤ 2 * (ℓ * cc I) * wn ℓ X
  rw [h, ← two_smul ℂ X, mul_smul_comm, wn_smul, Complex.norm_two] at h1
  --> h1 : 2 * wn ℓ (eps I * X) ≤ 2 * (ℓ * cc I) * wn ℓ X
  linarith

end SYK

end

section -- S.Asymp


/-! Tame families form a ⋆-algebra, and negligible families a bimodule over it. -/

set_option autoImplicit false

namespace SYK

variable {ι κ : Type} {N : ι → ℕ} {A X Y : ∀ i, RO (N i)} {T : ℝ} {t s : ι → ℝ}

theorem Asymp.tame_of_sm {ℓ C : ℝ} (h : ∀ i, Sm ℓ C (X i)) : Tame X :=
  ⟨|ℓ|, |C|, abs_nonneg ℓ, abs_nonneg C, fun i => (h i).mono (le_abs_self ℓ) (le_abs_self C)⟩

protected theorem Tame.comp (h : Tame X) (f : κ → ι) : Tame fun k => X (f k) := by
  obtain ⟨_, _, -, -, h⟩ := h
  --> w✝¹ w✝ : ℝ;  h : ∀ (i : ι), Sm w✝¹ w✝ (X i)
  exact Asymp.tame_of_sm fun k => h (f k)

protected theorem Tame.congr (h : Tame X) (e : ∀ i, X i = Y i) : Tame Y := funext e ▸ h

theorem tame_one : Tame fun i => (1 : RO (N i)) := Asymp.tame_of_sm fun _ => sm_one

theorem tame_gam (a : ∀ i, Fin (N i)) : Tame fun i => gam (a i) := Asymp.tame_of_sm fun i => sm_gam (a i)

theorem tame_Gam (I : ∀ i, Idx (N i)) : Tame fun i => Gam (I i) := Asymp.tame_of_sm fun i => sm_Gam (I i)

theorem tame_gamT (a : ∀ i, Fin (N i)) (ht : ∀ i, |t i| ≤ T) : Tame fun i => gamT (a i) (t i) :=
  Asymp.tame_of_sm fun i => sm_gamT (a i) (ht i)

theorem tame_MM (ht : ∀ i, |t i| ≤ T) (hs : ∀ i, |s i| ≤ T) : Tame fun i => MM (N i) (t i) (s i) :=
  Asymp.tame_of_sm fun i => sm_MM (ht i) (hs i)

protected theorem Tame.add (hX : Tame X) (hY : Tame Y) : Tame fun i => X i + Y i := by
  obtain ⟨ℓ, _, -, -, hX⟩ := hX
  --> ℓ w✝ : ℝ;  hX : ∀ (i : ι), Sm ℓ w✝ (X i)
  obtain ⟨ℓ', _, -, -, hY⟩ := hY
  --> hX : ∀ (i : ι), Sm ℓ w✝¹ (X i);  ℓ' : ℝ;  hY : ∀ (i : ι), Sm ℓ' w✝ (Y i)
  exact Asymp.tame_of_sm fun i => ((hX i).mono (le_max_left ℓ ℓ') le_rfl).add ((hY i).mono (le_max_right ℓ ℓ') le_rfl)

protected theorem Tame.neg (hX : Tame X) : Tame fun i => -X i := by
  obtain ⟨_, _, -, -, hX⟩ := hX
  --> w✝¹ w✝ : ℝ;  hX : ∀ (i : ι), Sm w✝¹ w✝ (X i)
  exact Asymp.tame_of_sm fun i => (hX i).neg

protected theorem Tame.sub (hX : Tame X) (hY : Tame Y) : Tame fun i => X i - Y i :=
  (hX.add hY.neg).congr fun _ => (sub_eq_add_neg _ _).symm

protected theorem Tame.smul (hX : Tame X) {c : ι → ℂ} {C : ℝ} (hc : ∀ i, ‖c i‖ ≤ C) :
    Tame fun i => c i • X i := by
  obtain ⟨_, _, -, h0, hX⟩ := hX
  --> h0 : 0 ≤ w✝;  hX : ∀ (i : ι), Sm w✝¹ w✝ (X i)
  exact Asymp.tame_of_sm fun i => ((hX i).smul (c i)).mono le_rfl (mul_le_mul_of_nonneg_right (hc i) h0)

protected theorem Tame.const_smul (hX : Tame X) (c : ℂ) : Tame fun i => c • X i :=
  hX.smul fun _ => le_rfl

protected theorem Tame.mul (hX : Tame X) (hY : Tame Y) : Tame fun i => X i * Y i := by
  obtain ⟨_, _, -, -, hX⟩ := hX
  --> w✝¹ w✝ : ℝ;  hX : ∀ (i : ι), Sm w✝¹ w✝ (X i)
  obtain ⟨_, _, -, -, hY⟩ := hY
  --> hX : ∀ (i : ι), Sm w✝³ w✝² (X i);  hY : ∀ (i : ι), Sm w✝¹ w✝ (Y i)
  exact Asymp.tame_of_sm fun i => (hX i).mul (hY i)

protected theorem Tame.pow (hX : Tame X) (k : ℕ) : Tame fun i => X i ^ k := by
  obtain ⟨_, _, -, -, hX⟩ := hX
  --> w✝¹ w✝ : ℝ;  hX : ∀ (i : ι), Sm w✝¹ w✝ (X i)
  exact Asymp.tame_of_sm fun i => Weak.sm_pow (hX i) k

protected theorem Tame.star (hX : Tame X) : Tame fun i => star (X i) := by
  obtain ⟨_, _, -, -, hX⟩ := hX
  --> w✝¹ w✝ : ℝ;  hX : ∀ (i : ι), Sm w✝¹ w✝ (X i)
  exact Asymp.tame_of_sm fun i => (hX i).star

protected theorem Tame.herm (hX : Tame X) : Tame fun i => herm (X i) := (hX.add hX.star).const_smul _

protected theorem Tame.evol (hX : Tame X) (ht : ∀ i, |t i| ≤ T) :
    Tame fun i => evol (Ham (N i)) (t i) (X i) := by
  obtain ⟨ℓ, _, -, -, hX⟩ := hX
  --> ℓ : ℝ;  hX : ∀ (i : ι), Sm ℓ w✝ (X i)
  exact Asymp.tame_of_sm (ℓ := ℓ + 2 * T) fun i => ((hX i).evol (t i)).mono (by linarith [ht i]) le_rfl

theorem negl_iff : Negl X ↔ ∀ ℓ ε : ℝ, 0 ≤ ℓ → 0 < ε → ∃ n₀, ∀ i, n₀ ≤ N i → wn ℓ (X i) ≤ ε := by
  simp only [Negl, (Filter.atTop_basis.comap N).tendsto_iff Metric.nhds_basis_closedBall, true_and,
    mem_closedBall_zero_iff, Real.norm_of_nonneg (wn_nonneg _ _)]
  --> ⊢ (∀ (ℓ : ℝ), 0 ≤ ℓ → ∀ (ib : ℝ), 0 < ib → ∃ ia, ∀ x ∈ N ⁻¹' Set.Ici ia, wn ℓ (X x) ≤ ib) ↔ …
  exact forall_congr' fun _ => forall_comm

theorem Asymp.negl_of_le_div {g : ℕ → ℝ} (hg : Filter.Tendsto g Filter.atTop Filter.atTop)
    (h : ∀ ℓ : ℝ, 0 ≤ ℓ → ∃ C : ℝ, ∀ i, N i ≠ 0 → wn ℓ (X i) ≤ C / g (N i)) : Negl X := fun ℓ hℓ => by
  --> ⊢ Filter.Tendsto (fun i => wn ℓ (X i)) (Filter.comap N Filter.atTop) (nhds 0)
  obtain ⟨C, hC⟩ := h ℓ hℓ
  --> C : ℝ;  hC : ∀ (i : ι), N i ≠ 0 → wn ℓ (X i) ≤ C / g (N i)
  exact squeeze_zero' (.of_forall fun _ => wn_nonneg _ _) (((Filter.eventually_ne_atTop 0).comap N).mono hC)
    (tendsto_const_nhds.div_atTop (hg.comp Filter.tendsto_comap))

theorem negl_of_le_div (h : ∀ ℓ : ℝ, 0 ≤ ℓ → ∃ C : ℝ, ∀ i, N i ≠ 0 → wn ℓ (X i) ≤ C / N i) : Negl X :=
  Asymp.negl_of_le_div tendsto_natCast_atTop_atTop h

theorem negl_of_le_div_sqrt (h : ∀ ℓ : ℝ, 0 ≤ ℓ → ∃ C : ℝ, ∀ i, N i ≠ 0 → wn ℓ (X i) ≤ C / Real.sqrt (N i)) :
    Negl X := Asymp.negl_of_le_div (Real.tendsto_sqrt_atTop.comp tendsto_natCast_atTop_atTop) h

theorem Asymp.negl_of_le (hX : Negl X) {ℓ' C : ℝ} (h0 : 0 ≤ ℓ')
    (h : ∀ ℓ, 0 ≤ ℓ → ∀ i, wn ℓ (Y i) ≤ C * wn (ℓ + ℓ') (X i)) : Negl Y := fun ℓ hℓ =>
  squeeze_zero (fun _ => wn_nonneg _ _) (h ℓ hℓ) (mul_zero C ▸ (hX _ (add_nonneg hℓ h0)).const_mul C)

protected theorem Negl.comp (h : Negl X) (f : κ → ι) : Negl fun k => X (f k) :=
  negl_iff.2 fun ℓ ε hℓ hε => (negl_iff.1 h ℓ ε hℓ hε).imp fun _ h k => h (f k)

protected theorem Negl.congr (h : Negl X) (e : ∀ i, X i = Y i) : Negl Y := funext e ▸ h

theorem negl_zero : Negl fun i => (0 : RO (N i)) := fun ℓ _ => tendsto_const_nhds.congr fun _ => (wn_zero ℓ).symm

protected theorem Negl.add (hX : Negl X) (hY : Negl Y) : Negl fun i => X i + Y i := fun ℓ hℓ =>
  squeeze_zero (fun _ => wn_nonneg _ _) (fun _ => wn_add_le _ _ _) (add_zero (0 : ℝ) ▸ (hX ℓ hℓ).add (hY ℓ hℓ))

protected theorem Negl.neg (hX : Negl X) : Negl fun i => -X i := fun ℓ hℓ =>
  (hX ℓ hℓ).congr fun i => (wn_neg ℓ (X i)).symm

protected theorem Negl.sub (hX : Negl X) (hY : Negl Y) : Negl fun i => X i - Y i :=
  (hX.add hY.neg).congr fun _ => (sub_eq_add_neg _ _).symm

protected theorem Negl.smul (hX : Negl X) {c : ι → ℂ} {C : ℝ} (hc : ∀ i, ‖c i‖ ≤ C) :
    Negl fun i => c i • X i := Asymp.negl_of_le (C := C) hX le_rfl fun ℓ _ i => by
  --> ⊢ wn ℓ (c i • X i) ≤ C * wn (ℓ + 0) (X i)
  rw [wn_smul, add_zero]
  --> ⊢ ‖c i‖ * wn ℓ (X i) ≤ C * wn ℓ (X i)
  exact mul_le_mul_of_nonneg_right (hc i) (wn_nonneg _ _)

protected theorem Negl.const_smul (hX : Negl X) (c : ℂ) : Negl fun i => c • X i :=
  hX.smul fun _ => le_rfl

protected theorem Negl.star (hX : Negl X) : Negl fun i => star (X i) := fun ℓ hℓ =>
  (hX ℓ hℓ).congr fun i => (wn_star ℓ (X i)).symm

protected theorem Negl.herm (hX : Negl X) : Negl fun i => herm (X i) := (hX.add hX.star).const_smul _

protected theorem Negl.mul_left (hX : Negl X) (hA : Tame A) : Negl fun i => A i * X i := by
  obtain ⟨_, _, h0, -, hA⟩ := hA
  --> w✝¹ w✝ : ℝ;  h0 : 0 ≤ w✝¹;  hA : ∀ (i : ι), Sm w✝¹ w✝ (A i)
  exact Asymp.negl_of_le hX h0 fun _ hℓ i => (hA i).wn_mul_left hℓ (X i)

protected theorem Negl.mul_right (hX : Negl X) (hA : Tame A) : Negl fun i => X i * A i := by
  obtain ⟨_, _, h0, -, hA⟩ := hA
  --> w✝¹ w✝ : ℝ;  h0 : 0 ≤ w✝¹;  hA : ∀ (i : ι), Sm w✝¹ w✝ (A i)
  exact Asymp.negl_of_le hX h0 fun _ hℓ i => (hA i).wn_mul_right hℓ (X i)

protected theorem Negl.evol (hX : Negl X) (ht : ∀ i, |t i| ≤ T) :
    Negl fun i => evol (Ham (N i)) (t i) (X i) :=
  Asymp.negl_of_le hX (mul_nonneg zero_le_two (abs_nonneg T)) fun _ hℓ i =>
    (wn_evol hℓ ((ht i).trans (le_abs_self T)) (X i)).trans_eq (one_mul _).symm

/-- Sums with bounded total weight. -/
theorem negl_sum {α : ι → Type} {S : ∀ i, Finset (α i)} {c : ∀ i, α i → ℂ} {F : ∀ i, α i → RO (N i)} {C : ℝ}
    (hc : ∀ i, ∑ k ∈ S i, ‖c i k‖ ≤ C) (h : Negl fun p : Σ i, {k // k ∈ S i} => F p.1 p.2.1) :
    Negl fun i => ∑ k ∈ S i, c i k • F i k := by
  refine negl_iff.2 fun ℓ ε hℓ hε => ?_
  --> ℓ ε : ℝ;  hℓ : 0 ≤ ℓ;  hε : 0 < ε  ⊢ ∃ n₀, ∀ (i : ι), n₀ ≤ N i → wn ℓ (∑ k ∈ S i, c i k • F i k) ≤ ε
  obtain ⟨δ, hδ, hδε⟩ := exists_pos_mul_lt hε C
  --> δ : ℝ;  hδ : 0 < δ;  hδε : C * δ < ε
  refine (negl_iff.1 h ℓ δ hℓ hδ).imp fun n₀ h i hi => (wn_sum_le _ _ _).trans ?_
  --> n₀ : ℕ;  h : ∀ (i : (i : ι) × ↥(S i)), n₀ ≤ N i.fst → wn ℓ (F i.fst ↑i.snd) ≤ δ;  i : ι
  --> hi : n₀ ≤ N i  ⊢ ∑ i_1 ∈ S i, wn ℓ (c i i_1 • F i i_1) ≤ ε
  refine le_trans ?_ ((mul_le_mul_of_nonneg_right (hc i) hδ.le).trans hδε.le)
  --> ⊢ ∑ i_1 ∈ S i, wn ℓ (c i i_1 • F i i_1) ≤ (∑ k ∈ S i, ‖c i k‖) * δ
  rw [Finset.sum_mul]
  --> ⊢ ∑ i_1 ∈ S i, wn ℓ (c i i_1 • F i i_1) ≤ ∑ i_1 ∈ S i, ‖c i i_1‖ * δ
  refine Finset.sum_le_sum fun k hk => ?_
  --> k : α i;  hk : k ∈ S i  ⊢ wn ℓ (c i k • F i k) ≤ ‖c i k‖ * δ
  rw [wn_smul]
  --> ⊢ ‖c i k‖ * wn ℓ (F i k) ≤ ‖c i k‖ * δ
  exact mul_le_mul_of_nonneg_left (h ⟨i, k, hk⟩ hi) (norm_nonneg _)

theorem negl_avg {F : ∀ i, Fin (N i) → RO (N i)} (h : Negl fun p : Σ i, Fin (N i) => F p.1 p.2) :
    Negl fun i => avg (F i) := by
  refine (negl_sum (S := fun _ => Finset.univ) (c := fun i _ => (N i : ℂ)⁻¹) (F := F) (C := 1) (fun i => ?_)
    (h.comp fun p : Σ i, {k : Fin (N i) // k ∈ Finset.univ} => ⟨p.1, p.2.1⟩)).congr fun i => Finset.smul_sum.symm
  --> i : ι  ⊢ ∑ k, ‖(↑(N i))⁻¹‖ ≤ 1
  rw [Finset.sum_const, Finset.card_fin, nsmul_eq_mul, norm_inv, Complex.norm_natCast]
  --> ⊢ ↑(N i) * (↑(N i))⁻¹ ≤ 1
  exact mul_inv_le_one

theorem negl_integral {F : ∀ i, ℝ → RO (N i)} (ht : ∀ i, |t i| ≤ T) (hF : ∀ i, Continuous (F i))
    (h : Negl fun p : ι × {r : ℝ // |r| ≤ T} => F p.1 p.2.1) : Negl fun i => ∫ r in (0 : ℝ)..t i, F i r := by
  refine negl_iff.2 fun ℓ ε hℓ hε => ?_
  --> ℓ ε : ℝ;  hℓ : 0 ≤ ℓ;  hε : 0 < ε
  --> ⊢ ∃ n₀, ∀ (i : ι), n₀ ≤ N i → wn ℓ (∫ (r : ℝ) in 0..t i, F i r) ≤ ε
  obtain ⟨δ, hδ, hδε⟩ := exists_pos_mul_lt hε T
  --> δ : ℝ;  hδ : 0 < δ;  hδε : T * δ < ε
  refine (negl_iff.1 h ℓ δ hℓ hδ).imp fun n₀ h i hi => ?_
  --> n₀ : ℕ;  h : ∀ (i : ι × { r // |r| ≤ T }), n₀ ≤ N i.1 → wn ℓ (F i.1 ↑i.2) ≤ δ;  i : ι;  hi : n₀ ≤ N i
  refine (wn_integral_le_const (C := δ) (hF i) fun r hr => h (i, ⟨r, le_trans ?_ (ht i)⟩) hi).trans ?_
  --> r : ℝ;  hr : r ∈ Set.uIcc 0 (t i)  ⊢ |r| ≤ |t i|
  · simpa only [sub_zero] using Set.abs_sub_left_of_mem_uIcc hr
  --> ⊢ δ * |t i - 0| ≤ ε
  · rw [sub_zero, mul_comm]
    --> ⊢ |t i| * δ ≤ ε
    exact (mul_le_mul_of_nonneg_right (ht i) hδ.le).trans hδε.le

end SYK

end

section -- S.LR


/-! A Lieb–Robinson bound in the weak seminorms, and bounds on the force `zeta`. -/

set_option autoImplicit false

namespace SYK

namespace LR

variable {n : ℕ} {ℓ Λ C D M T t s : ℝ} {A B X Y : RO n} {θ : Idx n → ℝ} {a b : Fin n} {I K : Idx n}

theorem wn_const_mul (h : Sm 0 1 A) (hℓ : 0 ≤ ℓ) (X : RO n) : wn ℓ (A * X) ≤ wn ℓ X := by
  simpa only [one_mul, add_zero] using h.wn_mul_left hℓ X

theorem wn_mul_const (h : Sm 0 1 A) (hℓ : 0 ≤ ℓ) (X : RO n) : wn ℓ (X * A) ≤ wn ℓ X := by
  simpa only [one_mul, add_zero] using h.wn_mul_right hℓ X

theorem wn_gamT_mul (hℓ : 0 ≤ ℓ) (ht : |t| ≤ T) (a : Fin n) (X : RO n) :
    wn ℓ (gamT a t * X) ≤ wn (ℓ + 2 * T) X := ((sm_gamT a ht).wn_mul_left hℓ X).trans_eq (one_mul _)

theorem wn_mul_gamT (hℓ : 0 ≤ ℓ) (ht : |t| ≤ T) (a : Fin n) (X : RO n) :
    wn ℓ (X * gamT a t) ≤ wn (ℓ + 2 * T) X := ((sm_gamT a ht).wn_mul_right hℓ X).trans_eq (one_mul _)

theorem wn_mul_le_one (hX : ‖X‖ ≤ 1) (hY : ‖Y‖ ≤ 1) : wn ℓ (X * Y) ≤ 1 :=
  (wn_le_norm _ _).trans ((norm_mul_le_of_le hX hY).trans_eq (one_mul 1))

theorem wn_acomm_le_two (hX : ‖X‖ ≤ 1) (hY : ‖Y‖ ≤ 1) : wn ℓ (acomm X Y) ≤ 2 :=
  (wn_add_le _ _ _).trans ((add_le_add (wn_mul_le_one hX hY) (wn_mul_le_one hY hX)).trans_eq one_add_one_eq_two)

theorem wn_comm_le_two (hX : ‖X‖ ≤ 1) (hY : ‖Y‖ ≤ 1) : wn ℓ (comm X Y) ≤ 2 :=
  (wn_sub_le _ _ _).trans ((add_le_add (wn_mul_le_one hX hY) (wn_mul_le_one hY hX)).trans_eq one_add_one_eq_two)

theorem wn_acomm_gam (hℓ : 0 ≤ ℓ) (h : acomm (gam a) Y = 0) (X : RO n) :
    wn ℓ (acomm (gam a) X) ≤ 2 * wn ℓ (X - Y) := by
  have e : acomm (gam a) X - acomm (gam a) Y = gam a * (X - Y) + (X - Y) * gam a := by
    rw [acomm, acomm, mul_sub, sub_mul, add_sub_add_comm]
  rw [h, sub_zero] at e
  --> e : acomm (gam a) X = gam a * (X - Y) + (X - Y) * gam a
  rw [e, two_mul]
  --> ⊢ wn ℓ (gam a * (X - Y) + (X - Y) * gam a) ≤ wn ℓ (X - Y) + wn ℓ (X - Y)
  exact (wn_add_le _ _ _).trans (add_le_add (wn_const_mul (sm_gam a) hℓ _) (wn_mul_const (sm_gam a) hℓ _))

theorem sm_prod (L : List (Fin n)) : Sm 0 1 (L.map gam).prod := by
  induction L with
  --> ⊢ Sm 0 1 (List.map gam []).prod
  | nil => exact sm_one
  --> a : Fin n;  ih : Sm 0 1 (List.map gam L).prod  ⊢ Sm 0 1 (List.map gam (a :: L)).prod
  | cons a L ih => exact ((sm_gam a).mul ih).mono (add_zero 0).le (mul_one 1).le

/-- The graded Leibniz rule. -/
theorem wn_comm_prod (hℓ : 0 ≤ ℓ) (B : RO n) (L : List (Fin n)) :
    wn ℓ ((L.map gam).prod * B - (-1 : ℂ) ^ L.length • (B * (L.map gam).prod)) ≤
      (L.map fun e => wn ℓ (acomm (gam e) B)).sum := by
  induction L with
  --> ⊢ wn ℓ ((List.map gam []).prod * B - (-1) ^ [].length • (B * (List.map gam []).prod)) ≤ (List.map (fun e => wn ℓ (acomm (gam e) B)) []).sum
  | nil => simp
  | cons a L ih =>
    --> a : Fin n
    --> ih : wn ℓ ((List.map gam L).prod * B - (-1) ^ L.length • (B * (List.map gam L).prod)) ≤ (List.map (fun e => wn ℓ (acomm (gam e) B)) L).sum
    --> ⊢ wn ℓ ((List.map gam (a :: L)).prod * B - (-1) ^ (a :: L).length • (B * (List.map gam (a :: L)).prod)) ≤ (List.map (fun e => wn ℓ (acomm (gam e) B)) (a :: L)).sum
    have e (P : RO n) (c : ℂ) : gam a * P * B - (c * -1) • (B * (gam a * P)) =
        c • (acomm (gam a) B * P) + gam a * (P * B - c • (B * P)) := by
      simp only [acomm, mul_neg, mul_one, neg_smul, add_mul, mul_sub, smul_add, mul_assoc, mul_smul_comm]
      --> ⊢ gam a * (P * B) - -(c • (B * (gam a * P))) = c • (gam a * (B * P)) + c • (B * (gam a * P)) + (gam a * (P * B) - c • (gam a * (B * P)))
      abel
    simp only [List.map_cons, List.prod_cons, List.sum_cons, List.length_cons, pow_succ, e]
    --> ⊢ wn ℓ ((-1) ^ L.length • (acomm (gam a) B * (List.map gam L).prod) + gam a * ((List.map gam L).prod * B - (-1) ^ L.length • (B * (List.map gam L).prod))) ≤ wn ℓ (acomm (gam a) B) + (List.map (fun e => wn ℓ (acomm (gam e) B)) L).sum
    refine (wn_add_le _ _ _).trans (add_le_add ?_ ((wn_const_mul (sm_gam a) hℓ _).trans ih))
    --> ⊢ wn ℓ ((-1) ^ L.length • (acomm (gam a) B * (List.map gam L).prod)) ≤ wn ℓ (acomm (gam a) B)
    rw [wn_smul, norm_pow, norm_neg, norm_one, one_pow, one_mul]
    --> ⊢ wn ℓ (acomm (gam a) B * (List.map gam L).prod) ≤ wn ℓ (acomm (gam a) B)
    exact wn_mul_const (sm_prod L) hℓ _

theorem wn_comm_Gam (hℓ : 0 ≤ ℓ) (hD : 0 ≤ D) (hB : ‖B‖ ≤ 1) (h : ∀ e, e ≠ b → wn ℓ (acomm (gam e) B) ≤ D)
    (I : Idx n) : wn ℓ (comm (Gam I) B) ≤ 4 * D + if b ∈ I then 2 else 0 := by
  have key (c : ℂ) (hc : ‖c‖ = 1) (h2 : Even I.card) (h4 : I.card ≤ 4) :
      wn ℓ (comm (c • (I.sort.map gam).prod) B) ≤ 4 * D + if b ∈ I then 2 else 0 := by
    have h1 := wn_comm_prod hℓ B I.sort
    --> h1 : wn ℓ ((List.map gam (Finset.sort I fun a b => a ≤ b)).prod * B - (-1) ^ (Finset.sort I fun a b => a ≤ b).length • (B * (List.map gam (Finset.sort I fun a b => a ≤ b)).prod)) ≤ (List.map (fun e => wn ℓ (acomm (gam e) B)) (Finset.sort I fun a b => a ≤ b)).sum
    rw [Finset.length_sort, h2.neg_one_pow, one_smul, ← List.sum_toFinset _ (I.sort_nodup _),
      Finset.sort_toFinset] at h1
    --> h1 : wn ℓ (… - B * …) ≤ ∑ e ∈ I, wn ℓ (acomm (gam e) B)
    rw [comm, smul_mul_assoc, mul_smul_comm, ← smul_sub, wn_smul, hc, one_mul]
    --> ⊢ wn ℓ (… * B - B * (List.map gam (Finset.sort I fun a b => a ≤ b)).prod) ≤ 4 * D + if b ∈ I then 2 else 0
    refine h1.trans ((Finset.sum_le_sum (g := fun e => D + if e = b then 2 else 0) fun e _ => ?_).trans ?_)
    --> e : Fin n;  x✝ : e ∈ I  ⊢ wn ℓ (acomm (gam e) B) ≤ D + if e = b then 2 else 0
    · split_ifs with he
      --> he : e = b  ⊢ wn ℓ (acomm (gam e) B) ≤ D + 2
      · exact le_add_of_nonneg_of_le hD (wn_acomm_le_two (norm_gam e).le hB)
      --> he : ¬e = b  ⊢ wn ℓ (acomm (gam e) B) ≤ D + 0
      · exact le_add_of_le_of_nonneg (h e he) le_rfl
    --> ⊢ ∑ i ∈ I, (D + if i = b then 2 else 0) ≤ 4 * D + if b ∈ I then 2 else 0
    · rw [Finset.sum_add_distrib, Finset.sum_const, nsmul_eq_mul, Finset.sum_ite_eq']
      --> ⊢ (↑(Finset.card I) * D + if b ∈ I then 2 else 0) ≤ 4 * D + if b ∈ I then 2 else 0
      exact add_le_add (mul_le_mul_of_nonneg_right (mod_cast h4) hD) le_rfl
  rw [Gam]
  --> ⊢ wn ℓ (comm ((if Finset.card I = 2 then Complex.I else if Finset.card I = 4 then 1 else 0) • (List.map gam (Finset.sort I fun a b => a ≤ b)).prod) B) ≤ 4 * D + if b ∈ I then 2 else 0
  by_cases h2 : I.card = 2
  --> h2 : Finset.card I = 2
  · exact key _ (by rw [if_pos h2, Complex.norm_I]) ⟨1, h2⟩ (by omega)
  --> h2 : ¬Finset.card I = 2
  by_cases h4 : I.card = 4
  --> h4 : Finset.card I = 4
  · exact key _ (by rw [if_neg h2, if_pos h4, norm_one]) ⟨2, h4⟩ h4.le
  --> h4 : ¬Finset.card I = 4
  rw [if_neg h2, if_neg h4, zero_smul, comm, zero_mul, mul_zero, sub_zero, wn_zero]
  --> ⊢ 0 ≤ 4 * D + if b ∈ I then 2 else 0
  positivity

theorem norm_coeff_le (hθ : ∀ I, |θ I| ≤ 1) (I : Idx n) : ‖((θ I * cc I : ℝ) : ℂ)‖ ≤ cc I := by
  rw [Complex.norm_real, Real.norm_eq_abs, abs_mul, abs_of_nonneg (cc_nonneg I)]
  --> ⊢ |θ I| * cc I ≤ cc I
  exact mul_le_of_le_one_left (cc_nonneg I) (hθ I)

theorem wn_smul_le_of_le {c : ℂ} (hc : ‖c‖ ≤ C) (hX : wn ℓ X ≤ D) : wn ℓ (c • X) ≤ C * D :=
  (wn_smul ℓ c X).trans_le (mul_le_mul hc hX (wn_nonneg ℓ X) ((norm_nonneg c).trans hc))

theorem wn_eps_mul_le (hℓ : 0 ≤ ℓ) (h : flp I X = X) (hX : wn ℓ X ≤ C) : wn ℓ (eps I * X) ≤ ℓ * cc I * C :=
  (wn_eps_mul hℓ h).trans (mul_le_mul_of_nonneg_left hX (mul_nonneg hℓ (cc_nonneg I)))

/-- In the weak seminorms the couplings have size `ℓ * cc I ^ 2`. -/
theorem wn_sum_eps (hℓ : 0 ≤ ℓ) (hθ : ∀ I, |θ I| ≤ 1) {S : Finset (Idx n)} {X : Idx n → RO n} {g : Idx n → ℝ}
    (hX : ∀ I ∈ S, flp I (X I) = X I) (hg : ∀ I, wn ℓ (X I) ≤ g I) :
    wn ℓ (∑ I ∈ S, ((θ I * cc I : ℝ) : ℂ) • (eps I * X I)) ≤ ℓ * ∑ I ∈ S, cc I ^ 2 * g I := by
  rw [Finset.mul_sum]
  --> ⊢ wn ℓ (∑ I ∈ S, ↑(θ I * cc I) • (eps I * X I)) ≤ ∑ i ∈ S, ℓ * (cc i ^ 2 * g i)
  refine (wn_sum_le _ _ _).trans (Finset.sum_le_sum fun I hI => ?_)
  --> I : Idx n;  hI : I ∈ S  ⊢ wn ℓ (↑(θ I * cc I) • (eps I * X I)) ≤ ℓ * (cc I ^ 2 * g I)
  exact (wn_smul_le_of_le (norm_coeff_le hθ I) (wn_eps_mul_le hℓ (hX I hI) (hg I))).trans_eq (by ring)

/-- The terms of the Hamiltonian that contain `a`. -/
noncomputable def near (θ : Idx n → ℝ) (a : Fin n) : RO n :=
  ∑ I : Idx n with a ∈ I, ((θ I * cc I : ℝ) : ℂ) • (eps I * Gam I)

/-- The weights of the other terms. -/
def far (θ : Idx n → ℝ) (a : Fin n) (I : Idx n) : ℝ := if a ∈ I then 0 else θ I

theorem abs_far_le (hθ : ∀ I, |θ I| ≤ 1) (a : Fin n) (I : Idx n) : |far θ a I| ≤ 1 := by
  rw [far]
  --> ⊢ |if a ∈ I then 0 else θ I| ≤ 1
  split_ifs
  --> h✝ : a ∈ I  ⊢ |0| ≤ 1
  exacts [abs_zero.trans_le zero_le_one, hθ I]

theorem hamOf_sub_far (θ : Idx n → ℝ) (a : Fin n) : hamOf θ - hamOf (far θ a) = near θ a := by
  rw [hamOf, hamOf, near, ← Finset.sum_sub_distrib, Finset.sum_filter]
  --> ⊢ ∑ x, (↑(θ x * cc x) • (eps x * Gam x) - ↑(far θ a x * cc x) • (eps x * Gam x)) = ∑ a_1, if a ∈ a_1 then ↑(θ a_1 * cc a_1) • (eps a_1 * Gam a_1) else 0
  refine Finset.sum_congr rfl fun I _ => ?_
  --> I : Idx n;  x✝ : I ∈ Finset.univ
  --> ⊢ ↑(θ I * cc I) • (eps I * Gam I) - ↑(far θ a I * cc I) • (eps I * Gam I) = if a ∈ I then ↑(θ I * cc I) • (eps I * Gam I) else 0
  rw [far]
  --> ⊢ ↑(θ I * cc I) • (eps I * Gam I) - ↑((if a ∈ I then 0 else θ I) * cc I) • (eps I * Gam I) = …
  split_ifs
  --> h✝ : a ∈ I
  --> ⊢ ↑(θ I * cc I) • (eps I * Gam I) - ↑(0 * cc I) • (eps I * Gam I) = ↑(θ I * cc I) • (eps I * Gam I)
  · rw [zero_mul, Complex.ofReal_zero, zero_smul, sub_zero]
  --> h✝ : a ∉ I  ⊢ ↑(θ I * cc I) • (eps I * Gam I) - ↑(θ I * cc I) • (eps I * Gam I) = 0
  · exact sub_self _

theorem commute_far (θ : Idx n → ℝ) (a : Fin n) : Commute (hamOf (far θ a)) (gam a) := by
  refine Commute.sum_left _ _ _ fun I _ => ?_
  --> I : Idx n;  x✝ : I ∈ Finset.univ  ⊢ Commute (↑(far θ a I * cc I) • (eps I * Gam I)) (gam a)
  by_cases h : a ∈ I
  --> h : a ∈ I
  · rw [far, if_pos h, zero_mul, Complex.ofReal_zero, zero_smul]
    --> ⊢ Commute 0 (gam a)
    exact Commute.zero_left _
  --> h : a ∉ I
  · exact (Commute.mul_left (eps_comm I _) (gam_mul_Gam_of_notMem h).symm).smul_left _

theorem flp_far (θ : Idx n → ℝ) (h : a ∈ I) : flp I (hamOf (far θ a)) = hamOf (far θ a) := by
  rw [flp_hamOf, far, if_pos h, mul_zero, zero_mul, Complex.ofReal_zero, zero_smul, sub_zero]

theorem acomm_far (θ : Idx n → ℝ) (h : a ≠ b) (t : ℝ) : acomm (gam a) (evol (hamOf (far θ a)) t (gam b)) = 0 := by
  rw [← evol_of_commute (commute_far θ a) t, ← evol_acomm, acomm, gam_anticomm h, neg_add_cancel, evol_zero]

theorem wn_comm_near (hℓ : 0 ≤ ℓ) (hθ : ∀ I, |θ I| ≤ 1) (hab : a ≠ b) (hD : 0 ≤ D) (hB : ‖B‖ ≤ 1)
    (hf : ∀ I, a ∈ I → flp I B = B) (h : ∀ e, e ≠ b → wn ℓ (acomm (gam e) B) ≤ D) :
    wn ℓ (comm (near θ a) B) ≤ ℓ * (100 * D + 2 * (73 / n)) := by
  have e : comm (near θ a) B = ∑ I : Idx n with a ∈ I, ((θ I * cc I : ℝ) : ℂ) • (eps I * comm (Gam I) B) := by
    rw [comm, near, Finset.sum_mul, Finset.mul_sum, ← Finset.sum_sub_distrib]
    --> ⊢ ∑ x with a ∈ x, (↑(θ x * cc x) • (eps x * Gam x) * B - B * ↑(θ x * cc x) • (eps x * Gam x)) = …
    refine Finset.sum_congr rfl fun I _ => ?_
    --> I : Idx n;  x✝ : I ∈ {I | a ∈ I}
    --> ⊢ ↑(θ I * cc I) • (eps I * Gam I) * B - B * ↑(θ I * cc I) • (eps I * Gam I) = …
    rw [smul_mul_assoc, mul_smul_comm, ← smul_sub, ← mul_assoc, ← eps_comm I B, mul_assoc, mul_assoc, comm, mul_sub]
  rw [e]
  --> ⊢ wn ℓ (∑ I with a ∈ I, ↑(θ I * cc I) • (eps I * comm (Gam I) B)) ≤ ℓ * (100 * D + 2 * (73 / ↑n))
  refine (wn_sum_eps hℓ hθ (fun I hI => ?_) (wn_comm_Gam hℓ hD hB h)).trans (mul_le_mul_of_nonneg_left ?_ hℓ)
  --> I : Idx n;  hI : I ∈ {I | a ∈ I}  ⊢ (flp I) (comm (Gam I) B) = comm (Gam I) B
  · rw [comm, map_sub, map_mul, map_mul, flp_Gam, hf I (Finset.mem_filter.1 hI).2]
  --> ⊢ ∑ I with a ∈ I, cc I ^ 2 * (4 * D + if b ∈ I then 2 else 0) ≤ 100 * D + 2 * (73 / ↑n)
  · simp only [mul_add, mul_ite, mul_zero]
    --> ⊢ ∑ x with a ∈ x, (cc x ^ 2 * (4 * D) + if b ∈ x then cc x ^ 2 * 2 else 0) ≤ 100 * D + 2 * (73 / ↑n)
    rw [Finset.sum_add_distrib, ← Finset.sum_filter, Finset.filter_filter, ← Finset.sum_mul, ← Finset.sum_mul]
    --> ⊢ (∑ i with a ∈ i, cc i ^ 2) * (4 * D) + (∑ i with a ∈ i ∧ b ∈ i, cc i ^ 2) * 2 ≤ 100 * D + 2 * (73 / ↑n)
    linarith [mul_le_mul_of_nonneg_right (sum_cc_sq a) hD, sum_cc_sq_pair hab]

/-- A Lieb–Robinson bound with prefactor `M`. -/
def Bound (n : ℕ) (Λ M : ℝ) : Prop :=
  ∀ (θ : Idx n → ℝ) (a b : Fin n) (ℓ t : ℝ), (∀ I, |θ I| ≤ 1) → a ≠ b → 0 ≤ ℓ → 0 ≤ t → ℓ + 2 * t ≤ Λ →
    wn ℓ (acomm (gam a) (evol (hamOf θ) t (gam b))) ≤ M * Real.exp (400 * Λ * t)

theorem norm_evol_gam (θ : Idx n → ℝ) (t : ℝ) (b : Fin n) : ‖evol (hamOf θ) t (gam b)‖ ≤ 1 := by
  rw [norm_evol (star_hamOf θ), norm_gam]

theorem bound_two (hM : 2 ≤ M) : Bound n Λ M := fun θ a b ℓ t _ _ hℓ ht hΛ =>
  have hΛ0 : 0 ≤ Λ := by linarith
  ((wn_acomm_le_two (norm_gam a).le (norm_evol_gam θ t b)).trans hM).trans
    (le_mul_of_one_le_right (zero_le_two.trans hM) (Real.one_le_exp (by positivity)))

theorem integral_exp_le (k t : ℝ) : ∫ s in (0 : ℝ)..t, k * Real.exp (k * (t - s)) ≤ Real.exp (k * t) := by
  rw [intervalIntegral.integral_eq_sub_of_hasDerivAt (f := fun s => -Real.exp (k * (t - s)))
    (fun s _ => ?_) (Continuous.intervalIntegrable (by fun_prop) _ _)]
  --> ⊢ -Real.exp (k * (t - t)) - -Real.exp (k * (t - 0)) ≤ Real.exp (k * t)
  · simp
  --> s : ℝ;  x✝ : s ∈ Set.uIcc 0 t
  --> ⊢ HasDerivAt (fun s => -Real.exp (k * (t - s))) (k * Real.exp (k * (t - s))) s
  · exact (((hasDerivAt_id' s).const_sub t).const_mul k).exp.neg.congr_deriv (by ring)

theorem Bound.step (h : Bound n Λ M) (hM : 0 ≤ M) : Bound n Λ (M / 2 + 1 / n) := by
  intro θ a b ℓ t hθ hab hℓ ht hΛ
  --> θ : Idx n → ℝ;  a b : Fin n;  ℓ t : ℝ;  hθ : ∀ (I : Idx n), |θ I| ≤ 1;  hab : a ≠ b;  hℓ : 0 ≤ ℓ
  --> ht : 0 ≤ t;  hΛ : ℓ + 2 * t ≤ Λ
  --> ⊢ wn ℓ (acomm (gam a) (evol (hamOf θ) t (gam b))) ≤ (M / 2 + 1 / ↑n) * Real.exp (400 * Λ * t)
  have hΛ0 : 0 ≤ Λ := by linarith
  have hn : (0 : ℝ) ≤ 1 / n := by positivity
  refine (wn_acomm_gam hℓ (acomm_far θ hab t) _).trans ?_
  --> ⊢ 2 * wn ℓ (evol (hamOf θ) t (gam b) - evol (hamOf (far θ a)) t (gam b)) ≤ …
  rw [evol_sub_evol, hamOf_sub_far, ← le_div_iff₀' two_pos]
  --> ⊢ wn ℓ (∫ (s : ℝ) in 0..t, evol (hamOf θ) s (Complex.I • comm (near θ a) (evol (hamOf (far θ a)) (t - s) (gam b)))) ≤ … / 2
  refine (wn_integral_le (g := fun s => (M / 2 + 1 / n) / 2 * (400 * Λ * Real.exp (400 * Λ * (t - s))))
    (by fun_prop) (by fun_prop) ht fun s ⟨hs, hst⟩ => ?_).trans ?_
  --> s : ℝ;  x✝ : s ∈ Set.Icc 0 t;  hs : 0 ≤ s;  hst : s ≤ t
  --> ⊢ wn ℓ (evol (hamOf θ) s …) ≤ (M / 2 + 1 / ↑n) / 2 * (400 * Λ * Real.exp (400 * Λ * (t - s)))
  · have hts : 0 ≤ t - s := sub_nonneg.2 hst
    have hℓs : 0 ≤ ℓ + 2 * s := by positivity
    refine (wn_evol_hamOf hθ hℓ s _).trans ?_
    --> ⊢ wn (ℓ + 2 * |s|) … ≤ …
    rw [wn_smul, Complex.norm_I, one_mul, abs_of_nonneg hs]
    --> ⊢ wn (ℓ + 2 * s) (comm (near θ a) …) ≤ …
    refine (wn_comm_near hℓs hθ hab (by positivity) (norm_evol_gam _ _ _)
      (fun I hI => by rw [flp_evol, flp_far θ hI, flp_gam])
      fun e he => h _ e b _ (t - s) (abs_far_le hθ a) he hℓs hts (by linarith)).trans ?_
    --> ⊢ (ℓ + 2 * s) * (100 * (M * Real.exp (400 * Λ * (t - s))) + 2 * (73 / ↑n)) ≤ …
    refine (mul_le_mul_of_nonneg_right (show ℓ + 2 * s ≤ Λ by linarith) (by positivity)).trans ?_
    --> ⊢ Λ * (100 * (M * Real.exp (400 * Λ * (t - s))) + 2 * (73 / ↑n)) ≤ (M / 2 + 1 / ↑n) / 2 * (400 * Λ * Real.exp (400 * Λ * (t - s)))
    have he : 1 ≤ Real.exp (400 * Λ * (t - s)) := Real.one_le_exp (by positivity)
    rw [div_eq_mul_one_div (73 : ℝ)]
    --> ⊢ Λ * (… + 2 * (73 * (1 / ↑n))) ≤ …
    linarith [mul_le_mul_of_nonneg_left he (mul_nonneg hΛ0 hn), mul_nonneg hΛ0 hn]
  --> ⊢ ∫ (s : ℝ) in 0..t, (M / 2 + 1 / ↑n) / 2 * (400 * Λ * Real.exp (400 * Λ * (t - s))) ≤ …
  · rw [intervalIntegral.integral_const_mul, mul_div_right_comm]
    --> ⊢ (M / 2 + 1 / ↑n) / 2 * ∫ (x : ℝ) in 0..t, 400 * Λ * Real.exp (400 * Λ * (t - x)) ≤ (M / 2 + 1 / ↑n) / 2 * Real.exp (400 * Λ * t)
    exact mul_le_mul_of_nonneg_left (integral_exp_le _ _) (by positivity)

theorem bound (n : ℕ) (Λ : ℝ) : Bound n Λ (2 / n) := by
  have h (k : ℕ) : Bound n Λ (2 / n + 2 * 2⁻¹ ^ k) := by
    induction k with
    --> ⊢ Bound n Λ (2 / ↑n + 2 * 2⁻¹ ^ 0)
    | zero => exact bound_two (le_add_of_nonneg_of_le (by positivity) (by rw [pow_zero, mul_one]))
    | succ k ih =>
      --> ih : Bound n Λ (2 / ↑n + 2 * 2⁻¹ ^ k)  ⊢ Bound n Λ (2 / ↑n + 2 * 2⁻¹ ^ (k + 1))
      convert ih.step (by positivity) using 1
      --> ⊢ 2 / ↑n + 2 * 2⁻¹ ^ (k + 1) = (2 / ↑n + 2 * 2⁻¹ ^ k) / 2 + 1 / ↑n
      ring
  intro θ a b ℓ t hθ hab hℓ ht hΛ
  --> θ : Idx n → ℝ;  a b : Fin n;  ℓ t : ℝ;  hθ : ∀ (I : Idx n), |θ I| ≤ 1;  hab : a ≠ b;  hℓ : 0 ≤ ℓ
  --> ht : 0 ≤ t;  hΛ : ℓ + 2 * t ≤ Λ
  --> ⊢ wn ℓ (acomm (gam a) (evol (hamOf θ) t (gam b))) ≤ 2 / ↑n * Real.exp (400 * Λ * t)
  have hl := (((tendsto_pow_atTop_nhds_zero_of_lt_one (r := (2⁻¹ : ℝ)) (by positivity) two_inv_lt_one).const_mul
    2).const_add (2 / n : ℝ)).mul_const (Real.exp (400 * Λ * t))
  --> hl : Filter.Tendsto (fun x => (2 / ↑n + 2 * 2⁻¹ ^ x) * Real.exp (400 * Λ * t)) Filter.atTop (nhds ((2 / ↑n + 2 * 0) * Real.exp (400 * Λ * t)))
  rw [mul_zero, add_zero] at hl
  --> hl : Filter.Tendsto … Filter.atTop (nhds (2 / ↑n * Real.exp (400 * Λ * t)))
  exact ge_of_tendsto' hl fun k => h k θ a b ℓ t hθ hab hℓ ht hΛ

theorem wn_comm_avg (X : RO n) (Y : Fin n → RO n) : wn ℓ (comm X (avg Y)) ≤ (∑ a, wn ℓ (comm X (Y a))) / n := by
  rw [comm, avg, smul_mul_assoc, mul_smul_comm, ← smul_sub, Finset.sum_mul, Finset.mul_sum,
    ← Finset.sum_sub_distrib, div_eq_inv_mul]
  --> ⊢ wn ℓ ((↑n)⁻¹ • ∑ x, (X * Y x - Y x * X)) ≤ (↑n)⁻¹ * ∑ a, wn ℓ (comm X (Y a))
  exact wn_smul_le_of_le (by rw [norm_inv, Complex.norm_natCast]) (wn_sum_le _ _ _)

theorem wn_comm_MM_le (hℓ : 0 ≤ ℓ) (hC : 0 ≤ C) (ht : |t| ≤ T) (hs : |s| ≤ T)
    (h : ∀ a r, |r| ≤ T → wn (ℓ + 2 * T) (comm X (gamT a r)) ≤ C) : wn ℓ (comm X (MM n t s)) ≤ 2 * C := by
  have h1 (a : Fin n) : wn ℓ (comm X (gamT a t * gamT a s)) ≤ 2 * C := by
    have e (Y Z : RO n) : comm X (Y * Z) = comm X Y * Z + Y * comm X Z := by
      simp only [comm, mul_sub, sub_mul, mul_assoc, sub_add_sub_cancel]
    rw [e, two_mul]
    --> ⊢ wn ℓ (comm X (gamT a t) * gamT a s + gamT a t * comm X (gamT a s)) ≤ C + C
    exact (wn_add_le _ _ _).trans
      (add_le_add ((wn_mul_gamT hℓ hs a _).trans (h a t ht)) ((wn_gamT_mul hℓ ht a _).trans (h a s hs)))
  refine (wn_comm_avg _ _).trans (div_le_of_le_mul₀ n.cast_nonneg (by positivity) ?_)
  --> ⊢ ∑ a, wn ℓ (comm X (gamT a t * gamT a s)) ≤ 2 * C * ↑n
  refine (Finset.sum_le_sum fun a _ => h1 a).trans_eq ?_
  --> ⊢ ∑ i, 2 * C = 2 * C * ↑n
  rw [Finset.sum_const, Finset.card_fin, nsmul_eq_mul, mul_comm]

theorem zeta_mul_self (θ : Idx n → ℝ) (a : Fin n) :
    zeta θ a * zeta θ a = (2 : ℂ) • acomm (near θ a) (near θ a) := by
  have h1 : zeta θ a = (2 * Complex.I) • (near θ a * gam a) := by
    rw [zeta_eq, near, Finset.sum_mul, Finset.smul_sum]
    --> ⊢ ∑ I with a ∈ I, ↑(θ I * cc I) • (eps I * (2 * Complex.I) • (Gam I * gam a)) = ∑ x with a ∈ x, (2 * Complex.I) • (↑(θ x * cc x) • (eps x * Gam x) * gam a)
    refine Finset.sum_congr rfl fun I _ => ?_
    --> I : Idx n;  x✝ : I ∈ {I | a ∈ I}  ⊢ … = (2 * Complex.I) • (↑(θ I * cc I) • (eps I * Gam I) * gam a)
    rw [mul_smul_comm, smul_mul_assoc, mul_assoc, smul_comm]
  have h2 : gam a * near θ a = -(near θ a * gam a) := by
    rw [near, Finset.sum_mul, Finset.mul_sum, ← Finset.sum_neg_distrib]
    --> ⊢ ∑ i with a ∈ i, gam a * ↑(θ i * cc i) • (eps i * Gam i) = ∑ x with a ∈ x, -(↑(θ x * cc x) • (eps x * Gam x) * gam a)
    refine Finset.sum_congr rfl fun I hI => ?_
    --> I : Idx n;  hI : I ∈ {I | a ∈ I}
    --> ⊢ gam a * ↑(θ I * cc I) • (eps I * Gam I) = -(↑(θ I * cc I) • (eps I * Gam I) * gam a)
    rw [mul_smul_comm, smul_mul_assoc, ← mul_assoc, ← eps_comm, mul_assoc, mul_assoc,
      gam_mul_Gam_of_mem (Finset.mem_filter.1 hI).2, mul_neg, smul_neg]
  rw [h1, smul_mul_smul_comm, mul_assoc (near θ a), ← mul_assoc (gam a), h2, neg_mul, mul_assoc (near θ a),
    gam_mul_self, mul_one, mul_neg, mul_mul_mul_comm, Complex.I_mul_I, acomm]
  --> ⊢ (2 * 2 * -1) • -(near θ a * near θ a) = 2 • (near θ a * near θ a + near θ a * near θ a)
  module

theorem acomm_near (θ : Idx n → ℝ) (a : Fin n) : acomm (near θ a) (near θ a) =
    ∑ I : Idx n with a ∈ I, ∑ K : Idx n with a ∈ K,
      (((θ I * cc I : ℝ) : ℂ) * ((θ K * cc K : ℝ) : ℂ)) • (eps I * (eps K * acomm (Gam I) (Gam K))) := by
  have e (I : Idx n) (X Y : RO n) : X * (eps I * Y) = eps I * (X * Y) := by
    rw [← mul_assoc, ← eps_comm, mul_assoc]
  rw [acomm, near, Finset.sum_mul_sum]
  --> ⊢ ∑ i with a ∈ i, ∑ j with a ∈ j, ↑(θ i * cc i) • (eps i * Gam i) * ↑(θ j * cc j) • (eps j * Gam j) + ∑ i with a ∈ i, ∑ j with a ∈ j, ↑(θ i * cc i) • (eps i * Gam i) * ↑(θ j * cc j) • (eps j * Gam j) = …
  conv_lhs => rhs; rw [Finset.sum_comm]
  --> ⊢ … + ∑ y with a ∈ y, ∑ x with a ∈ x, ↑(θ x * cc x) • (eps x * Gam x) * ↑(θ y * cc y) • (eps y * Gam y) = …
  simp only [← Finset.sum_add_distrib]
  --> ⊢ ∑ x with a ∈ x, ∑ x_1 with a ∈ x_1, (↑(θ x * cc x) • (eps x * Gam x) * ↑(θ x_1 * cc x_1) • (eps x_1 * Gam x_1) + ↑(θ x_1 * cc x_1) • (eps x_1 * Gam x_1) * ↑(θ x * cc x) • (eps x * Gam x)) = …
  refine Finset.sum_congr rfl fun I _ => Finset.sum_congr rfl fun K _ => ?_
  --> I : Idx n;  x✝¹ : I ∈ {I | a ∈ I};  K : Idx n;  x✝ : K ∈ {I | a ∈ I}
  --> ⊢ ↑(θ I * cc I) • (eps I * Gam I) * ↑(θ K * cc K) • (eps K * Gam K) + ↑(θ K * cc K) • (eps K * Gam K) * ↑(θ I * cc I) • (eps I * Gam I) = …
  rw [smul_mul_smul_comm, smul_mul_smul_comm, mul_comm ((θ K * cc K : ℝ) : ℂ), ← smul_add, mul_assoc, mul_assoc,
    e K (Gam I), e I (Gam K), e I (eps K), acomm, mul_add, mul_add]

/-- Two monomials that share `a` anticommute, unless they also share another site. -/
theorem wn_acomm_Gam (hI : a ∈ I) (hK : a ∈ K) : wn ℓ (acomm (Gam I) (Gam K)) ≤
    2 * ∑ b ∈ Finset.univ.erase a, (if b ∈ I then 1 else 0) * (if b ∈ K then 1 else 0) := by
  have h0 : ∀ b ∈ Finset.univ.erase a, (0 : ℝ) ≤ (if b ∈ I then 1 else 0) * (if b ∈ K then 1 else 0) :=
    fun b _ => by positivity
  by_cases h : ∀ b ∈ I ∩ K, b = a
  --> h : ∀ b ∈ I ∩ K, b = a
  · rw [acomm, Gam_mul_Gam I K, Finset.eq_singleton_iff_unique_mem.2 ⟨Finset.mem_inter.2 ⟨hI, hK⟩, h⟩,
      Finset.card_singleton, pow_one, neg_one_smul, neg_add_cancel, wn_zero]
    --> ⊢ 0 ≤ 2 * ∑ b ∈ Finset.univ.erase a, (if b ∈ I then 1 else 0) * if b ∈ K then 1 else 0
    exact mul_nonneg zero_le_two (Finset.sum_nonneg h0)
  --> h : ¬∀ b ∈ I ∩ K, b = a
  · obtain ⟨b, hb, hba⟩ := not_forall₂.1 h
    --> b : Fin n;  hb : b ∈ I ∩ K;  hba : ¬b = a
    refine (wn_acomm_le_two (norm_Gam_le I) (norm_Gam_le K)).trans (le_mul_of_one_le_right zero_le_two ?_)
    --> ⊢ 1 ≤ ∑ b ∈ Finset.univ.erase a, (if b ∈ I then 1 else 0) * if b ∈ K then 1 else 0
    refine le_trans ?_ (Finset.single_le_sum h0 (Finset.mem_erase.2 ⟨hba, Finset.mem_univ b⟩))
    --> ⊢ 1 ≤ (if b ∈ I then 1 else 0) * if b ∈ K then 1 else 0
    rw [if_pos (Finset.mem_inter.1 hb).1, if_pos (Finset.mem_inter.1 hb).2, one_mul]

theorem sum_overlap (a : Fin n) : ∑ I : Idx n with a ∈ I, ∑ K : Idx n with a ∈ K, cc I ^ 2 * cc K ^ 2 *
    ∑ b ∈ Finset.univ.erase a, (if b ∈ I then 1 else 0 : ℝ) * (if b ∈ K then 1 else 0) ≤ 73 ^ 2 / (n : ℝ) := by
  have hn : (n : ℝ) ≠ 0 := Nat.cast_ne_zero.2 a.pos.ne'
  calc _ = ∑ b ∈ Finset.univ.erase a, (∑ I : Idx n with a ∈ I, cc I ^ 2 * if b ∈ I then 1 else 0) ^ 2 := by
        simp only [Finset.mul_sum]
        --> ⊢ ∑ x with a ∈ x, ∑ x_1 with a ∈ x_1, ∑ i ∈ Finset.univ.erase a, cc x ^ 2 * cc x_1 ^ 2 * ((if i ∈ x then 1 else 0) * if i ∈ x_1 then 1 else 0) = …
        rw [Finset.sum_comm_cycle]
        --> ⊢ ∑ z ∈ Finset.univ.erase a, ∑ x with a ∈ x, ∑ y with a ∈ y, cc x ^ 2 * cc y ^ 2 * ((if z ∈ x then 1 else 0) * if z ∈ y then 1 else 0) = …
        refine Finset.sum_congr rfl fun b _ => ?_
        --> b : Fin n;  x✝ : b ∈ Finset.univ.erase a
        --> ⊢ ∑ x with a ∈ x, ∑ y with a ∈ y, cc x ^ 2 * cc y ^ 2 * ((if b ∈ x then 1 else 0) * if b ∈ y then 1 else 0) = …
        rw [sq, Finset.sum_mul_sum]
        --> ⊢ … = ∑ i with a ∈ i, ∑ j with a ∈ j, (cc i ^ 2 * if b ∈ i then 1 else 0) * (cc j ^ 2 * if b ∈ j then 1 else 0)
        exact Finset.sum_congr rfl fun I _ => Finset.sum_congr rfl fun K _ => mul_mul_mul_comm _ _ _ _
    _ ≤ ∑ b ∈ Finset.univ.erase a, (73 / n : ℝ) ^ 2 := Finset.sum_le_sum fun b hb => by
        --> b : Fin n;  hb : b ∈ Finset.univ.erase a
        --> ⊢ (∑ I with a ∈ I, cc I ^ 2 * if b ∈ I then 1 else 0) ^ 2 ≤ (73 / ↑n) ^ 2
        simp only [mul_boole]
        --> ⊢ (∑ x with a ∈ x, if b ∈ x then cc x ^ 2 else 0) ^ 2 ≤ (73 / ↑n) ^ 2
        rw [← Finset.sum_filter, Finset.filter_filter]
        --> ⊢ (∑ a with a ∈ a ∧ b ∈ a, cc a ^ 2) ^ 2 ≤ (73 / ↑n) ^ 2
        exact pow_le_pow_left₀ (by positivity) (sum_cc_sq_pair (Finset.ne_of_mem_erase hb).symm) 2
    _ ≤ ∑ b : Fin n, (73 / n : ℝ) ^ 2 := Finset.sum_le_univ_sum_of_nonneg fun _ => sq_nonneg _
    _ = _ := by
        rw [Finset.sum_const, Finset.card_fin, nsmul_eq_mul]
        --> ⊢ ↑n * (73 / ↑n) ^ 2 = 73 ^ 2 / ↑n
        field_simp

theorem wn_near_sq (hℓ : 0 ≤ ℓ) (hθ : ∀ I, |θ I| ≤ 1) (a : Fin n) :
    wn ℓ (acomm (near θ a) (near θ a) - ((∑ I : Idx n with a ∈ I, 2 * ((θ I * cc I) ^ 2 * wt 1 1 I) : ℝ) : ℂ) • 1) ≤
      2 * ℓ ^ 2 * (73 ^ 2 / n) := by
  refine le_trans ?_ (mul_le_mul_of_nonneg_left (sum_overlap a) (by positivity))
  --> ⊢ … ≤ 2 * ℓ ^ 2 * ∑ I with a ∈ I, ∑ K with a ∈ K, cc I ^ 2 * cc K ^ 2 * ∑ b ∈ Finset.univ.erase a, (if b ∈ I then 1 else 0) * if b ∈ K then 1 else 0
  rw [acomm_near, Complex.ofReal_sum, Finset.sum_smul, ← Finset.sum_sub_distrib, Finset.mul_sum]
  --> ⊢ wn ℓ (∑ x with a ∈ x, (∑ K with a ∈ K, (↑(θ x * cc x) * ↑(θ K * cc K)) • (eps x * (eps K * acomm (Gam x) (Gam K))) - ↑(2 * ((θ x * cc x) ^ 2 * wt 1 1 x)) • 1)) ≤ ∑ i with a ∈ i, 2 * ℓ ^ 2 * ∑ K with a ∈ K, cc i ^ 2 * cc K ^ 2 * ∑ b ∈ Finset.univ.erase a, (if b ∈ i then 1 else 0) * if b ∈ K then 1 else 0
  refine (wn_sum_le _ _ _).trans (Finset.sum_le_sum fun I hI => ?_)
  --> I : Idx n;  hI : I ∈ {I | a ∈ I}
  --> ⊢ wn ℓ (∑ K with a ∈ K, (↑(θ I * cc I) * ↑(θ K * cc K)) • (eps I * (eps K * acomm (Gam I) (Gam K))) - ↑(2 * ((θ I * cc I) ^ 2 * wt 1 1 I)) • 1) ≤ 2 * ℓ ^ 2 * ∑ K with a ∈ K, cc I ^ 2 * cc K ^ 2 * ∑ b ∈ Finset.univ.erase a, (if b ∈ I then 1 else 0) * if b ∈ K then 1 else 0
  have e : ((2 * ((θ I * cc I) ^ 2 * wt 1 1 I) : ℝ) : ℂ) • 1 =
      (((θ I * cc I : ℝ) : ℂ) * ((θ I * cc I : ℝ) : ℂ)) • (eps I * (eps I * acomm (Gam I) (Gam I))) := by
    rw [← mul_assoc (eps I), eps_mul_self, one_mul, acomm, Gam_mul_self, ← add_smul, smul_smul]
    --> ⊢ ↑(2 * ((θ I * cc I) ^ 2 * wt 1 1 I)) • 1 = (↑(θ I * cc I) * ↑(θ I * cc I) * (↑(wt 1 1 I) + ↑(wt 1 1 I))) • 1
    congr 1
    --> ⊢ ↑(2 * ((θ I * cc I) ^ 2 * wt 1 1 I)) = ↑(θ I * cc I) * ↑(θ I * cc I) * (↑(wt 1 1 I) + ↑(wt 1 1 I))
    push_cast
    --> ⊢ 2 * ((↑(θ I) * ↑(cc I)) ^ 2 * ↑(wt 1 1 I)) = ↑(θ I) * ↑(cc I) * (↑(θ I) * ↑(cc I)) * (↑(wt 1 1 I) + ↑(wt 1 1 I))
    ring
  rw [e, ← Finset.sum_erase_eq_sub hI, Finset.mul_sum]
  --> ⊢ wn ℓ (∑ x ∈ {I | a ∈ I}.erase I, (↑(θ I * cc I) * ↑(θ x * cc x)) • (eps I * (eps x * acomm (Gam I) (Gam x)))) ≤ ∑ i with a ∈ i, 2 * ℓ ^ 2 * (cc I ^ 2 * cc i ^ 2 * ∑ b ∈ Finset.univ.erase a, (if b ∈ I then 1 else 0) * if b ∈ i then 1 else 0)
  refine (wn_sum_le _ _ _).trans (le_trans (Finset.sum_le_sum fun K hK => ?_)
    (Finset.sum_le_sum_of_subset_of_nonneg (Finset.erase_subset I _) fun K _ _ => by positivity))
  --> K : Idx n;  hK : K ∈ {I | a ∈ I}.erase I
  --> ⊢ wn ℓ ((↑(θ I * cc I) * ↑(θ K * cc K)) • (eps I * (eps K * acomm (Gam I) (Gam K)))) ≤ 2 * ℓ ^ 2 * (cc I ^ 2 * cc K ^ 2 * ∑ b ∈ Finset.univ.erase a, (if b ∈ I then 1 else 0) * if b ∈ K then 1 else 0)
  obtain ⟨hKI, hK⟩ := Finset.mem_erase.1 hK
  --> hKI : K ≠ I;  hK : K ∈ {I | a ∈ I}
  have hf (L : Idx n) : flp L (acomm (Gam I) (Gam K)) = acomm (Gam I) (Gam K) := by
    rw [acomm, map_add, map_mul, map_mul, flp_Gam, flp_Gam]
  refine (wn_smul_le_of_le (norm_mul_le_of_le (norm_coeff_le hθ I) (norm_coeff_le hθ K))
    (wn_eps_mul_le hℓ (by rw [map_mul, hf, flp_eps_of_ne hKI]) (wn_eps_mul_le hℓ (hf K)
      (wn_acomm_Gam (Finset.mem_filter.1 hI).2 (Finset.mem_filter.1 hK).2)))).trans_eq ?_
  --> ⊢ cc I * cc K * (ℓ * cc I * (ℓ * cc K * (2 * …))) = 2 * ℓ ^ 2 * (cc I ^ 2 * cc K ^ 2 * ∑ b ∈ Finset.univ.erase a, (if b ∈ I then 1 else 0) * if b ∈ K then 1 else 0)
  ring

end LR

theorem lieb_robinson {ℓ : ℝ} (hℓ : 0 ≤ ℓ) (T : ℝ) : ∃ C : ℝ, 0 ≤ C ∧ ∀ (n : ℕ) (a b : Fin n) (t s : ℝ),
    a ≠ b → |t| ≤ T → |s| ≤ T → wn ℓ (acomm (gamT a t) (gamT b s)) ≤ C / n := by
  refine ⟨2 * Real.exp (400 * (ℓ + 6 * T) * (2 * T)), by positivity, fun n a b t s hab ht hs => ?_⟩
  --> n : ℕ;  a b : Fin n;  t s : ℝ;  hab : a ≠ b;  ht : |t| ≤ T;  hs : |s| ≤ T
  --> ⊢ wn ℓ (acomm (gamT a t) (gamT b s)) ≤ 2 * Real.exp (400 * (ℓ + 6 * T) * (2 * T)) / ↑n
  wlog hts : t ≤ s generalizing a b t s
  --> this : ∀ (a b : Fin n) (t s : ℝ), a ≠ b → |t| ≤ T → |s| ≤ T → t ≤ s → wn ℓ (acomm (gamT a t) (gamT b s)) ≤ 2 * Real.exp (400 * (ℓ + 6 * T) * (2 * T)) / ↑n
  --> hts : ¬t ≤ s
  · rw [acomm, add_comm]
    --> ⊢ wn ℓ (gamT b s * gamT a t + gamT a t * gamT b s) ≤ 2 * Real.exp (400 * (ℓ + 6 * T) * (2 * T)) / ↑n
    exact this b a s t hab.symm hs ht (le_of_not_ge hts)
  --> hts : t ≤ s
  have hT : 0 ≤ T := (abs_nonneg t).trans ht
  have hst : s - t ≤ 2 * T := by linarith [le_of_abs_le hs, neg_le_of_abs_le ht]
  have e : acomm (gamT a t) (gamT b s) = evol (Ham n) t (acomm (gam a) (gamT b (s - t))) := by
    rw [evol_acomm, evol_gamT, add_sub_cancel, ← gamT]
  rw [e, mul_div_right_comm]
  --> ⊢ wn ℓ (evol (Ham n) t (acomm (gam a) (gamT b (s - t)))) ≤ 2 / ↑n * Real.exp (400 * (ℓ + 6 * T) * (2 * T))
  refine ((wn_evol hℓ ht _).trans (LR.bound n (ℓ + 6 * T) _ a b _ _ abs_wt_one_le hab (by positivity)
    (sub_nonneg.2 hts) (by linarith))).trans ?_
  --> ⊢ 2 / ↑n * Real.exp (400 * (ℓ + 6 * T) * (s - t)) ≤ 2 / ↑n * Real.exp (400 * (ℓ + 6 * T) * (2 * T))
  gcongr

theorem wn_comm_MM_gamT {ℓ : ℝ} (hℓ : 0 ≤ ℓ) (T : ℝ) : ∃ C : ℝ, 0 ≤ C ∧ ∀ (n : ℕ) (a : Fin n) (t s r : ℝ),
    |t| ≤ T → |s| ≤ T → |r| ≤ T → wn ℓ (comm (MM n t s) (gamT a r)) ≤ C / n := by
  obtain ⟨C, hC, h⟩ := lieb_robinson (ℓ := ℓ + 2 * |T|) (by positivity) T
  --> C : ℝ;  hC : 0 ≤ C
  --> h : ∀ (n : ℕ) (a b : Fin n) (t s : ℝ), a ≠ b → |t| ≤ T → |s| ≤ T → wn (ℓ + 2 * |T|) (acomm (gamT a t) (gamT b s)) ≤ C / ↑n
  refine ⟨2 * C + 2, by positivity, fun n a t s r ht hs hr => ?_⟩
  --> n : ℕ;  a : Fin n;  t s r : ℝ;  ht : |t| ≤ T;  hs : |s| ≤ T;  hr : |r| ≤ T
  --> ⊢ wn ℓ (comm (MM n t s) (gamT a r)) ≤ (2 * C + 2) / ↑n
  have hn : (n : ℝ) ≠ 0 := Nat.cast_ne_zero.2 a.pos.ne'
  have h1 (b : Fin n) : wn ℓ (comm (gamT a r) (gamT b t * gamT b s)) ≤ C / n + C / n + if a = b then 2 else 0 := by
    split_ifs with hab
    --> hab : a = b  ⊢ wn ℓ (comm (gamT a r) (gamT b t * gamT b s)) ≤ C / ↑n + C / ↑n + 2
    · exact le_add_of_nonneg_of_le (by positivity) (LR.wn_comm_le_two (norm_gamT a r).le
        ((norm_mul_le _ _).trans (by rw [norm_gamT, norm_gamT, one_mul])))
    --> hab : ¬a = b  ⊢ wn ℓ (comm (gamT a r) (gamT b t * gamT b s)) ≤ C / ↑n + C / ↑n + 0
    have e (X Y Z : RO n) : comm X (Y * Z) = acomm X Y * Z - Y * acomm X Z := by
      simp only [comm, acomm, mul_add, add_mul, mul_assoc]
      --> ⊢ X * (Y * Z) - Y * (Z * X) = X * (Y * Z) + Y * (X * Z) - (Y * (X * Z) + Y * (Z * X))
      abel
    rw [e, add_zero]
    --> ⊢ wn ℓ (acomm (gamT a r) (gamT b t) * gamT b s - gamT b t * acomm (gamT a r) (gamT b s)) ≤ C / ↑n + C / ↑n
    exact (wn_sub_le _ _ _).trans
      (add_le_add ((LR.wn_mul_gamT hℓ (hs.trans (le_abs_self T)) b _).trans (h n a b r t hab hr ht))
        ((LR.wn_gamT_mul hℓ (ht.trans (le_abs_self T)) b _).trans (h n a b r s hab hr hs)))
  rw [← wn_neg, comm, neg_sub]
  --> ⊢ wn ℓ (gamT a r * MM n t s - MM n t s * gamT a r) ≤ (2 * C + 2) / ↑n
  refine (LR.wn_comm_avg _ _).trans (div_le_div_of_nonneg_right ?_ n.cast_nonneg)
  --> ⊢ ∑ a_1, wn ℓ (comm (gamT a r) (gamT a_1 t * gamT a_1 s)) ≤ 2 * C + 2
  refine (Finset.sum_le_sum fun b _ => h1 b).trans_eq ?_
  --> ⊢ ∑ i, (C / ↑n + C / ↑n + if a = i then 2 else 0) = 2 * C + 2
  rw [Finset.sum_add_distrib, Finset.sum_const, Finset.card_fin, nsmul_eq_mul, Fintype.sum_ite_eq, ← add_div,
    mul_div_cancel₀ _ hn, two_mul]

theorem wn_comm_MM {ℓ : ℝ} (hℓ : 0 ≤ ℓ) (T : ℝ) : ∃ C : ℝ, 0 ≤ C ∧ ∀ (n : ℕ) (t s t' s' : ℝ),
    |t| ≤ T → |s| ≤ T → |t'| ≤ T → |s'| ≤ T → wn ℓ (comm (MM n t s) (MM n t' s')) ≤ C / n := by
  obtain ⟨C, hC, h⟩ := wn_comm_MM_gamT (ℓ := ℓ + 2 * |T|) (by positivity) T
  --> C : ℝ;  hC : 0 ≤ C
  --> h : ∀ (n : ℕ) (a : Fin n) (t s r : ℝ), |t| ≤ T → |s| ≤ T → |r| ≤ T → wn (ℓ + 2 * |T|) (comm (MM n t s) (gamT a r)) ≤ C / ↑n
  refine ⟨2 * C, by positivity, fun n t s t' s' ht hs ht' hs' => ?_⟩
  --> n : ℕ;  t s t' s' : ℝ;  ht : |t| ≤ T;  hs : |s| ≤ T;  ht' : |t'| ≤ T;  hs' : |s'| ≤ T
  --> ⊢ wn ℓ (comm (MM n t s) (MM n t' s')) ≤ 2 * C / ↑n
  rw [abs_of_nonneg ((abs_nonneg t).trans ht)] at h
  --> h : ∀ (n : ℕ) (a : Fin n) (t s r : ℝ), |t| ≤ T → |s| ≤ T → |r| ≤ T → wn (ℓ + 2 * T) (comm (MM n t s) (gamT a r)) ≤ C / ↑n
  rw [mul_div_assoc]
  --> ⊢ wn ℓ (comm (MM n t s) (MM n t' s')) ≤ 2 * (C / ↑n)
  exact LR.wn_comm_MM_le hℓ (by positivity) ht' hs' fun a r hr => h n a t s r ht hs hr

theorem wn_zeta_le {n : ℕ} {ℓ : ℝ} (hℓ : 0 ≤ ℓ) {θ : Idx n → ℝ} (hθ : ∀ I, |θ I| ≤ 1) (a : Fin n) :
    wn ℓ (zeta θ a) ≤ 50 * ℓ := by
  rw [zeta_eq]
  --> ⊢ wn ℓ (∑ I with a ∈ I, ↑(θ I * cc I) • (eps I * (2 * Complex.I) • (Gam I * gam a))) ≤ 50 * ℓ
  refine (LR.wn_sum_eps hℓ hθ (fun I _ => by rw [map_smul, map_mul, flp_Gam, flp_gam]) fun I =>
    LR.wn_smul_le_of_le (C := 2) (by simp) (LR.wn_mul_le_one (norm_Gam_le I) (norm_gam a).le)).trans ?_
  --> ⊢ ℓ * ∑ I with a ∈ I, cc I ^ 2 * (2 * 1) ≤ 50 * ℓ
  rw [← Finset.sum_mul]
  --> ⊢ ℓ * ((∑ i with a ∈ i, cc i ^ 2) * (2 * 1)) ≤ 50 * ℓ
  linarith [mul_le_mul_of_nonneg_left (sum_cc_sq a) hℓ]

theorem wn_comm_Ham_MM {ℓ : ℝ} (hℓ : 0 ≤ ℓ) (T : ℝ) : ∃ C : ℝ, 0 ≤ C ∧ ∀ (n : ℕ) (t s : ℝ),
    |t| ≤ T → |s| ≤ T → wn ℓ (comm (Ham n) (MM n t s)) ≤ C := by
  refine ⟨2 * (50 * (ℓ + 2 * |T| + 2 * |T|)), by positivity, fun n t s ht hs => ?_⟩
  --> n : ℕ;  t s : ℝ;  ht : |t| ≤ T;  hs : |s| ≤ T
  --> ⊢ wn ℓ (comm (Ham n) (MM n t s)) ≤ 2 * (50 * (ℓ + 2 * |T| + 2 * |T|))
  refine LR.wn_comm_MM_le hℓ (by positivity) (ht.trans (le_abs_self T)) (hs.trans (le_abs_self T)) fun a r hr => ?_
  --> a : Fin n;  r : ℝ;  hr : |r| ≤ |T|
  --> ⊢ wn (ℓ + 2 * |T|) (comm (Ham n) (gamT a r)) ≤ 50 * (ℓ + 2 * |T| + 2 * |T|)
  have h := (wn_evol (ℓ := ℓ + 2 * |T|) (by positivity) hr _).trans (wn_zeta_le (by positivity) abs_wt_one_le a)
  --> h : wn (ℓ + 2 * |T|) (evol (Ham n) r (zeta (wt 1 1) a)) ≤ 50 * (ℓ + 2 * |T| + 2 * |T|)
  rwa [zeta, evol_smul, wn_smul, Complex.norm_I, one_mul, evol_comm, ← Ham, evol_self] at h

theorem wn_zeta_sq {ℓ : ℝ} (hℓ : 0 ≤ ℓ) : ∃ C : ℝ, 0 ≤ C ∧ ∀ (n : ℕ) (θ : Idx n → ℝ) (a : Fin n),
    (∀ I, |θ I| ≤ 1) → ∃ k : ℝ, 0 ≤ k ∧ k ≤ 100 ∧ wn ℓ (zeta θ a * zeta θ a - (k : ℂ) • 1) ≤ C / n := by
  refine ⟨4 * ℓ ^ 2 * 73 ^ 2, by positivity, fun n θ a hθ => ?_⟩
  --> n : ℕ;  θ : Idx n → ℝ;  a : Fin n;  hθ : ∀ (I : Idx n), |θ I| ≤ 1
  --> ⊢ ∃ k, 0 ≤ k ∧ k ≤ 100 ∧ wn ℓ (zeta θ a * zeta θ a - ↑k • 1) ≤ 4 * ℓ ^ 2 * 73 ^ 2 / ↑n
  have hw (I : Idx n) : 0 ≤ wt 1 1 I := by unfold wt; /-> ⊢ 0 ≤ if Finset.card I = 2 then 1 else if Finset.card I = 4 then 1 else 0 -/ positivity
  refine ⟨2 * ∑ I : Idx n with a ∈ I, 2 * ((θ I * cc I) ^ 2 * wt 1 1 I), ?_, ?_, ?_⟩
  --> ⊢ 0 ≤ 2 * ∑ I with a ∈ I, 2 * ((θ I * cc I) ^ 2 * wt 1 1 I)
  · exact mul_nonneg zero_le_two (Finset.sum_nonneg fun I _ => by have := hw I; /-> I : Idx n;  x✝ : I ∈ {I | a ∈ I};  this : 0 ≤ wt 1 1 I  ⊢ 0 ≤ 2 * ((θ I * cc I) ^ 2 * wt 1 1 I) -/ positivity)
  --> ⊢ 2 * ∑ I with a ∈ I, 2 * ((θ I * cc I) ^ 2 * wt 1 1 I) ≤ 100
  · have h (I : Idx n) : (θ I * cc I) ^ 2 * wt 1 1 I ≤ cc I ^ 2 := by
      refine (mul_le_of_le_one_right (sq_nonneg _) (le_of_abs_le (abs_wt_one_le I))).trans ?_
      --> ⊢ (θ I * cc I) ^ 2 ≤ cc I ^ 2
      rw [mul_pow]
      --> ⊢ θ I ^ 2 * cc I ^ 2 ≤ cc I ^ 2
      exact mul_le_of_le_one_left (sq_nonneg _) ((sq_le_one_iff_abs_le_one _).2 (hθ I))
    rw [← Finset.mul_sum]
    --> ⊢ 2 * (2 * ∑ i with a ∈ i, (θ i * cc i) ^ 2 * wt 1 1 i) ≤ 100
    linarith [(Finset.sum_le_sum fun I _ => h I).trans (sum_cc_sq a)]
  --> ⊢ wn ℓ (zeta θ a * zeta θ a - ↑(2 * ∑ I with a ∈ I, 2 * ((θ I * cc I) ^ 2 * wt 1 1 I)) • 1) ≤ 4 * ℓ ^ 2 * 73 ^ 2 / ↑n
  · rw [LR.zeta_mul_self, Complex.ofReal_mul, mul_smul, Complex.ofReal_ofNat, ← smul_sub]
    --> ⊢ wn ℓ (2 • (acomm (LR.near θ a) (LR.near θ a) - ↑(∑ I with a ∈ I, 2 * ((θ I * cc I) ^ 2 * wt 1 1 I)) • 1)) ≤ 4 * ℓ ^ 2 * 73 ^ 2 / ↑n
    exact (LR.wn_smul_le_of_le Complex.norm_two.le (LR.wn_near_sq hℓ hθ a)).trans_eq (by ring)

end SYK

end

section -- S.Gibbs



/-! The annealed Gibbs state is a smooth test functional. -/

set_option autoImplicit false

namespace SYK

namespace Gib

noncomputable section

/-! ### The trace norm of `e^{H+V}` -/

section Holder

variable {A : Type*} [CStarAlgebra A] {τ : A →L[ℂ] ℂ} {H Y : A} {s y C : ℝ}

/-- A substitute for the bound `C` on the Schatten norm of `Y` with exponent `1 / (1 - s)`. -/
def Good (τ : A →L[ℂ] ℂ) (H : A) (s C : ℝ) (Y : A) : Prop :=
  ∀ X B, ‖τ (X * expz H s * B * Y)‖ ≤ C * ‖X‖ * ‖B‖

theorem Good.mul (h : Good τ H s C Y) (hC : 0 ≤ C) (V : A) : Good τ H s (C * ‖V‖) (V * Y) := fun X B => by
  --> ⊢ ‖τ (X * expz H ↑s * B * (V * Y))‖ ≤ C * ‖V‖ * ‖X‖ * ‖B‖
  rw [← mul_assoc _ V, mul_assoc _ B]
  --> ⊢ ‖τ (X * expz H ↑s * (B * V) * Y)‖ ≤ C * ‖V‖ * ‖X‖ * ‖B‖
  grw [h X (B * V), norm_mul_le]
  --> ⊢ C * ‖X‖ * (‖B‖ * ‖V‖) ≤ C * ‖V‖ * ‖X‖ * ‖B‖
  exact le_of_eq (by ring)

theorem expz_eq (H : A) (z : ℂ) : expz H z = uni H z.im * expz H z.re := by
  rw [uni, ← expz_add, add_comm, Complex.re_add_im]

theorem norm_expz (hH : star H = H) (z : ℂ) : ‖expz H z‖ = ‖expz H z.re‖ := by
  rw [expz_eq H z, CStarRing.norm_mem_unitary_mul _ (uni_mem_unitary hH _)]

theorem norm_mul_uni (hH : star H = H) (X : A) (t : ℝ) : ‖X * uni H t‖ = ‖X‖ :=
  CStarRing.norm_mul_mem_unitary _ (uni_mem_unitary hH _)

theorem three_lines {f : ℂ → ℂ} {g : ℝ → ℝ} (hf : Differentiable ℂ f) (hg : Continuous g)
    (hfg : ∀ z, ‖f z‖ ≤ g z.re) (h0 : ∀ z : ℂ, z.re = 0 → ‖f z‖ ≤ C) (h1 : ∀ z : ℂ, z.re = s → ‖f z‖ ≤ C)
    (hy : 0 ≤ y) (hs : y ≤ s) : ‖f y‖ ≤ C := by
  obtain ⟨M, hM⟩ := (isCompact_Icc (a := 0) (b := s)).bddAbove_image hg.continuousOn
  --> M : ℝ;  hM : M ∈ upperBounds (g '' Set.Icc 0 s)
  refine PhragmenLindelof.vertical_strip hf.diffContOnCl ⟨_, sub_one_lt _, 0, .of_bound M ?_⟩ h0 h1 hy hs
  --> ⊢ ∀ᶠ (x : ℂ) in Filter.comap (abs ∘ Complex.im) Filter.atTop ⊓ Filter.principal (Complex.re ⁻¹' Set.Ioo 0 s), ‖f x‖ ≤ M * ‖Real.exp (0 * Real.exp ((Real.pi / (s - 0) - 1) * |x.im|))‖
  refine Filter.eventually_inf_principal.2 (.of_forall fun z hz => ?_)
  --> z : ℂ;  hz : z ∈ Complex.re ⁻¹' Set.Ioo 0 s
  --> ⊢ ‖f z‖ ≤ M * ‖Real.exp (0 * Real.exp ((Real.pi / (s - 0) - 1) * |z.im|))‖
  rw [zero_mul, Real.exp_zero, norm_one, mul_one]
  --> ⊢ ‖f z‖ ≤ M
  exact (hfg z).trans (hM ⟨z.re, Set.Ioo_subset_Icc_self hz, rfl⟩)

variable [Nontrivial A]

theorem Good.expz_mul (h : Good τ H (s + y) C Y) (hH : star H = H) (hC : 0 ≤ C) (hs : 0 ≤ s) (hy : 0 ≤ y) :
    Good τ H s C (expz H y * Y) := fun X B => by
  --> ⊢ ‖τ (X * expz H ↑s * B * (expz H ↑y * Y))‖ ≤ C * ‖X‖ * ‖B‖
  have hd : Differentiable ℂ (expz H) := fun z => (hasDerivAt_expz H z).differentiableAt
  have key := three_lines (f := fun z => τ (X * expz H ((s + y : ℝ) - z) * B * (expz H z * Y)))
    (g := fun x => ‖τ‖ * (‖X‖ * ‖expz H (s + y - x : ℝ)‖ * ‖B‖ * (‖expz H x‖ * ‖Y‖)))
    (C := C * ‖X‖ * ‖B‖) (by fun_prop) (by fun_prop) (fun z => ?_) (fun z hz => ?_) (fun z hz => ?_) hy
    (le_add_of_nonneg_left hs)
  --> key : ‖τ (X * expz H (↑(s + y) - ↑y) * B * (expz H ↑y * Y))‖ ≤ C * ‖X‖ * ‖B‖
  · rwa [Complex.ofReal_add, add_sub_cancel_right] at key
  --> z : ℂ
  --> ⊢ ‖τ (X * expz H (↑(s + y) - z) * B * (expz H z * Y))‖ ≤ ‖τ‖ * (‖X‖ * ‖expz H ↑(s + y - z.re)‖ * ‖B‖ * (‖expz H ↑z.re‖ * ‖Y‖))
  · exact τ.le_opNorm_of_le (norm_mul_le_of_le (norm_mul_le_of_le (norm_mul_le_of_le le_rfl (norm_expz hH _).le)
      le_rfl) (norm_mul_le_of_le (norm_expz hH _).le le_rfl))
  --> z : ℂ;  hz : z.re = 0  ⊢ ‖τ (X * expz H (↑(s + y) - z) * B * (expz H z * Y))‖ ≤ C * ‖X‖ * ‖B‖
  · have e := h (X * uni H ((s + y : ℝ) - z).im) (B * uni H z.im)
    --> e : ‖τ (X * uni H (↑(s + y) - z).im * expz H ↑(s + y) * (B * uni H z.im) * Y)‖ ≤ C * ‖X * uni H (↑(s + y) - z).im‖ * ‖B * uni H z.im‖
    rw [norm_mul_uni hH, norm_mul_uni hH] at e
    --> e : ‖τ (X * uni H (↑(s + y) - z).im * expz H ↑(s + y) * (B * uni H z.im) * Y)‖ ≤ C * ‖X‖ * ‖B‖
    rw [expz_eq H z, expz_eq H (_ - z), Complex.sub_re, Complex.ofReal_re, hz, sub_zero, Complex.ofReal_zero,
      expz_zero, mul_one]
    --> ⊢ ‖τ (X * (uni H (↑(s + y) - z).im * expz H ↑(s + y)) * B * (uni H z.im * Y))‖ ≤ C * ‖X‖ * ‖B‖
    simpa only [mul_assoc] using e
  --> z : ℂ;  hz : z.re = s + y  ⊢ ‖τ (X * expz H (↑(s + y) - z) * B * (expz H z * Y))‖ ≤ C * ‖X‖ * ‖B‖
  · have e := h (X * uni H ((s + y : ℝ) - z).im * B * uni H z.im) 1
    --> e : ‖τ (X * uni H (↑(s + y) - z).im * B * uni H z.im * expz H ↑(s + y) * 1 * Y)‖ ≤ C * ‖X * uni H (↑(s + y) - z).im * B * uni H z.im‖ * ‖1‖
    grw [norm_one, mul_one, mul_one, norm_mul_uni hH, norm_mul_le _ B, norm_mul_uni hH] at e
    --> e : ‖τ (X * uni H (↑(s + y) - z).im * B * uni H z.im * expz H ↑(s + y) * Y)‖ ≤ C * (‖X‖ * ‖B‖)
    rw [expz_eq H z, expz_eq H (_ - z), Complex.sub_re, Complex.ofReal_re, hz, sub_self, Complex.ofReal_zero,
      expz_zero, mul_one]
    --> ⊢ ‖τ (X * uni H (↑(s + y) - z).im * B * (uni H z.im * expz H ↑(s + y) * Y))‖ ≤ C * ‖X‖ * ‖B‖
    simpa only [mul_assoc] using e

/-- The evolution in the interaction picture. -/
def inter (H V : A) (z : ℂ) : A := expz H (-z) * expz (H + V) z

theorem Good.steps (hH : star H = H) (hC : 0 ≤ C) (hy : 0 ≤ y) (V : A) (k : ℕ) (hs : 0 ≤ s)
    (h : Good τ H (s + k * y) C 1) : Good τ H s (C * ‖inter H V y‖ ^ k) (expz (H + V) (k * y)) := by
  induction k generalizing s with
  --> h : Good τ H (s + ↑0 * y) C 1  ⊢ Good τ H s (C * ‖inter H V ↑y‖ ^ 0) (expz (H + V) (↑0 * ↑y))
  | zero => simpa using h
  | succ k ih =>
    --> ih : ∀ {s : ℝ}, 0 ≤ s → Good τ H (s + ↑k * y) C 1 → Good τ H s (C * ‖inter H V ↑y‖ ^ k) (expz (H + V) (↑k * ↑y))
    --> h : Good τ H (s + ↑(k + 1) * y) C 1
    --> ⊢ Good τ H s (C * ‖inter H V ↑y‖ ^ (k + 1)) (expz (H + V) (↑(k + 1) * ↑y))
    rw [Nat.cast_succ, add_one_mul, ← add_assoc, add_right_comm] at h
    --> h : Good τ H (s + y + ↑k * y) C 1
    have e := ((ih (add_nonneg hs hy) h).mul (by positivity) (inter H V y)).expz_mul hH (by positivity) hs hy
    --> e : Good τ H s (C * ‖inter H V ↑y‖ ^ k * ‖inter H V ↑y‖) (expz H ↑y * (inter H V ↑y * expz (H + V) (↑k * ↑y)))
    have e' : expz H y * inter H V y = expz (H + V) y := by
      rw [inter, ← mul_assoc, ← expz_add, add_neg_cancel, expz_zero, one_mul]
    rwa [mul_assoc C, ← pow_succ, ← mul_assoc, e', ← expz_add, add_comm (y : ℂ), ← add_one_mul, ← Nat.cast_succ] at e

open Filter in
theorem Good.exp_add (h : Good τ H 1 C 1) (hH : star H = H) (hC : 0 ≤ C) (V X : A) :
    ‖τ (X * NormedSpace.exp (H + V))‖ ≤ C * Real.exp ‖V‖ * ‖X‖ := by
  have hd : HasDerivAt (inter H V) V 0 :=
    (((hasDerivAt_expz H _).scomp (0 : ℂ) (hasDerivAt_neg 0)).mul (hasDerivAt_expz (H + V) 0)).congr_deriv (by simp)
  have h0 : Tendsto (fun k : ℕ => (k : ℂ)⁻¹) atTop (nhdsWithin 0 {0}ᶜ) :=
    tendsto_nhdsWithin_iff.2 ⟨tendsto_inv_atTop_nhds_zero_nat, (eventually_ne_atTop 0).mono (by simp)⟩
  refine ge_of_tendsto (((hd.tendsto_slope_zero.comp h0).norm.rexp.const_mul C).mul_const ‖X‖) ?_
  --> ⊢ ∀ᶠ (c : ℕ) in atTop, ‖τ (X * NormedSpace.exp (H + V))‖ ≤ C * Real.exp ‖((fun t => t⁻¹ • (inter H V (0 + t) - inter H V 0)) ∘ fun k => (↑k)⁻¹) c‖ * ‖X‖
  filter_upwards [eventually_ne_atTop 0] with k hk
  --> k : ℕ;  hk : k ≠ 0  ⊢ ‖τ (X * NormedSpace.exp (H + V))‖ ≤ C * Real.exp ‖… k‖ * ‖X‖
  have e := Good.steps (τ := τ) (y := (k : ℝ)⁻¹) hH hC (by positivity) V k le_rfl (by simpa [hk] using h) X 1
  --> e : ‖τ (X * expz H ↑0 * 1 * expz (H + V) (↑k * ↑(↑k)⁻¹))‖ ≤ C * ‖inter H V ↑(↑k)⁻¹‖ ^ k * ‖X‖ * ‖1‖
  simp only [Complex.ofReal_zero, expz_zero, mul_one, norm_one, Complex.ofReal_inv, Complex.ofReal_natCast] at e
  --> e : ‖τ (X * expz (H + V) (↑k * (↑k)⁻¹))‖ ≤ C * ‖inter H V (↑k)⁻¹‖ ^ k * ‖X‖
  rw [mul_inv_cancel₀ (Nat.cast_ne_zero.2 hk), expz, one_smul] at e
  --> e : ‖τ (X * NormedSpace.exp (H + V))‖ ≤ C * ‖inter H V (↑k)⁻¹‖ ^ k * ‖X‖
  rw [Function.comp_apply, inv_inv, zero_add, norm_smul, Complex.norm_natCast, Real.exp_nat_mul,
    show inter H V 0 = 1 by simp [inter]]
  --> ⊢ ‖τ (X * NormedSpace.exp (H + V))‖ ≤ C * Real.exp ‖inter H V (↑k)⁻¹ - 1‖ ^ k * ‖X‖
  refine e.trans ?_
  --> ⊢ C * ‖inter H V (↑k)⁻¹‖ ^ k * ‖X‖ ≤ C * Real.exp ‖inter H V (↑k)⁻¹ - 1‖ ^ k * ‖X‖
  gcongr
  --> ⊢ ‖inter H V (↑k)⁻¹‖ ≤ Real.exp ‖inter H V (↑k)⁻¹ - 1‖
  grw [← Real.add_one_le_exp, ← norm_one (α := A)]
  --> ⊢ ‖inter H V (↑k)⁻¹‖ ≤ ‖inter H V (↑k)⁻¹ - 1‖ + ‖1‖
  exact norm_le_norm_sub_add _ _

end Holder

/-! ### Entire functions of exponential type are smooth -/

section Entire

open Weak

variable {R E : Type*} [NormedAddCommGroup R] [NormedSpace ℂ R] [NormedAddCommGroup E] [NormedSpace ℂ E]
  {F : R → E} {C r : ℝ} {n : ℕ}

theorem schwarz (hd : Differentiable ℂ F) (hC : 0 ≤ C) (hF : ∀ V, ‖F V‖ ≤ C * Real.exp ‖V‖) {B : R}
    (hB : ‖B‖ < r) (V : R) : ‖F (B + V) - F V‖ ≤ 2 * (C * Real.exp (‖V‖ + r)) / r * ‖B‖ := by
  have hr := (norm_nonneg B).trans_lt hB
  --> hr : 0 < r
  have h (W : R) (hW : W ∈ Metric.ball V r) : ‖F W‖ ≤ C * Real.exp (‖V‖ + r) := by
    grw [hF, norm_lt_of_mem_ball hW]
  have e := Complex.dist_le_div_mul_dist_of_mapsTo_ball (c := V) (z := B + V) (R₁ := r)
    (R₂ := 2 * (C * Real.exp (‖V‖ + r))) hd.differentiableOn (fun W hW => ?_) (by simpa using hB)
  --> e : dist (F (B + V)) (F V) ≤ 2 * (C * Real.exp (‖V‖ + r)) / r * dist (B + V) V
  · rwa [dist_eq_norm, dist_add_self_left] at e
  --> W : R;  hW : W ∈ Metric.ball V r  ⊢ F W ∈ Metric.closedBall (F V) (2 * (C * Real.exp (‖V‖ + r)))
  · rw [mem_closedBall_iff_norm, two_mul]
    --> ⊢ ‖F W - F V‖ ≤ C * Real.exp (‖V‖ + r) + C * Real.exp (‖V‖ + r)
    exact norm_sub_le_of_le (h W hW) (h V (Metric.mem_ball_self hr))

theorem norm_dds_le (hr : 0 < r) (J₀ : Cfg n) (L : List (Idx n)) (hd : Differentiable ℂ F) (hC : 0 ≤ C)
    (hF : ∀ V, ‖F V‖ ≤ C * Real.exp ‖V‖) (B : Idx n → Bool → R) (h0 : ∀ I, B I (J₀ I) = 0)
    (hB : ∀ I b, ‖B I b‖ ≤ r * cc I) :
    ‖dds L (fun J => F (∑ I, B I (J I))) J₀‖ ≤ C * gain (2 / 13 * Real.exp (r * 13)) L := by
  induction L generalizing F C B with
  --> ⊢ ‖dds [] (fun J => F (∑ I, B I (J I))) J₀‖ ≤ C * gain (2 / 13 * Real.exp (r * 13)) []
  | nil => simpa [dds_nil, gain_nil, h0] using hF 0
  | cons I L ih =>
    --> I : Idx n
    --> ih : ∀ {F : R → E} {C : ℝ}, Differentiable ℂ F → 0 ≤ C → (∀ (V : R), ‖F V‖ ≤ C * Real.exp ‖V‖) → ∀ (B : Idx n → Bool → R), (∀ (I : Idx n), B I (J₀ I) = 0) → (∀ (I : Idx n) (b : Bool), ‖B I b‖ ≤ r * cc I) → ‖dds L (fun J => F (∑ I, B I (J I))) J₀‖ ≤ C * gain (2 / 13 * Real.exp (r * 13)) L
    --> ⊢ ‖dds (I :: L) (fun J => F (∑ I, B I (J I))) J₀‖ ≤ C * gain (2 / 13 * Real.exp (r * 13)) (I :: L)
    have hc := cc_nonneg I
    --> hc : 0 ≤ cc I
    have e : (dd I fun J => F (∑ K, B K (J K))) = fun J =>
        (fun V => (2⁻¹ : ℂ) • (F (B I true + V) - F (B I false + V))) (∑ K, if K = I then 0 else B K (J K)) := by
      have e1 (J : Cfg n) : ∑ K, B K (J K) = B I (J I) + ∑ K, if K = I then 0 else B K (J K) := by
        rw [Finset.sum_ite, Finset.sum_const_zero, zero_add, Finset.filter_ne',
          ← Finset.add_sum_erase _ _ (Finset.mem_univ I)]
      have e2 (J : Cfg n) (K : Idx n) :
          (if K = I then 0 else B K (flipCfg I J K)) = if K = I then 0 else B K (J K) :=
        ite_congr rfl (fun _ => rfl) fun h => by rw [flipCfg, Function.update_of_ne h]
      funext J
      --> J : Cfg n  ⊢ dd I (fun J => F (∑ K, B K (J K))) J = …
      rw [dd, e1, e1]
      --> ⊢ (Problem.sign (J I) / 2) • (F (B I (J I) + ∑ K, if K = I then 0 else B K (J K)) - F (B I (flipCfg I J I) + ∑ K, if K = I then 0 else B K (flipCfg I J K))) = …
      simp only [e2]
      --> ⊢ (Problem.sign (J I) / 2) • (… - F (B I (flipCfg I J I) + ∑ K, if K = I then 0 else B K (J K))) = 2⁻¹ • (F (B I true + ∑ K, if K = I then 0 else B K (J K)) - F (B I false + ∑ K, if K = I then 0 else B K (J K)))
      rw [flipCfg, Function.update_self]
      --> ⊢ (Problem.sign (J I) / 2) • (… - F ((B I !J I) + ∑ K, if K = I then 0 else B K (J K))) = …
      cases J I <;> simp only [Problem.sign, Bool.not_false, Bool.not_true, Bool.false_eq_true, ↓reduceIte] <;> module
    rw [dds_cons, gain_cons, ← mul_assoc, e]
    --> ⊢ ‖dds L (fun J => (fun V => 2⁻¹ • (F (B I true + V) - F (B I false + V))) (∑ K, if K = I then 0 else B K (J K))) J₀‖ ≤ C * (2 / 13 * Real.exp (r * 13) * cc I) * gain (2 / 13 * Real.exp (r * 13)) L
    refine ih (F := fun V => (2⁻¹ : ℂ) • (F (B I true + V) - F (B I false + V))) (by fun_prop) (by positivity)
      (fun V => ?_) (fun K b => if K = I then 0 else B K b) (by simp [h0]) fun K b => ?_
    --> V : R
    --> ⊢ ‖2⁻¹ • (F (B I true + V) - F (B I false + V))‖ ≤ C * (2 / 13 * Real.exp (r * 13) * cc I) * Real.exp ‖V‖
    · have h (b : Bool) : ‖F (B I b + V) - F V‖ ≤ C * (2 / 13 * Real.exp (r * 13) * cc I) * Real.exp ‖V‖ := by
        have h13 : ‖B I b‖ < r * 13 := (hB I b).trans_lt (by gcongr; /-> ⊢ cc I < 13 -/ linarith [cc_le_const I])
        grw [schwarz hd hC hF h13, hB, Real.exp_add]
        --> ⊢ 2 * (C * (Real.exp ‖V‖ * Real.exp (r * 13))) / (r * 13) * (r * cc I) ≤ …
        exact le_of_eq (by field_simp)
      rw [norm_smul, norm_inv, Complex.norm_two, inv_mul_le_iff₀ two_pos, two_mul, ← sub_sub_sub_cancel_right _ _ (F V)]
      --> ⊢ ‖F (B I true + V) - F V - (F (B I false + V) - F V)‖ ≤ … + C * (2 / 13 * Real.exp (r * 13) * cc I) * Real.exp ‖V‖
      exact norm_sub_le_of_le (h true) (h false)
    --> K : Idx n;  b : Bool  ⊢ ‖if K = I then 0 else B K b‖ ≤ r * cc K
    · refine le_trans ?_ (hB K b)
      --> ⊢ ‖if K = I then 0 else B K b‖ ≤ ‖B K b‖
      split_ifs <;> simp

end Entire

/-! ### The Gibbs functional -/

open scoped Matrix.Norms.L2Operator

variable {n : ℕ}

theorem norm_entry_le (X : Problem.Operator n) (i : Idx n) : ‖X i i‖ ≤ ‖X‖ := by
  simpa using (PiLp.norm_apply_le _ i).trans (Matrix.l2_opNorm_mulVec X (EuclideanSpace.single i 1))

theorem norm_trace_le (β : ℝ) (J : Cfg n) (X : Problem.Operator n) :
    ‖(X * ev J (expz (Ham n) β)).trace‖ ≤ (∑ i, Real.exp (β * eig J i)) * ‖X‖ := by
  have h : ‖RO.mk fun _ => X‖ ≤ ‖X‖ := RO.norm_le_iff.2 fun J => by rw [ev_mk]
  --> h : ‖RO.mk fun x => X‖ ≤ ‖X‖
  have e := trace_diagz J (RO.mk (fun _ => X) * expz (Ham n) β)
  --> e : Matrix.trace ((diagz J) ((RO.mk fun x => X) * expz (Ham n) ↑β)) = Matrix.trace ((ev J) ((RO.mk fun x => X) * expz (Ham n) ↑β))
  rw [map_mul, map_mul, ev_mk, diagz_expz] at e
  --> e : Matrix.trace ((diagz J) (RO.mk fun x => X) * Matrix.diagonal fun i => Complex.exp (↑β * ↑(eig J i))) = Matrix.trace (X * (ev J) (expz (Ham n) ↑β))
  rw [← e, mul_comm _ ‖X‖, Finset.mul_sum]
  --> ⊢ ‖Matrix.trace ((diagz J) (RO.mk fun x => X) * Matrix.diagonal fun i => Complex.exp (↑β * ↑(eig J i)))‖ ≤ ∑ i, ‖X‖ * Real.exp (β * eig J i)
  refine norm_sum_le_of_le _ fun i _ => ?_
  --> i : Finset (Fin n);  x✝ : i ∈ Finset.univ  ⊢ ‖Matrix.diag … i‖ ≤ ‖X‖ * Real.exp (β * eig J i)
  rw [Matrix.diag_apply, Matrix.mul_diagonal, ← Complex.ofReal_mul]
  --> ⊢ ‖(diagz J) (RO.mk fun x => X) i i * Complex.exp ↑(β * eig J i)‖ ≤ ‖X‖ * Real.exp (β * eig J i)
  exact norm_mul_le_of_le ((norm_entry_le _ i).trans ((norm_diagz_le J _).trans h)) (Complex.norm_exp_ofReal _).le

def traceL (n : ℕ) : Problem.Operator n →L[ℂ] ℂ :=
  ⟨Matrix.traceLinearMap (Idx n) ℂ ℂ, continuous_id.matrix_trace⟩

theorem traceL_apply (X : Problem.Operator n) : traceL n X = X.trace := rfl

theorem exists_pairing {A : Type*} [CStarAlgebra A] (τ : A →L[ℂ] ℂ) :
    ∃ T : A →L[ℂ] A →L[ℂ] ℂ, ∀ X Y, T X Y = τ (Y * X) :=
  ⟨(ContinuousLinearMap.compL ℂ A A ℂ τ).comp (ContinuousLinearMap.mul ℂ A).flip, fun _ _ => rfl⟩

theorem smooth_exp {A : Type*} [CStarAlgebra A] [Nontrivial A] {τ : A →L[ℂ] ℂ} {β : ℝ} (hβ : 0 < β)
    {H : Cfg n → A} {w : Cfg n → ℝ} (hH : ∀ J, star (H J) = H J) (hw : ∀ J, 0 ≤ w J)
    (h : ∀ J, Good τ (H J) 1 (w J) 1) (B : Idx n → Bool → A) (e : ∀ J, H J = ∑ I, B I (J I))
    (hB : ∀ I b, ‖B I b‖ ≤ β * cc I) : ∃ W : Cfg n → A →L[ℂ] ℂ,
      Smooth (2 / 13 * Real.exp (2 * β * 13)) w W ∧ ∀ J X, W J X = τ (X * NormedSpace.exp (H J)) := by
  obtain ⟨T, hT⟩ := exists_pairing τ
  --> T : A →L[ℂ] A →L[ℂ] ℂ;  hT : ∀ (X Y : A), (T X) Y = τ (Y * X)
  refine ⟨fun J => T (NormedSpace.exp (H J)), Weak.smooth_def.2 fun L J => ?_, fun J => hT _⟩
  --> L : List (Idx n);  J : Cfg n
  --> ⊢ ‖Weak.dds L (fun J => T (NormedSpace.exp (H J))) J‖ ≤ w J * Weak.gain (2 / 13 * Real.exp (2 * β * 13)) L
  have hd : Differentiable ℂ (NormedSpace.exp : A → A) := fun X => (NormedSpace.exp_analytic X).differentiableAt
  have key := norm_dds_le (F := fun V => T (NormedSpace.exp (H J + V))) (mul_pos two_pos hβ) J L
    (T.differentiable.comp (hd.comp (differentiable_id.const_add _))) (hw J) (fun V => ?_)
    (fun I b => B I b - B I (J I)) (fun I => sub_self _) fun I b => ?_
  --> key : ‖Weak.dds L (fun J_1 => T (NormedSpace.exp (H J + ∑ I, (B I (J_1 I) - B I (J I))))) J‖ ≤ w J * Weak.gain (2 / 13 * Real.exp (2 * β * 13)) L
  · simpa only [Finset.sum_sub_distrib, ← e, add_sub_cancel] using key
  --> V : A  ⊢ ‖T (NormedSpace.exp (H J + V))‖ ≤ w J * Real.exp ‖V‖
  · refine ContinuousLinearMap.opNorm_le_bound _ (mul_nonneg (hw J) (Real.exp_nonneg _)) fun X => ?_
    --> X : A  ⊢ ‖(T (NormedSpace.exp (H J + V))) X‖ ≤ w J * Real.exp ‖V‖ * ‖X‖
    rw [hT]
    --> ⊢ ‖τ (X * NormedSpace.exp (H J + V))‖ ≤ w J * Real.exp ‖V‖ * ‖X‖
    exact (h J).exp_add (hH J) (hw J) V X
  --> I : Idx n;  b : Bool  ⊢ ‖B I b - B I (J I)‖ ≤ 2 * β * cc I
  · exact (norm_sub_le_of_le (hB _ _) (hB _ _)).trans_eq (by ring)

theorem norm_tr_le {β : ℝ} (hβ : 0 < β) (X : RO n) :
    ‖tr (expz (Ham n) β * X)‖ ≤ ZZ n β * wn (2 / 13 * Real.exp (2 * β * 13)) X := by
  have hev (J : Cfg n) : NormedSpace.exp ((β : ℂ) • ev J (Ham n)) = ev J (expz (Ham n) β) :=
    (map_expz _ (continuous_ev J) _ _).symm
  obtain ⟨W, hW, e⟩ := smooth_exp (A := Problem.Operator n) (τ := traceL n) (H := fun J => (β : ℂ) • ev J (Ham n))
    (w := fun J => ∑ i, Real.exp (β * eig J i)) hβ
    (fun J => by rw [star_smul, ← map_star, star_Ham, Complex.star_def, Complex.conj_ofReal])
    (fun J => by positivity)
    (fun J X B => by
      --> J : Cfg n;  X B : Problem.Operator n
      --> ⊢ ‖(traceL n) (X * expz (↑β • (ev J) (Ham n)) ↑1 * B * 1)‖ ≤ (∑ i, Real.exp (β * eig J i)) * ‖X‖ * ‖B‖
      rw [mul_one, expz, Complex.ofReal_one, one_smul, hev, mul_right_comm _ ‖X‖, mul_assoc _ ‖B‖]
      --> ⊢ ‖(traceL n) (X * (ev J) (expz (Ham n) ↑β) * B)‖ ≤ (∑ i, Real.exp (β * eig J i)) * (‖B‖ * ‖X‖)
      grw [← norm_mul_le B X]
      --> ⊢ ‖(traceL n) (X * (ev J) (expz (Ham n) ↑β) * B)‖ ≤ (∑ i, Real.exp (β * eig J i)) * ‖B * X‖
      exact (congrArg norm (Matrix.trace_mul_cycle _ _ _)).trans_le (norm_trace_le β J (B * X)))
    (fun I b => (β : ℂ) • (cc I : ℂ) • Problem.sign b • ev (fun _ => true) (Gam I))
    (fun J => by
      --> J : Cfg n
      --> ⊢ ↑β • (ev J) (Ham n) = ∑ I, ↑β • ↑(cc I) • Problem.sign (J I) • (ev fun x => true) (Gam I)
      have hG (I : Idx n) : ev J (Gam I) = ev (fun _ => true) (Gam I) := by
        simp only [Gam, map_smul, map_list_prod, List.map_map, Function.comp_def, ev_gam]
      --> hG : ∀ (I : Idx n), (ev J) (Gam I) = (ev fun x => true) (Gam I)
      simp only [Ham_eq, map_sum, map_smul, map_mul, ev_eps, smul_one_mul, hG, Finset.smul_sum])
    (fun I b => by
      --> I : Idx n;  b : Bool  ⊢ ‖↑β • ↑(cc I) • Problem.sign b • (ev fun x => true) (Gam I)‖ ≤ β * cc I
      have hb : ‖Problem.sign b‖ = 1 := by cases b <;> simp [Problem.sign]
      have hc := cc_nonneg I
      --> hc : 0 ≤ cc I
      grw [norm_smul, norm_smul, norm_smul, norm_ev_le, norm_Gam_le]
      --> ⊢ ‖↑β‖ * (‖↑(cc I)‖ * (‖Problem.sign b‖ * 1)) ≤ β * cc I
      rw [hb, Complex.norm_of_nonneg hβ.le, Complex.norm_of_nonneg hc, mul_one, mul_one])
  --> W : Cfg n → Problem.Operator n →L[ℂ] ℂ
  --> hW : Smooth (2 / 13 * Real.exp (2 * β * 13)) (fun J => ∑ i, Real.exp (β * eig J i)) W
  --> e : ∀ (J : Cfg n) (X : Problem.Operator n), (W J) X = (traceL n) (X * NormedSpace.exp (↑β • (ev J) (Ham n)))
  refine le_trans (le_of_eq (congrArg _ ?_)) (le_wn hW X)
  --> ⊢ tr (expz (Ham n) ↑β * X) = ∑ J, (W J) ((ev J) X)
  rw [tr_mul_comm, tr_def]
  --> ⊢ ∑ J, Matrix.trace ((ev J) (X * expz (Ham n) ↑β)) = ∑ J, (W J) ((ev J) X)
  refine Finset.sum_congr rfl fun J _ => ?_
  --> J : Cfg n;  x✝ : J ∈ Finset.univ  ⊢ Matrix.trace ((ev J) (X * expz (Ham n) ↑β)) = (W J) ((ev J) X)
  rw [map_mul, ← hev]
  --> ⊢ Matrix.trace ((ev J) X * NormedSpace.exp (↑β • (ev J) (Ham n))) = (W J) ((ev J) X)
  exact (e J _).symm

end

end Gib

theorem gibbs_le_wn {β : ℝ} (hβ : 0 < β) :
    ∃ ℓ C : ℝ, 0 ≤ ℓ ∧ 0 ≤ C ∧ ∀ (n : ℕ) (X : RO n), ‖gibbs β X‖ ≤ C * wn ℓ X := by
  refine ⟨2 / 13 * Real.exp (2 * β * 13), 1, by positivity, zero_le_one, fun n X => ?_⟩
  --> n : ℕ;  X : RO n  ⊢ ‖gibbs β X‖ ≤ 1 * wn (2 / 13 * Real.exp (2 * β * 13)) X
  rw [gibbs, tr_expz, norm_div, Complex.norm_of_nonneg (ZZ_pos n β).le, div_le_iff₀' (ZZ_pos n β), one_mul]
  --> ⊢ ‖tr (expz (Ham n) ↑β * X)‖ ≤ ZZ n β * wn (2 / 13 * Real.exp (2 * β * 13)) X
  exact Gib.norm_tr_le hβ X

end SYK

end

section -- S.Strong





/-! Negligible operators annihilate smooth vectors. -/

set_option autoImplicit false

namespace SYK

open Filter

theorem smoothVec_Omega {β : ℝ} (hβ : 0 < β) : ∃ ℓ C : ℝ, 0 ≤ ℓ ∧ 0 ≤ C ∧ ∀ n, SmoothVec ℓ C (Omega n β) := by
  simpa only [SmoothVec, ex_Omega] using gibbs_le_wn hβ

protected theorem SmoothVec.mul {n : ℕ} {ℓ C ℓ' C' : ℝ} {Ψ A : RO n} (h : SmoothVec ℓ C Ψ) (hℓ : 0 ≤ ℓ)
    (hC : 0 ≤ C) (hA : Sm ℓ' C' A) : SmoothVec (ℓ + 2 * ℓ') (C * C' ^ 2) (A * Ψ) := by
  intro X
  --> X : RO n  ⊢ ‖ex (A * Ψ) X‖ ≤ C * C' ^ 2 * wn (ℓ + 2 * ℓ') X
  have h1 := hA.const_nonneg
  --> h1 : 0 ≤ C'
  grw [ex_mul, h _, hA.wn_mul_right hℓ, hA.star.wn_mul_left (add_nonneg hℓ hA.nonneg)]
  --> ⊢ C * (C' * (C' * wn (ℓ + ℓ' + ℓ') X)) ≤ C * C' ^ 2 * wn (ℓ + 2 * ℓ') X
  exact le_of_eq (by ring_nf)

/-- A uniformly smooth family of vectors. -/
def SmoothFam {ι : Type} {N : ι → ℕ} (Ψ : ∀ i, RO (N i)) : Prop :=
  ∃ ℓ C : ℝ, 0 ≤ ℓ ∧ 0 ≤ C ∧ ∀ i, SmoothVec ℓ C (Ψ i)

variable {ι : Type} {N : ι → ℕ} {A X Ψ : ∀ i, RO (N i)}

theorem smoothFam_Omega {β : ℝ} (hβ : 0 < β) : SmoothFam fun i => Omega (N i) β := by
  obtain ⟨ℓ, C, hℓ, hC, h⟩ := smoothVec_Omega hβ
  --> ℓ C : ℝ;  hℓ : 0 ≤ ℓ;  hC : 0 ≤ C;  h : ∀ (n : ℕ), SmoothVec ℓ C (Omega n β)
  exact ⟨ℓ, C, hℓ, hC, fun i => h _⟩

protected theorem SmoothFam.mul (h : SmoothFam Ψ) (hA : Tame A) : SmoothFam fun i => A i * Ψ i := by
  obtain ⟨ℓ, C, hℓ, hC, h⟩ := h
  --> ℓ C : ℝ;  hℓ : 0 ≤ ℓ;  hC : 0 ≤ C;  h : ∀ (i : ι), SmoothVec ℓ C (Ψ i)
  obtain ⟨ℓ', C', hℓ', hC', h'⟩ := hA
  --> ℓ' C' : ℝ;  hℓ' : 0 ≤ ℓ';  hC' : 0 ≤ C';  h' : ∀ (i : ι), Sm ℓ' C' (A i)
  exact ⟨ℓ + 2 * ℓ', C * C' ^ 2, by positivity, by positivity, fun i => (h i).mul hℓ hC (h' i)⟩

theorem Negl.tendsto_ex (hX : Negl X) (hΨ : SmoothFam Ψ) :
    Tendsto (fun i => ex (Ψ i) (X i)) (comap N atTop) (nhds 0) := by
  obtain ⟨ℓ, C, hℓ, hC, h⟩ := hΨ
  --> ℓ C : ℝ;  hℓ : 0 ≤ ℓ;  hC : 0 ≤ C;  h : ∀ (i : ι), SmoothVec ℓ C (Ψ i)
  exact squeeze_zero_norm (fun i => h i (X i)) (by simpa only [mul_zero] using (hX ℓ hℓ).const_mul C)

theorem Negl.tendsto_vec (hX : Negl X) (hT : Tame X) (hΨ : SmoothFam Ψ) :
    Tendsto (fun i => ‖vec (X i * Ψ i)‖) (comap N atTop) (nhds 0) := by
  simpa only [ex_star_mul_self, Complex.norm_real, norm_pow, norm_norm, Real.sqrt_sq (norm_nonneg _),
    norm_zero, Real.sqrt_zero] using ((hX.mul_left hT.star).tendsto_ex hΨ).norm.sqrt

/-- On smooth vectors the force is bounded by 10. -/
theorem zeta_bounded {ℓ C ε : ℝ} (hℓ : 0 ≤ ℓ) (hC : 0 ≤ C) (hε : 0 < ε) (T : ℝ) :
    ∀ᶠ n : ℕ in atTop, ∀ (Ψ : RO n) (θ : Idx n → ℝ) (a : Fin n) (t : ℝ), SmoothVec ℓ C Ψ → (∀ I, |θ I| ≤ 1) →
      |t| ≤ T → ‖vec (evol (Ham n) t (zeta θ a) * Ψ)‖ ≤ 10 * ‖vec Ψ‖ + ε := by
  obtain ⟨K, hK, h⟩ := wn_zeta_sq (ℓ := ℓ + 2 * |T|) (by positivity)
  --> K : ℝ;  hK : 0 ≤ K
  --> h : ∀ (n : ℕ) (θ : Idx n → ℝ) (a : Fin n), (∀ (I : Idx n), |θ I| ≤ 1) → ∃ k, 0 ≤ k ∧ k ≤ 100 ∧ wn (ℓ + 2 * |T|) (zeta θ a * zeta θ a - ↑k • 1) ≤ K / ↑n
  filter_upwards [(tendsto_const_div_atTop_nhds_zero_nat (C * K)).eventually_le_const (pow_pos hε 2)]
    with n hn Ψ θ a t hΨ hθ ht
  --> n : ℕ;  hn : C * K / ↑n ≤ ε ^ 2;  Ψ : RO n;  θ : Idx n → ℝ;  a : Fin n;  t : ℝ;  hΨ : SmoothVec ℓ C Ψ
  --> hθ : ∀ (I : Idx n), |θ I| ≤ 1;  ht : |t| ≤ T
  obtain ⟨k, hk0, hk, h⟩ := h n θ a hθ
  --> k : ℝ;  hk0 : 0 ≤ k;  hk : k ≤ 100;  h : wn (ℓ + 2 * |T|) (zeta θ a * zeta θ a - ↑k • 1) ≤ K / ↑n
  have h1 := hΨ (evol (Ham n) t (star (zeta θ a) * zeta θ a - (k : ℂ) • 1))
  --> h1 : ‖ex Ψ (evol (Ham n) t (star (zeta θ a) * zeta θ a - ↑k • 1))‖ ≤ C * wn ℓ (evol (Ham n) t (star (zeta θ a) * zeta θ a - ↑k • 1))
  grw [wn_evol hℓ (ht.trans (le_abs_self T))] at h1
  --> h1 : … ≤ C * wn (ℓ + 2 * |T|) …
  rw [evol_sub, evol_mul, ← star_evol star_Ham, evol_smul, evol_one, ex_sub, ex_star_mul_self, ex_smul, ex_one,
    ← Complex.ofReal_mul, ← Complex.ofReal_sub, Complex.norm_real, star_zeta] at h1
  --> h1 : ‖‖vec (evol (Ham n) t (zeta θ a) * Ψ)‖ ^ 2 - k * ‖vec Ψ‖ ^ 2‖ ≤ C * wn (ℓ + 2 * |T|) (zeta θ a * zeta θ a - ↑k • 1)
  grw [h, ← mul_div_assoc, hn, ← Real.le_norm_self, hk] at h1
  --> h1 : ‖vec (evol (Ham n) t (zeta θ a) * Ψ)‖ ^ 2 - 100 * ‖vec Ψ‖ ^ 2 ≤ ε ^ 2
  refine (sq_le_sq₀ (norm_nonneg _) (by positivity)).1 ?_
  --> ⊢ ‖vec (evol (Ham n) t (zeta θ a) * Ψ)‖ ^ 2 ≤ (10 * ‖vec Ψ‖ + ε) ^ 2
  linarith [mul_nonneg hε.le (norm_nonneg (vec Ψ))]

/-- `X ↦ vec (X * Ψ)` as a continuous linear map. -/
noncomputable def actL {n : ℕ} (Ψ : RO n) : RO n →L[ℂ] EuclideanSpace ℂ (Pt n) :=
  vec.comp (LinearMap.toContinuousLinearMap (LinearMap.mulRight ℂ Ψ))

theorem actL_apply {n : ℕ} (Ψ X : RO n) : actL Ψ X = vec (X * Ψ) := rfl

theorem norm_map_avg_le {n : ℕ} {E : Type*} [NormedAddCommGroup E] [NormedSpace ℂ E] (f : RO n →L[ℂ] E)
    {X : Fin n → RO n} {C : ℝ} (hC : 0 ≤ C) (h : ∀ a, ‖f (X a)‖ ≤ C) : ‖f (avg X)‖ ≤ C := by
  rw [avg, f.map_smul, map_sum, norm_smul, norm_inv, Complex.norm_natCast]
  --> ⊢ (↑n)⁻¹ * ‖∑ x, f (X x)‖ ≤ C
  refine inv_mul_le_of_le_mul₀ n.cast_nonneg hC ((norm_sum_le_of_le _ fun a _ => h a).trans ?_)
  --> ⊢ ∑ b, C ≤ ↑n * C
  simp

theorem gamT_lipschitz {ℓ C ε : ℝ} (hℓ : 0 ≤ ℓ) (hC : 0 ≤ C) (hε : 0 < ε) (T : ℝ) :
    ∀ᶠ n : ℕ in atTop, ∀ (Ψ : RO n) (a : Fin n) (t t' : ℝ), SmoothVec ℓ C Ψ → |t| ≤ T → |t'| ≤ T →
      ‖vec ((gamT a t - gamT a t') * Ψ)‖ ≤ 10 * |t - t'| * ‖vec Ψ‖ + ε := by
  obtain ⟨η, hη, hη'⟩ := exists_pos_mul_lt hε (T + T)
  --> η : ℝ;  hη : 0 < η;  hη' : (T + T) * η < ε
  filter_upwards [zeta_bounded hℓ hC hη T] with n h Ψ a t t' hΨ ht ht'
  --> n : ℕ
  --> h : ∀ (Ψ : RO n) (θ : Idx n → ℝ) (a : Fin n) (t : ℝ), SmoothVec ℓ C Ψ → (∀ (I : Idx n), |θ I| ≤ 1) → |t| ≤ T → ‖vec (evol (Ham n) t (zeta θ a) * Ψ)‖ ≤ 10 * ‖vec Ψ‖ + η
  --> Ψ : RO n;  a : Fin n;  t t' : ℝ;  hΨ : SmoothVec ℓ C Ψ;  ht : |t| ≤ T;  ht' : |t'| ≤ T
  rw [← actL_apply, gamT, gamT, evol_sub_evol_time,
    ← (actL Ψ).intervalIntegral_comp_comm (Continuous.intervalIntegrable (by fun_prop) _ _)]
  --> ⊢ ‖∫ (x : ℝ) in t'..t, (actL Ψ) (evol (Ham n) x (Complex.I • comm (Ham n) (gam a)))‖ ≤ 10 * |t - t'| * ‖vec Ψ‖ + ε
  refine (intervalIntegral.norm_integral_le_of_norm_le_const (C := 10 * ‖vec Ψ‖ + η) fun r hr => ?_).trans ?_
  --> r : ℝ;  hr : r ∈ Set.uIoc t' t
  --> ⊢ ‖(actL Ψ) (evol (Ham n) r (Complex.I • comm (Ham n) (gam a)))‖ ≤ 10 * ‖vec Ψ‖ + η
  · exact h Ψ (wt 1 1) a r hΨ abs_wt_one_le
      (abs_le.2 (Set.uIcc_subset_Icc (abs_le.1 ht') (abs_le.1 ht) (Set.uIoc_subset_uIcc hr)))
  --> ⊢ (10 * ‖vec Ψ‖ + η) * |t - t'| ≤ 10 * |t - t'| * ‖vec Ψ‖ + ε
  · linarith [mul_le_mul_of_nonneg_right ((abs_sub t t').trans (add_le_add ht ht')) hη.le]

/-- On smooth vectors the bilocal field is Lipschitz in time. -/
theorem MM_lipschitz {ℓ C ε : ℝ} (hℓ : 0 ≤ ℓ) (hC : 0 ≤ C) (hε : 0 < ε) (T : ℝ) :
    ∀ᶠ n : ℕ in atTop, ∀ (Ψ : RO n) (t s t' s' : ℝ), SmoothVec ℓ C Ψ → |t| ≤ T → |s| ≤ T → |t'| ≤ T → |s'| ≤ T →
      ‖vec ((MM n t s - MM n t' s') * Ψ)‖ ≤ 10 * (|t - t'| + |s - s'|) * ‖vec Ψ‖ + ε := by
  filter_upwards [gamT_lipschitz hℓ hC (half_pos hε) T,
    gamT_lipschitz (ℓ := ℓ + 2 * (2 * |T|)) (C := C * 1 ^ 2) (by positivity) (by positivity) (half_pos hε) T]
    with n h1 h2 Ψ t s t' s' hΨ ht hs ht' hs'
  --> n : ℕ
  --> h1 : ∀ (Ψ : RO n) (a : Fin n) (t t' : ℝ), SmoothVec ℓ C Ψ → |t| ≤ T → |t'| ≤ T → ‖vec ((gamT a t - gamT a t') * Ψ)‖ ≤ 10 * |t - t'| * ‖vec Ψ‖ + ε / 2
  --> h2 : ∀ (Ψ : RO n) (a : Fin n) (t t' : ℝ), SmoothVec (ℓ + 2 * (2 * |T|)) (C * 1 ^ 2) Ψ → |t| ≤ T → |t'| ≤ T → ‖vec ((gamT a t - gamT a t') * Ψ)‖ ≤ 10 * |t - t'| * ‖vec Ψ‖ + ε / 2
  --> Ψ : RO n;  t s t' s' : ℝ;  hΨ : SmoothVec ℓ C Ψ;  ht : |t| ≤ T;  hs : |s| ≤ T;  ht' : |t'| ≤ T
  --> hs' : |s'| ≤ T
  have e : MM n t s - MM n t' s' = avg fun a => gamT a t * gamT a s - gamT a t' * gamT a s' := by
    simp only [MM, avg, Finset.sum_sub_distrib, smul_sub]
  rw [e]
  --> ⊢ ‖vec ((avg fun a => gamT a t * gamT a s - gamT a t' * gamT a s') * Ψ)‖ ≤ …
  refine norm_map_avg_le (actL Ψ) (by positivity) fun a => ?_
  --> a : Fin n
  --> ⊢ ‖(actL Ψ) (gamT a t * gamT a s - gamT a t' * gamT a s')‖ ≤ 10 * (|t - t'| + |s - s'|) * ‖vec Ψ‖ + ε
  have e : (gamT a t * gamT a s - gamT a t' * gamT a s') * Ψ =
      (gamT a t - gamT a t') * (gamT a s * Ψ) + gamT a t' * ((gamT a s - gamT a s') * Ψ) := by
    simp only [sub_mul, mul_sub, mul_assoc, sub_add_sub_cancel]
  grw [actL_apply, e, vec.map_add, norm_add_le, h2 _ a t t' (hΨ.mul hℓ hC (sm_gamT a (hs.trans (le_abs_self T)))) ht ht',
    norm_vec_mul_le (gamT a s), norm_vec_mul_le (gamT a t'), h1 Ψ a s s' hΨ hs hs', norm_gamT, norm_gamT]
  --> ⊢ 10 * |t - t'| * (1 * ‖vec Ψ‖) + ε / 2 + 1 * (10 * |s - s'| * ‖vec Ψ‖ + ε / 2) ≤ …
  exact le_of_eq (by ring)

end SYK

end

section -- S.Crystal


/-! No time crystals: the bilocal field is stationary on the Gibbs vector. -/

set_option autoImplicit false

namespace SYK

namespace Crystal

open Real

theorem mul_integral_sin (E L : ℝ) : E * ∫ r in (0 : ℝ)..L, sin (r * E) = 1 - cos (L * E) := by
  rw [← intervalIntegral.integral_const_mul,
    intervalIntegral.integral_eq_sub_of_hasDerivAt (f := fun r => -cos (r * E))
      (fun r _ => (hasDerivAt_mul_const E).cos.neg.congr_deriv (by ring))
      (Continuous.intervalIntegrable (by fun_prop) _ _), zero_mul, cos_zero]
  --> ⊢ -cos (L * E) - -1 = 1 - cos (L * E)
  ring

theorem mul_integral_cos (E δ : ℝ) : E * ∫ r in (0 : ℝ)..δ, (1 - cos (r * E)) = δ * E - sin (δ * E) := by
  rw [← intervalIntegral.integral_const_mul,
    intervalIntegral.integral_eq_sub_of_hasDerivAt (f := fun r => r * E - sin (r * E))
      (fun r _ => ((hasDerivAt_mul_const E).sub (hasDerivAt_mul_const E).sin).congr_deriv (by ring))
      (Continuous.intervalIntegrable (by fun_prop) _ _), zero_mul, sin_zero]
  --> ⊢ δ * E - sin (δ * E) - (0 - 0) = δ * E - sin (δ * E)
  ring

/-- Low frequencies are controlled by the response, and high frequencies by continuity in time. -/
theorem pointwise {β δ : ℝ} (hβ : 0 < β) (hδ : 0 < δ) (E L : ℝ) : 1 - cos (L * E) ≤
    (1 / β + 2 / δ) * ((1 - exp (-(β * E))) * ∫ r in (0 : ℝ)..L, sin (r * E)) +
      4 / δ * ∫ r in (0 : ℝ)..δ, (1 - cos (r * E)) := by
  have hS := mul_integral_sin E L
  --> hS : E * ∫ (r : ℝ) in 0..L, sin (r * E) = 1 - cos (L * E)
  have hQ := mul_integral_cos E δ
  --> hQ : E * ∫ (r : ℝ) in 0..δ, 1 - cos (r * E) = δ * E - sin (δ * E)
  have hQ0 : 0 ≤ ∫ r in (0 : ℝ)..δ, (1 - cos (r * E)) :=
    intervalIntegral.integral_nonneg hδ.le fun r _ => sub_nonneg.2 (cos_le_one _)
  generalize ∫ r in (0 : ℝ)..L, sin (r * E) = S at *
  --> S : ℝ;  hS : E * S = 1 - cos (L * E)
  --> ⊢ 1 - cos (L * E) ≤ (1 / β + 2 / δ) * ((1 - rexp (-(β * E))) * S) + 4 / δ * ∫ (r : ℝ) in 0..δ, 1 - cos (r * E)
  generalize ∫ r in (0 : ℝ)..δ, (1 - cos (r * E)) = Q at *
  --> Q : ℝ;  hQ : E * Q = δ * E - sin (δ * E);  hQ0 : 0 ≤ Q
  --> ⊢ 1 - cos (L * E) ≤ (1 / β + 2 / δ) * ((1 - rexp (-(β * E))) * S) + 4 / δ * Q
  have hES : 0 ≤ E * S := hS ▸ sub_nonneg.2 (cos_le_one _)
  rcases lt_trichotomy E 0 with hE | rfl | hE
  --> hE : E < 0
  · refine le_add_of_le_of_nonneg ?_ (by positivity)
    --> ⊢ 1 - cos (L * E) ≤ (1 / β + 2 / δ) * ((1 - rexp (-(β * E))) * S)
    have h : β * (E * S) ≤ (1 - exp (-(β * E))) * S := by
      rw [← mul_assoc]
      --> ⊢ β * E * S ≤ (1 - rexp (-(β * E))) * S
      exact mul_le_mul_of_nonpos_right (by linarith only [add_one_le_exp (-(β * E))])
        (nonpos_of_mul_nonneg_right hES hE)
    calc 1 - cos (L * E) = (1 / β + 0) * (β * (E * S)) := by rw [hS]; field_simp; /-> ⊢ 1 - cos (L * E) = (1 - cos (L * E)) * (1 + β * 0) -/ ring
      _ ≤ _ := by gcongr; /-> ⊢ 0 ≤ 2 / δ -/ positivity
  --> hS : 0 * S = 1 - cos (L * 0);  hQ : 0 * Q = δ * 0 - sin (δ * 0);  hES : 0 ≤ 0 * S
  --> ⊢ 1 - cos (L * 0) ≤ (1 / β + 2 / δ) * ((1 - rexp (-(β * 0))) * S) + 4 / δ * Q
  · simp only [mul_zero, cos_zero, sub_self, neg_zero, exp_zero, zero_mul, zero_add]
    --> ⊢ 0 ≤ 4 / δ * Q
    positivity
  --> hE : 0 < E
  have hS0 : 0 ≤ S := nonneg_of_mul_nonneg_right hES hE
  have he : 0 ≤ 1 - exp (-(β * E)) := sub_nonneg.2 (exp_le_one_iff.2 (neg_nonpos.2 (by positivity)))
  rcases le_total E (2 / δ) with hb | hb
  --> hb : E ≤ 2 / δ
  · refine le_add_of_le_of_nonneg ?_ (by positivity)
    --> ⊢ 1 - cos (L * E) ≤ (1 / β + 2 / δ) * ((1 - rexp (-(β * E))) * S)
    have h : (β * E + 1) * exp (-(β * E)) ≤ 1 := by
      rw [exp_neg, mul_inv_le_iff₀ (exp_pos _), one_mul]
      --> ⊢ β * E + 1 ≤ rexp (β * E)
      exact add_one_le_exp _
    have h' : E ≤ (1 / β + E) * (1 - exp (-(β * E))) := by
      rw [div_add' _ _ _ hβ.ne', div_mul_eq_mul_div, le_div_iff₀ hβ]
      --> ⊢ E * β ≤ (1 + E * β) * (1 - rexp (-(β * E)))
      linarith only [h]
    rw [← hS, ← mul_assoc]
    --> ⊢ E * S ≤ (1 / β + 2 / δ) * (1 - rexp (-(β * E))) * S
    exact mul_le_mul_of_nonneg_right (h'.trans (by gcongr)) hS0
  --> hb : 2 / δ ≤ E
  · refine le_add_of_nonneg_of_le (by positivity) ?_
    --> ⊢ 1 - cos (L * E) ≤ 4 / δ * Q
    rw [div_le_iff₀ hδ] at hb
    --> hb : 2 ≤ E * δ
    have h : δ / 2 ≤ Q := le_of_mul_le_mul_left (by linarith only [hQ, hb, sin_le_one (δ * E)]) hE
    calc 1 - cos (L * E) ≤ 2 := by linarith only [neg_one_le_cos (L * E)]
      _ = 4 / δ * (δ / 2) := by field_simp; /-> ⊢ 2 ^ 2 = 4 -/ ring
      _ ≤ _ := by gcongr

theorem integral_le {f : ℝ → ℝ} {L T η : ℝ} (hL : |L| ≤ T) (h : ∀ r, |r| ≤ T → |f r| ≤ η) :
    ∫ r in (0 : ℝ)..L, f r ≤ η * T := by
  refine (le_norm_self _).trans ((intervalIntegral.norm_integral_le_of_norm_le_const
    fun r hr => h r (le_trans ?_ hL)).trans ?_)
  --> r : ℝ;  hr : r ∈ Set.uIoc 0 L  ⊢ |r| ≤ |L|
  · simpa only [sub_zero] using Set.abs_sub_left_of_mem_uIcc (Set.uIoc_subset_uIcc hr)
  --> ⊢ η * |L - 0| ≤ η * T
  · rw [sub_zero]
    --> ⊢ η * |L| ≤ η * T
    exact mul_le_mul_of_nonneg_left hL ((abs_nonneg _).trans (h L hL))

theorem sum_le {ι : Type} [Fintype ι] {a E : ι → ℝ} {β δ T L η η' : ℝ} (hβ : 0 < β) (hδ : 0 < δ)
    (ha : ∀ p, 0 ≤ a p) (hL : |L| ≤ T)
    (h : ∀ r, |r| ≤ T → |∑ p, a p * ((1 - exp (-(β * E p))) * sin (r * E p))| ≤ η)
    (h' : ∀ r, |r| ≤ δ → |∑ p, a p * (1 - cos (r * E p))| ≤ η') :
    ∑ p, a p * (1 - cos (L * E p)) ≤ (1 / β + 2 / δ) * (η * T) + 4 * η' := by
  refine (Finset.sum_le_sum fun p _ => mul_le_mul_of_nonneg_left (pointwise hβ hδ (E p) L) (ha p)).trans ?_
  --> ⊢ ∑ i, a i * ((1 / β + 2 / δ) * ((1 - rexp (-(β * E i))) * ∫ (r : ℝ) in 0..L, sin (r * E i)) + 4 / δ * ∫ (r : ℝ) in 0..δ, 1 - cos (r * E i)) ≤ (1 / β + 2 / δ) * (η * T) + 4 * η'
  rw [show 4 * η' = 4 / δ * (η' * δ) by field_simp]
  --> ⊢ … ≤ (1 / β + 2 / δ) * (η * T) + 4 / δ * (η' * δ)
  grw [← integral_le hL h, ← integral_le (abs_of_pos hδ).le h']
  --> ⊢ … ≤ ((1 / β + 2 / δ) * ∫ (r : ℝ) in 0..L, ∑ p, a p * ((1 - rexp (-(β * E p))) * sin (r * E p))) + 4 / δ * ∫ (r : ℝ) in 0..δ, ∑ p, a p * (1 - cos (r * E p))
  rw [intervalIntegral.integral_finsetSum fun p _ => Continuous.intervalIntegrable (by fun_prop) _ _,
    intervalIntegral.integral_finsetSum fun p _ => Continuous.intervalIntegrable (by fun_prop) _ _]
  --> ⊢ … ≤ ((1 / β + 2 / δ) * ∑ i, ∫ (x : ℝ) in 0..L, a i * ((1 - rexp (-(β * E i))) * sin (x * E i))) + 4 / δ * ∑ i, ∫ (x : ℝ) in 0..δ, a i * (1 - cos (x * E i))
  simp only [intervalIntegral.integral_const_mul, Finset.mul_sum, ← Finset.sum_add_distrib]
  --> ⊢ … ≤ ∑ x, ((1 / β + 2 / δ) * (a x * ((1 - rexp (-(β * E x))) * ∫ (x_1 : ℝ) in 0..L, sin (x_1 * E x))) + 4 / δ * (a x * ∫ (x_1 : ℝ) in 0..δ, 1 - cos (x_1 * E x)))
  exact Finset.sum_le_sum fun p _ => le_of_eq (by ring)

variable {n : ℕ}

theorem evol_mul_Omega (β r : ℝ) (X : RO n) :
    evol (Ham n) r X * Omega n β = evol (Ham n) r (X * Omega n β) := by
  rw [evol_mul, evol_Omega]

theorem autocorrelation (r : ℝ) (X : RO n) : inner ℂ (vec (evol (Ham n) r X)) (vec X) =
    ∑ p, ((‖vec X p‖ ^ 2 : ℝ) : ℂ) * Complex.exp ((r * gap p : ℝ) * Complex.I) := by
  simp only [inner_vec_evol, Complex.conj_mul', Complex.ofReal_pow, Complex.ofReal_mul]

theorem fluctuation (β r : ℝ) (X : RO n) : ∑ p, ‖vec (X * Omega n β) p‖ ^ 2 * (1 - cos (r * gap p)) =
    ‖vec ((evol (Ham n) r X - X) * Omega n β)‖ ^ 2 / 2 := by
  rw [sub_mul, evol_mul_Omega, map_sub, norm_sub_sq (𝕜 := ℂ), norm_vec_evol, autocorrelation,
    EuclideanSpace.norm_sq_eq, RCLike.re_to_complex]
  --> ⊢ … = (∑ i, ‖(vec (X * Omega n β)).ofLp i‖ ^ 2 - 2 * (∑ p, ↑(‖(vec (X * Omega n β)).ofLp p‖ ^ 2) * Complex.exp (↑(r * gap p) * Complex.I)).re + ∑ i, ‖(vec (X * Omega n β)).ofLp i‖ ^ 2) / 2
  simp only [Complex.re_sum, Complex.re_ofReal_mul, Complex.exp_ofReal_mul_I_re, mul_sub, mul_one,
    Finset.sum_sub_distrib]
  --> ⊢ ∑ x, ‖(vec (X * Omega n β)).ofLp x‖ ^ 2 - ∑ x, ‖(vec (X * Omega n β)).ofLp x‖ ^ 2 * cos (r * gap x) = (∑ x, ‖(vec (X * Omega n β)).ofLp x‖ ^ 2 - 2 * ∑ x, ‖(vec (X * Omega n β)).ofLp x‖ ^ 2 * cos (r * gap x) + ∑ x, ‖(vec (X * Omega n β)).ofLp x‖ ^ 2) / 2
  ring

theorem im_ex (β r : ℝ) (X : RO n) : (ex (Omega n β) (star (evol (Ham n) r X) * X)).im =
    ∑ p, ‖vec (X * Omega n β) p‖ ^ 2 * sin (r * gap p) := by
  rw [ex_eq_inner, mul_assoc, ← inner_vec_mul, evol_mul_Omega, autocorrelation]
  --> ⊢ (∑ p, ↑(‖(vec (X * Omega n β)).ofLp p‖ ^ 2) * Complex.exp (↑(r * gap p) * Complex.I)).im = …
  simp only [Complex.im_sum, Complex.im_ofReal_mul, Complex.exp_ofReal_mul_I_im]

theorem dissipation (β r : ℝ) (X : RO n) :
    ∑ p, ‖vec (X * Omega n β) p‖ ^ 2 * ((1 - exp (-(β * gap p))) * sin (r * gap p)) =
      (ex (Omega n β) (comm (star (evol (Ham n) r X)) X)).im := by
  have e : X * star (evol (Ham n) r X) = star (star (evol (Ham n) r (star X)) * star X) := by
    rw [star_mul, star_star, star_star, star_evol star_Ham]
  rw [comm, ex_sub, Complex.sub_im, e, ex_star, Complex.conj_im, im_ex, im_ex, sub_neg_eq_add,
    ← swapPt_involutive.bijective.sum_comp fun p => ‖vec (star X * Omega n β) p‖ ^ 2 * sin (r * gap p),
    ← Finset.sum_add_distrib]
  --> ⊢ … = ∑ x, (‖(vec (X * Omega n β)).ofLp x‖ ^ 2 * sin (r * gap x) + ‖(vec (star X * Omega n β)).ofLp (swapPt x)‖ ^ 2 * sin (r * gap (swapPt x)))
  refine Finset.sum_congr rfl fun p _ => ?_
  --> p : Pt n;  x✝ : p ∈ Finset.univ
  --> ⊢ … = ‖(vec (X * Omega n β)).ofLp p‖ ^ 2 * sin (r * gap p) + ‖(vec (star X * Omega n β)).ofLp (swapPt p)‖ ^ 2 * sin (r * gap (swapPt p))
  rw [detailed_balance, gap_swapPt, mul_neg, sin_neg]
  --> ⊢ … = … + rexp (-(β * gap p)) * ‖(vec (X * Omega n β)).ofLp p‖ ^ 2 * -sin (r * gap p)
  ring

/-- An operator that nearly commutes with its own translates, and is continuous in time, is nearly stationary. -/
theorem stationary {X : RO n} {β δ T L η η' : ℝ} (hβ : 0 < β) (hδ : 0 < δ) (hL : |L| ≤ T)
    (h : ∀ r, |r| ≤ T → ‖ex (Omega n β) (comm (star (evol (Ham n) r X)) X)‖ ≤ η)
    (h' : ∀ r, |r| ≤ δ → ‖vec ((evol (Ham n) r X - X) * Omega n β)‖ ≤ η') :
    ‖vec ((evol (Ham n) L X - X) * Omega n β)‖ ^ 2 / 2 ≤ (1 / β + 2 / δ) * (η * T) + 4 * (η' ^ 2 / 2) := by
  rw [← fluctuation]
  --> ⊢ ∑ p, ‖(vec (X * Omega n β)).ofLp p‖ ^ 2 * (1 - cos (L * gap p)) ≤ (1 / β + 2 / δ) * (η * T) + 4 * (η' ^ 2 / 2)
  refine sum_le hβ hδ (fun p => sq_nonneg _) hL (fun r hr => ?_) fun r hr => ?_
  --> r : ℝ;  hr : |r| ≤ T
  --> ⊢ |∑ p, ‖(vec (X * Omega n β)).ofLp p‖ ^ 2 * ((1 - rexp (-(β * gap p))) * sin (r * gap p))| ≤ η
  · rw [dissipation]
    --> ⊢ |(ex (Omega n β) (comm (star (evol (Ham n) r X)) X)).im| ≤ η
    exact (Complex.abs_im_le_norm _).trans (h r hr)
  --> r : ℝ;  hr : |r| ≤ δ
  --> ⊢ |∑ p, ‖(vec (X * Omega n β)).ofLp p‖ ^ 2 * (1 - cos (r * gap p))| ≤ η' ^ 2 / 2
  · rw [fluctuation, abs_of_nonneg (by positivity)]
    --> ⊢ ‖vec ((evol (Ham n) r X - X) * Omega n β)‖ ^ 2 / 2 ≤ η' ^ 2 / 2
    grw [h' r hr]

end Crystal

theorem no_time_crystal {β ε : ℝ} (hβ : 0 < β) (hε : 0 < ε) (t s T : ℝ) :
    ∀ᶠ n : ℕ in Filter.atTop, ∀ r : ℝ, |r| ≤ T →
      ‖vec ((evol (Ham n) r (MM n t s) - MM n t s) * Omega n β)‖ ≤ ε := by
  obtain ⟨ℓ, C, hℓ, hC, hΩ⟩ := smoothVec_Omega hβ
  --> ℓ C : ℝ;  hℓ : 0 ≤ ℓ;  hC : 0 ≤ C;  hΩ : ∀ (n : ℕ), SmoothVec ℓ C (Omega n β)
  obtain ⟨T', hT'⟩ : ∃ T', ∀ r, |r| ≤ max T (ε / 160) → |r + t| ≤ T' ∧ |r + s| ≤ T' :=
    ⟨_, fun r hr => ⟨(abs_add_le _ _).trans (add_le_add hr (le_max_left _ _)),
      (abs_add_le _ _).trans (add_le_add hr (le_max_right _ _))⟩⟩
  obtain ⟨ht, hs⟩ := hT' 0 (by rw [abs_zero]; /-> ⊢ 0 ≤ max T (ε / 160) -/ positivity)
  --> ht : |0 + t| ≤ T';  hs : |0 + s| ≤ T'
  rw [zero_add] at ht hs
  --> ht : |t| ≤ T';  hs : |s| ≤ T'
  obtain ⟨C', -, hC'⟩ := wn_comm_MM hℓ T'
  --> C' : ℝ
  --> hC' : ∀ (n : ℕ) (t s t' s' : ℝ), |t| ≤ T' → |s| ≤ T' → |t'| ≤ T' → |s'| ≤ T' → wn ℓ (comm (MM n t s) (MM n t' s')) ≤ C' / ↑n
  have hlim := (((tendsto_const_div_atTop_nhds_zero_nat C').const_mul C).mul_const T).const_mul
    (1 / β + 2 / (ε / 160))
  --> hlim : Filter.Tendsto (fun x => (1 / β + 2 / (ε / 160)) * (C * (C' / ↑x) * T)) Filter.atTop (nhds ((1 / β + 2 / (ε / 160)) * (C * 0 * T)))
  rw [mul_zero, zero_mul, mul_zero] at hlim
  --> hlim : Filter.Tendsto (fun x => (1 / β + 2 / (ε / 160)) * (C * (C' / ↑x) * T)) Filter.atTop (nhds 0)
  filter_upwards [MM_lipschitz hℓ hC (show 0 < ε / 8 by positivity) T',
    hlim.eventually_le_const (show 0 < ε ^ 2 / 4 by positivity)] with n hn hn' L hL
  --> n : ℕ
  --> hn : ∀ (Ψ : RO n) (t s t' s' : ℝ), SmoothVec ℓ C Ψ → |t| ≤ T' → |s| ≤ T' → |t'| ≤ T' → |s'| ≤ T' → ‖vec ((MM n t s - MM n t' s') * Ψ)‖ ≤ 10 * (|t - t'| + |s - s'|) * ‖vec Ψ‖ + ε / 8
  --> hn' : (1 / β + 2 / (ε / 160)) * (C * (C' / ↑n) * T) ≤ ε ^ 2 / 4;  L : ℝ;  hL : |L| ≤ T
  --> ⊢ ‖vec ((evol (Ham n) L (MM n t s) - MM n t s) * Omega n β)‖ ≤ ε
  have h := Crystal.stationary (X := MM n t s) (δ := ε / 160) (η := C * (C' / n)) (η' := ε / 4) hβ
    (by positivity) hL (fun r hr => ?_) fun r hr => ?_
  --> h : ‖vec ((evol (Ham n) L (MM n t s) - MM n t s) * Omega n β)‖ ^ 2 / 2 ≤ (1 / β + 2 / (ε / 160)) * (C * (C' / ↑n) * T) + 4 * ((ε / 4) ^ 2 / 2)
  · exact le_of_sq_le_sq (by linarith only [h, hn', sq_nonneg ε]) hε.le
  --> r : ℝ;  hr : |r| ≤ T
  --> ⊢ ‖ex (Omega n β) (comm (star (evol (Ham n) r (MM n t s))) (MM n t s))‖ ≤ C * (C' / ↑n)
  · obtain ⟨ht', hs'⟩ := hT' r (le_max_of_le_left hr)
    --> ht' : |r + t| ≤ T';  hs' : |r + s| ≤ T'
    rw [evol_MM, star_MM]
    --> ⊢ ‖ex (Omega n β) (comm (MM n (r + s) (r + t)) (MM n t s))‖ ≤ C * (C' / ↑n)
    exact (hΩ n _).trans (mul_le_mul_of_nonneg_left (hC' n _ _ _ _ hs' ht' ht hs) hC)
  --> r : ℝ;  hr : |r| ≤ ε / 160  ⊢ ‖vec ((evol (Ham n) r (MM n t s) - MM n t s) * Omega n β)‖ ≤ ε / 4
  · obtain ⟨ht', hs'⟩ := hT' r (le_max_of_le_right hr)
    --> ht' : |r + t| ≤ T';  hs' : |r + s| ≤ T'
    rw [evol_MM]
    --> ⊢ ‖vec ((MM n (r + t) (r + s) - MM n t s) * Omega n β)‖ ≤ ε / 4
    refine (hn _ _ _ _ _ (hΩ n) ht' hs' ht hs).trans ?_
    --> ⊢ 10 * (|r + t - t| + |r + s - s|) * ‖vec (Omega n β)‖ + ε / 8 ≤ ε / 4
    rw [norm_vec_Omega, add_sub_cancel_right, add_sub_cancel_right]
    --> ⊢ 10 * (|r| + |r|) * 1 + ε / 8 ≤ ε / 4
    linarith only [hr]

end SYK

end

section -- S.Energy


/-! In the annealed Gibbs state at low temperature, `H / n` concentrates at `meanTop n / n`. -/

set_option autoImplicit false

namespace SYK

namespace Energy

noncomputable section

open scoped BigOperators

variable {n : ℕ}

/-! ### Maurey's concentration inequality for a supremum of affine functions of the signs -/

def sgn (b : Bool) : ℝ := if b then 1 else -1

theorem sign_eq (b : Bool) : Problem.sign b = sgn b := by cases b <;> simp [sgn, Problem.sign]

theorem exp_add_exp_le_two {u : ℝ} (hu : 0 ≤ u) : Real.exp (u - 2 * u ^ 2) + Real.exp (-u) ≤ 2 := by
  have h {x : ℝ} (hx : 0 < x + 1) : Real.exp (-x) ≤ (x + 1)⁻¹ :=
    Real.exp_neg x ▸ inv_anti₀ hx (Real.add_one_le_exp x)
  have h₁ : 0 < 2 * u ^ 2 - u + 1 := by linarith [sq_nonneg (u - 1), sq_nonneg u]
  have h₂ : 0 < u + 1 := by linarith
  grw [← neg_sub, h h₁, h h₂]
  --> ⊢ (2 * u ^ 2 - u + 1)⁻¹ + (u + 1)⁻¹ ≤ 2
  rw [inv_add_inv h₁.ne' h₂.ne', div_le_iff₀ (mul_pos h₁ h₂)]
  --> ⊢ 2 * u ^ 2 - u + 1 + (u + 1) ≤ 2 * ((2 * u ^ 2 - u + 1) * (u + 1))
  linarith [pow_nonneg hu 3]

theorem two_point_aux {a b v m x : ℝ} (hx : 0 ≤ x) (h₁ : b + a ≤ m + x) (h₂ : b ≤ m) (hv : v ≤ m - x) :
    Real.exp (b + a - 2 * a ^ 2) + Real.exp v ≤ 2 * Real.exp m := by
  obtain ⟨u, h0, h3, h4⟩ : ∃ u, 0 ≤ u ∧ b + a - 2 * a ^ 2 ≤ u - 2 * u ^ 2 + m ∧ v ≤ -u + m := by
    rcases le_total (b + a - m) 0 with h | h
    --> h : b + a - m ≤ 0
    · exact ⟨0, le_rfl, by linarith [sq_nonneg a], by linarith⟩
    --> h : 0 ≤ b + a - m
    · exact ⟨_, h, by linarith [pow_le_pow_left₀ h (by linarith : _ ≤ a) 2], by linarith⟩
  grw [h3, h4, Real.exp_add, Real.exp_add, ← add_mul, exp_add_exp_le_two h0]

/-- The case of one sign. -/
theorem two_point {κ : Type} (a b : κ → ℝ) (t : ℝ) (k l : κ) : ∃ k' l',
    Real.exp (b k + a k - 2 * a k ^ 2) + Real.exp (b l - a l - 2 * a l ^ 2) ≤
      Real.exp (b k' + a k' - t) + Real.exp (b l' - a l' + t) := by
  have best (f : κ → ℝ) : ∃ j, f k ≤ f j ∧ f l ≤ f j :=
    (le_total (f k) (f l)).elim (fun h => ⟨l, h, le_rfl⟩) fun h => ⟨k, le_rfl, h⟩
  obtain ⟨k', h₁, h₂⟩ := best fun j => b j + a j
  --> k' : κ;  h₁ : b k + a k ≤ b k' + a k';  h₂ : b l + a l ≤ b k' + a k'
  obtain ⟨l', h₃, h₄⟩ := best fun j => b j - a j
  --> l' : κ;  h₃ : b k - a k ≤ b l' - a l';  h₄ : b l - a l ≤ b l' - a l'
  refine ⟨k', l', ?_⟩
  --> ⊢ Real.exp (b k + a k - 2 * a k ^ 2) + Real.exp (b l - a l - 2 * a l ^ 2) ≤ Real.exp (b k' + a k' - t) + Real.exp (b l' - a l' + t)
  generalize b k' + a k' = P at *
  --> P : ℝ;  h₁ : b k + a k ≤ P;  h₂ : b l + a l ≤ P  ⊢ … ≤ Real.exp (P - t) + Real.exp (b l' - a l' + t)
  generalize b l' - a l' = Q at *
  --> Q : ℝ;  h₃ : b k - a k ≤ Q;  h₄ : b l - a l ≤ Q
  --> ⊢ Real.exp (b k + a k - 2 * a k ^ 2) + Real.exp (b l - a l - 2 * a l ^ 2) ≤ Real.exp (P - t) + Real.exp (Q + t)
  trans 2 * Real.exp ((P + Q) / 2)
  --> ⊢ Real.exp (b k + a k - 2 * a k ^ 2) + Real.exp (b l - a l - 2 * a l ^ 2) ≤ 2 * Real.exp ((P + Q) / 2)
  · rcases le_total Q P with h | h
    --> h : Q ≤ P
    · exact two_point_aux (x := (P - Q) / 2) (by linarith) (by linarith) (by linarith)
        (by linarith [sq_nonneg (a l)])
    --> h : P ≤ Q
    · rw [add_comm, sub_eq_add_neg (b l), ← neg_sq (a l)]
      --> ⊢ Real.exp (b l + -a l - 2 * (-a l) ^ 2) + Real.exp (b k + a k - 2 * a k ^ 2) ≤ 2 * Real.exp ((P + Q) / 2)
      exact two_point_aux (x := (Q - P) / 2) (by linarith) (by linarith) (by linarith)
        (by linarith [sq_nonneg (a k)])
  --> ⊢ 2 * Real.exp ((P + Q) / 2) ≤ Real.exp (P - t) + Real.exp (Q + t)
  · have := two_mul_le_add_sq (Real.exp ((P - t) / 2)) (Real.exp ((Q + t) / 2))
    --> this : 2 * Real.exp ((P - t) / 2) * Real.exp ((Q + t) / 2) ≤ Real.exp ((P - t) / 2) ^ 2 + Real.exp ((Q + t) / 2) ^ 2
    simp only [sq, mul_assoc, ← Real.exp_add, add_halves] at this
    --> this : 2 * Real.exp ((P - t) / 2 + (Q + t) / 2) ≤ Real.exp (P - t) + Real.exp (Q + t)
    rwa [← add_div, sub_add_add_cancel] at this

theorem expect_split (I : Idx n) (G : Cfg n → ℝ) :
    𝔼 J, G (Function.update J I true) + 𝔼 J, G (Function.update J I false) = 2 * 𝔼 J, G J := by
  have h : 𝔼 J, G (flipCfg I J) = 𝔼 J, G J :=
    Fintype.expect_bijective _ (Function.Involutive.bijective (flipCfg_flipCfg I)) _ _ fun _ => rfl
  rw [two_mul]
  --> ⊢ 𝔼 J, G (Function.update J I true) + 𝔼 J, G (Function.update J I false) = 𝔼 J, G J + 𝔼 J, G J
  nth_rw 1 [← h]
  --> ⊢ 𝔼 J, G (Function.update J I true) + 𝔼 J, G (Function.update J I false) = 𝔼 J, G (flipCfg I J) + 𝔼 J, G J
  simp only [← Finset.expect_add_distrib]
  --> ⊢ 𝔼 i, (G (Function.update i I true) + G (Function.update i I false)) = 𝔼 i, (G (flipCfg I i) + G i)
  refine Finset.expect_congr rfl fun J _ => ?_
  --> J : Idx n → Bool;  x✝ : J ∈ Finset.univ
  --> ⊢ G (Function.update J I true) + G (Function.update J I false) = G (flipCfg I J) + G J
  rw [← congrArg G (Function.update_eq_self I J), flipCfg]
  --> ⊢ … = G (Function.update J I !J I) + G (Function.update J I (J I))
  cases J I
  --> ⊢ … = G (Function.update J I !false) + G (Function.update J I false)
  · rfl
  --> ⊢ … = G (Function.update J I !true) + G (Function.update J I true)
  · exact add_comm _ _

theorem maurey {κ : Type} (a : κ → Idx n → ℝ) (S : Finset (Idx n)) (b : κ → ℝ) (F : Cfg n → ℝ)
    (hF : ∀ k J, b k + ∑ I ∈ S, a k I * sgn (J I) ≤ F J) (k : Cfg n → κ) :
    𝔼 J, Real.exp (b (k J) + ∑ I ∈ S, (a (k J) I * sgn (J I) - 2 * a (k J) I ^ 2)) ≤ Real.exp (𝔼 J, F J) := by
  induction S using Finset.induction_on generalizing b F k with
  | empty =>
    --> hF : ∀ (k : κ) (J : Cfg n), b k + ∑ I ∈ ∅, a k I * sgn (J I) ≤ F J
    --> ⊢ 𝔼 J, Real.exp (b (k J) + ∑ I ∈ ∅, (a (k J) I * sgn (J I) - 2 * a (k J) I ^ 2)) ≤ Real.exp (𝔼 J, F J)
    exact Finset.expect_le Finset.univ_nonempty fun J _ =>
      Real.exp_le_exp.2 (Finset.le_expect Finset.univ_nonempty fun J' _ => hF (k J) J')
  | insert K S hK ih =>
    --> K : Idx n;  hK : K ∉ S
    --> ih : ∀ (b : κ → ℝ) (F : Cfg n → ℝ), (∀ (k : κ) (J : Cfg n), b k + ∑ I ∈ S, a k I * sgn (J I) ≤ F J) → ∀ (k : Cfg n → κ), 𝔼 J, Real.exp (b (k J) + ∑ I ∈ S, (a (k J) I * sgn (J I) - 2 * a (k J) I ^ 2)) ≤ Real.exp (𝔼 J, F J)
    --> hF : ∀ (k : κ) (J : Cfg n), b k + ∑ I ∈ insert K S, a k I * sgn (J I) ≤ F J
    --> ⊢ 𝔼 J, Real.exp (b (k J) + ∑ I ∈ insert K S, (a (k J) I * sgn (J I) - 2 * a (k J) I ^ 2)) ≤ Real.exp (𝔼 J, F J)
    have hS (f : Idx n → Bool → ℝ) (J : Cfg n) (c : Bool) :
        ∑ I ∈ insert K S, f I (Function.update J K c I) = f K c + ∑ I ∈ S, f I (J I) := by
      rw [Finset.sum_insert hK, Function.update_self, add_right_inj]
      --> ⊢ ∑ x ∈ S, f x (Function.update J K c x) = ∑ I ∈ S, f I (J I)
      exact Finset.sum_congr rfl fun I hI => by rw [Function.update_of_ne (ne_of_mem_of_not_mem hI hK)]
    have step (c : Bool) (t : ℝ) := ih (fun k => b k + (a k K - t) * sgn c)
      (fun J => F (Function.update J K c) - t * sgn c) fun k J => by
        --> c : Bool;  t : ℝ;  k : κ;  J : Cfg n
        --> ⊢ b k + (a k K - t) * sgn c + ∑ I ∈ S, a k I * sgn (J I) ≤ F (Function.update J K c) - t * sgn c
        linarith only [hF k (Function.update J K c), hS (fun I c => a k I * sgn c) J c]
    --> step : ∀ (c : Bool) (t : ℝ) (k : Cfg n → κ), 𝔼 J, Real.exp (b (k J) + (a (k J) K - t) * sgn c + ∑ I ∈ S, (a (k J) I * sgn (J I) - 2 * a (k J) I ^ 2)) ≤ Real.exp (𝔼 J, (F (Function.update J K c) - t * sgn c))
    obtain ⟨t, ht⟩ : ∃ t, ∀ c, 𝔼 J, F (Function.update J K c) - t * sgn c = 𝔼 J, F J :=
      ⟨𝔼 J, F (Function.update J K true) - 𝔼 J, F J, fun c => by
        --> c : Bool
        --> ⊢ 𝔼 J, F (Function.update J K c) - (𝔼 J, F (Function.update J K true) - 𝔼 J, F J) * sgn c = 𝔼 J, F J
        cases c <;> simp only [sgn, Bool.false_eq_true, if_true, if_false] <;> linarith only [expect_split K F]⟩
    choose k' l' h using fun J : Cfg n => two_point (a · K)
      (fun k => b k + ∑ I ∈ S, (a k I * sgn (J I) - 2 * a k I ^ 2)) t
      (k (Function.update J K true)) (k (Function.update J K false))
    --> k' l' : Cfg n → κ
    have := add_le_add (step true t k') (step false t l')
    --> this : 𝔼 J, Real.exp (b (k' J) + (a (k' J) K - t) * sgn true + ∑ I ∈ S, (a (k' J) I * sgn (J I) - 2 * a (k' J) I ^ 2)) + 𝔼 J, Real.exp (b (l' J) + (a (l' J) K - t) * sgn false + ∑ I ∈ S, (a (l' J) I * sgn (J I) - 2 * a (l' J) I ^ 2)) ≤ Real.exp (𝔼 J, (F (Function.update J K true) - t * sgn true)) + Real.exp (𝔼 J, (F (Function.update J K false) - t * sgn false))
    simp only [Finset.expect_sub_distrib, Fintype.expect_const, ht] at this
    --> this : … ≤ Real.exp (𝔼 J, F J) + Real.exp (𝔼 J, F J)
    rw [← mul_le_mul_iff_right₀ two_pos, ← expect_split K, two_mul (Real.exp _)]
    refine le_trans ?_ this
    simp only [← Finset.expect_add_distrib]
    refine Finset.expect_le_expect fun J _ => ?_
    --> J : Idx n → Bool;  x✝ : J ∈ Finset.univ  ⊢ (long)
    have e (j : κ) := hS (fun I c => a j I * sgn c - 2 * a j I ^ 2) J
    --> e : ∀ (j : κ) (c : Bool), ∑ I ∈ insert K S, (a j I * sgn (Function.update J K c I) - 2 * a j I ^ 2) = a j K * sgn c - 2 * a j K ^ 2 + ∑ I ∈ S, (a j I * sgn (J I) - 2 * a j I ^ 2)
    --> ⊢ (long)
    rw [e, e, show sgn true = 1 from rfl, show sgn false = -1 from rfl]
    refine (le_of_eq ?_).trans ((h J).trans_eq ?_) <;> congr 2 <;> ring

/-! ### Quadratic forms -/

def quad (ψ : Idx n → ℂ) : Problem.Operator n →+ ℝ :=
  AddMonoidHom.mk' (fun M => (star ψ ⬝ᵥ M.mulVec ψ).re) fun M N => by
    --> ⊢ (star ψ ⬝ᵥ Matrix.mulVec (M + N) ψ).re = (star ψ ⬝ᵥ Matrix.mulVec M ψ).re + (star ψ ⬝ᵥ Matrix.mulVec N ψ).re
    rw [Matrix.add_mulVec, dotProduct_add, Complex.add_re]

theorem quad_apply (ψ : Idx n → ℂ) (M : Problem.Operator n) : quad ψ M = (star ψ ⬝ᵥ M.mulVec ψ).re := rfl

theorem quad_smul (ψ : Idx n → ℂ) (r : ℝ) (M : Problem.Operator n) : quad ψ ((r : ℂ) • M) = r * quad ψ M := by
  rw [quad_apply, quad_apply, Matrix.smul_mulVec, dotProduct_smul, smul_eq_mul, Complex.re_ofReal_mul]

theorem quad_mulVec (ψ : Idx n → ℂ) (A M : Problem.Operator n) :
    quad (A.mulVec ψ) M = quad ψ (star A * M * A) := by
  rw [quad_apply, quad_apply, Matrix.star_mulVec, ← Matrix.dotProduct_mulVec, Matrix.mulVec_mulVec,
    Matrix.mulVec_mulVec, Matrix.star_eq_conjTranspose]

theorem quad_diagonal (ψ : Idx n → ℂ) (d : Idx n → ℝ) :
    quad ψ (Matrix.diagonal fun i => (d i : ℂ)) = ∑ i, d i * ‖ψ i‖ ^ 2 := by
  rw [quad_apply, dotProduct, Complex.re_sum]
  --> ⊢ ∑ i, (star ψ i * (Matrix.diagonal fun i => ↑(d i)).mulVec ψ i).re = ∑ i, d i * ‖ψ i‖ ^ 2
  refine Finset.sum_congr rfl fun i _ => ?_
  --> i : Idx n;  x✝ : i ∈ Finset.univ
  --> ⊢ (star ψ i * (Matrix.diagonal fun i => ↑(d i)).mulVec ψ i).re = d i * ‖ψ i‖ ^ 2
  rw [Matrix.mulVec_diagonal, mul_left_comm, Pi.star_apply, Complex.star_def, Complex.conj_mul',
    ← Complex.ofReal_pow, ← Complex.ofReal_mul, Complex.ofReal_re]

theorem quad_one (ψ : Idx n → ℂ) : quad ψ 1 = ∑ i, ‖ψ i‖ ^ 2 := by
  simpa only [Complex.ofReal_one, Matrix.diagonal_one, one_mul] using quad_diagonal ψ fun _ => 1

theorem quad_nonneg (ψ : Idx n → ℂ) (A : Problem.Operator n) : 0 ≤ quad ψ (star A * A) := by
  rw [← mul_one (star A), ← quad_mulVec, quad_one]
  --> ⊢ 0 ≤ ∑ i, ‖Matrix.mulVec A ψ i‖ ^ 2
  positivity

/-- The expectations of anticommuting observables lie in the unit ball. -/
theorem sum_quad_sq_le {ι : Type} {ψ : Idx n → ℂ} (hψ : quad ψ 1 = 1) {s : Finset ι} {A : ι → Problem.Operator n}
    (hA : ∀ i, star (A i) = A i) (h1 : ∀ i, quad ψ (A i * A i) ≤ 1)
    (h : ∀ i ∈ s, ∀ j ∈ s, j ≠ i → A i * A j = -(A j * A i)) : ∑ i ∈ s, quad ψ (A i) ^ 2 ≤ 1 := by
  obtain ⟨X, hX⟩ : ∃ X, X = ∑ i ∈ s, (quad ψ (A i) : ℂ) • A i := ⟨_, rfl⟩
  have e₀ : star X = X := by simp only [hX, star_sum, star_smul, hA, Complex.star_def, Complex.conj_ofReal]
  have e₁ : quad ψ X = ∑ i ∈ s, quad ψ (A i) ^ 2 := by simp only [hX, map_sum, quad_smul, sq]
  have e₂ : quad ψ (X * X) ≤ ∑ i ∈ s, quad ψ (A i) ^ 2 := by
    simp only [hX, Finset.sum_mul_sum, smul_mul_smul_comm, ← Complex.ofReal_mul, map_sum, quad_smul]
    --> ⊢ ∑ x ∈ s, ∑ x_1 ∈ s, (quad ψ) (A x) * (quad ψ) (A x_1) * (quad ψ) (A x * A x_1) ≤ ∑ i ∈ s, (quad ψ) (A i) ^ 2
    refine Finset.sum_le_sum fun i hi => ?_
    --> i : ι;  hi : i ∈ s
    --> ⊢ ∑ x ∈ s, (quad ψ) (A i) * (quad ψ) (A x) * (quad ψ) (A i * A x) ≤ (quad ψ) (A i) ^ 2
    refine (Finset.sum_eq_single_of_mem i hi fun j hj hij => mul_eq_zero_of_right _ ?_).trans_le ?_
    --> j : ι;  hj : j ∈ s;  hij : j ≠ i  ⊢ (quad ψ) (A i * A j) = 0
    · rw [← self_eq_neg, ← map_neg, ← h j hj i hi hij.symm, quad_apply, quad_apply, Matrix.star_dotProduct,
        Matrix.star_mulVec, ← Matrix.dotProduct_mulVec, ← Matrix.star_eq_conjTranspose, star_mul, hA, hA]
      --> ⊢ (star (star ψ ⬝ᵥ (A j * A i).mulVec ψ)).re = (star ψ ⬝ᵥ (A j * A i).mulVec ψ).re
      rfl
    --> ⊢ (quad ψ) (A i) * (quad ψ) (A i) * (quad ψ) (A i * A i) ≤ (quad ψ) (A i) ^ 2
    · exact (mul_le_of_le_one_right (mul_self_nonneg _) (h1 i)).trans (sq _).ge
  have e₃ := quad_nonneg ψ (X - 1)
  --> e₃ : 0 ≤ (quad ψ) (star (X - 1) * (X - 1))
  simp only [star_sub, star_one, e₀, sub_mul, mul_sub, mul_one, one_mul, map_sub] at e₃
  --> e₃ : 0 ≤ (quad ψ) (X * X) - (quad ψ) X - ((quad ψ) X - (quad ψ) 1)
  linarith

/-- The monomials, as matrices. -/
def mon (I : Idx n) : Problem.Operator n := ev default (Gam I)

theorem ev_Gam (J : Cfg n) (I : Idx n) : ev J (Gam I) = mon I := by
  simp only [mon, Gam, map_smul, map_list_prod, List.map_map, Function.comp_def, ev_gam]

theorem sum_supersets_le {ψ : Idx n → ℂ} (hψ : quad ψ 1 = 1) {T : Idx n} (hT : Odd T.card) {s : Finset (Idx n)}
    (hs : ∀ I ∈ s, I.card = T.card + 1 ∧ T ⊆ I) : ∑ I ∈ s, quad ψ (mon I) ^ 2 ≤ 1 := by
  refine sum_quad_sq_le hψ (fun I => by rw [mon, ← map_star, star_Gam]) (fun I => ?_) fun I hI K hK hne => ?_
  --> I : Idx n  ⊢ (quad ψ) (mon I * mon I) ≤ 1
  · rw [mon, ← map_mul, Gam_mul_self, map_smul, map_one, quad_smul, hψ, mul_one]
    --> ⊢ wt 1 1 I ≤ 1
    exact le_of_abs_le (abs_wt_one_le I)
  --> I : Idx n;  hI : I ∈ s;  K : Idx n;  hK : K ∈ s;  hne : K ≠ I  ⊢ mon I * mon K = -(mon K * mon I)
  · obtain ⟨h₁, h₂⟩ := hs I hI
    --> h₁ : Finset.card I = Finset.card T + 1;  h₂ : T ⊆ I
    obtain ⟨h₃, h₄⟩ := hs K hK
    --> h₃ : Finset.card K = Finset.card T + 1;  h₄ : T ⊆ K
    have h : (I ∩ K).card = T.card := le_antisymm (not_lt.1 fun h => hne <|
      (Finset.eq_of_subset_of_card_le Finset.inter_subset_right (h₃.trans_le h)).symm.trans
        (Finset.eq_of_subset_of_card_le Finset.inter_subset_left (h₁.trans_le h)))
      (Finset.card_le_card (Finset.subset_inter h₂ h₄))
    rw [mon, mon, ← map_mul, Gam_mul_Gam, h, hT.neg_one_pow, neg_one_smul, map_neg, map_mul]

theorem sum_layer_le {ψ : Idx n → ℂ} (hψ : quad ψ 1 = 1) {k : ℕ} (hk : Odd k) :
    ∑ I : Idx n with I.card = k + 1, quad ψ (mon I) ^ 2 ≤ n ^ k :=
  calc _ ≤ ∑ I : Idx n with I.card = k + 1, ∑ T ∈ Finset.univ.powersetCard k,
          if T ⊆ I then quad ψ (mon I) ^ 2 else 0 := Finset.sum_le_sum fun I hI => by
        --> ⊢ (quad ψ) (mon I) ^ 2 ≤ ∑ T ∈ Finset.powersetCard k Finset.univ, if T ⊆ I then (quad ψ) (mon I) ^ 2 else 0
        obtain ⟨T, hT, hk⟩ := I.exists_subset_card_eq (k.le_succ.trans (Finset.mem_filter.1 hI).2.ge)
        --> T : Finset (Fin n);  hT : T ⊆ I;  hk : T.card = k
        exact (if_pos hT).ge.trans (Finset.single_le_sum (f := fun T => if T ⊆ I then quad ψ (mon I) ^ 2 else 0)
          (fun _ _ => by positivity) (Finset.mem_powersetCard_univ.2 hk))
    _ ≤ ∑ T ∈ (Finset.univ : Idx n).powersetCard k, 1 := by
        rw [Finset.sum_comm]
        --> ⊢ (∑ y ∈ Finset.powersetCard k Finset.univ, ∑ x with Finset.card x = k + 1, if y ⊆ x then (quad ψ) (mon x) ^ 2 else 0) ≤ …
        refine Finset.sum_le_sum fun T hT => ?_
        --> T : Finset (Fin n);  hT : T ∈ Finset.powersetCard k Finset.univ
        --> ⊢ (∑ x with Finset.card x = k + 1, if T ⊆ x then (quad ψ) (mon x) ^ 2 else 0) ≤ 1
        obtain rfl := Finset.mem_powersetCard_univ.1 hT
        --> hk : Odd T.card;  hT : T ∈ Finset.powersetCard T.card Finset.univ
        --> ⊢ (∑ x with Finset.card x = T.card + 1, if T ⊆ x then (quad ψ) (mon x) ^ 2 else 0) ≤ 1
        rw [← Finset.sum_filter]
        --> ⊢ ∑ a ∈ {I | Finset.card I = T.card + 1} with T ⊆ a, (quad ψ) (mon a) ^ 2 ≤ 1
        exact sum_supersets_le hψ hk (by simp)
    _ ≤ n ^ k := by
        rw [Finset.sum_const, Finset.card_powersetCard, Finset.card_fin, nsmul_one]
        --> ⊢ ↑(n.choose k) ≤ ↑n ^ k
        exact_mod_cast Nat.choose_le_pow n k

theorem sum_grad_sq_le {ψ : Idx n → ℂ} (hψ : quad ψ 1 = 1) : ∑ I, (cc I * quad ψ (mon I)) ^ 2 ≤ 145 := by
  have h {k : ℕ} (hk : Odd k) := div_le_one_of_le₀ (sum_layer_le hψ hk) (by positivity)
  --> h : ∀ {k : ℕ}, Odd k → (∑ I with Finset.card I = k + 1, (quad ψ) (mon I) ^ 2) / ↑n ^ k ≤ 1
  calc _ = (∑ I : Idx n with I.card = 1 + 1, quad ψ (mon I) ^ 2) / n ^ 1 +
          144 * ((∑ I : Idx n with I.card = 3 + 1, quad ψ (mon I) ^ 2) / n ^ 3) := by
        simp only [Finset.sum_filter, Finset.sum_div, Finset.mul_sum, ← Finset.sum_add_distrib]
        --> ⊢ ∑ I, (cc I * (quad ψ) (mon I)) ^ 2 = ∑ x, ((if Finset.card x = 1 + 1 then (quad ψ) (mon x) ^ 2 else 0) / ↑n ^ 1 + 144 * ((if Finset.card x = 3 + 1 then (quad ψ) (mon x) ^ 2 else 0) / ↑n ^ 3))
        refine Finset.sum_congr rfl fun I _ => ?_
        --> I : Idx n;  x✝ : I ∈ Finset.univ
        --> ⊢ (cc I * (quad ψ) (mon I)) ^ 2 = (if Finset.card I = 1 + 1 then (quad ψ) (mon I) ^ 2 else 0) / ↑n ^ 1 + 144 * ((if Finset.card I = 3 + 1 then (quad ψ) (mon I) ^ 2 else 0) / ↑n ^ 3)
        rw [mul_pow, Basic.cc_sq, wt]
        --> ⊢ (if Finset.card I = 2 then 1 / ↑n else if Finset.card I = 4 then 144 / ↑n ^ 3 else 0) * (quad ψ) (mon I) ^ 2 = …
        split_ifs <;> first | omega | ring
    _ ≤ 145 := by linarith [h odd_one, h (by decide : Odd 3)]

theorem quad_Ham (ψ : Idx n → ℂ) (J : Cfg n) :
    quad ψ (ev J (Ham n)) = ∑ I, cc I * quad ψ (mon I) * sgn (J I) := by
  simp only [Ham_eq, map_sum, map_smul, map_mul, ev_eps, smul_one_mul, sign_eq, quad_smul, ev_Gam J]
  --> ⊢ ∑ x, cc x * (sgn (J x) * (quad ψ) (mon x)) = ∑ I, cc I * (quad ψ) (mon I) * sgn (J I)
  exact Finset.sum_congr rfl fun I _ => by ring

/-! ### The largest eigenvalue -/

def top (J : Cfg n) : ℝ := Problem.topEigenvalue (Problem.hamiltonian J)

theorem top_spec (J : Cfg n) : IsGreatest (Set.range (eig J)) (top J) ∧
    IsGreatest ((quad · (ev J (Ham n))) '' {ψ | quad ψ 1 = 1}) (top J) := by
  obtain ⟨i, hi⟩ := Finite.exists_max (eig J)
  --> i : Idx n;  hi : ∀ (x : Idx n), eig J x ≤ eig J i
  have hU := (eigU J).2
  --> hU : ↑(eigU J) ∈ Matrix.unitaryGroup (Idx n) ℂ
  have hD := diagz_Ham J
  --> hD : (diagz J) (Ham n) = Matrix.diagonal fun i => ↑(eig J i)
  rw [diagz_apply] at hD
  --> hD : star ↑(eigU J) * (ev J) (Ham n) * ↑(eigU J) = Matrix.diagonal fun i => ↑(eig J i)
  generalize (eigU J : Problem.Operator n) = U at hU hD
  --> U : Matrix (Idx n) (Idx n) ℂ;  hU : U ∈ Matrix.unitaryGroup (Idx n) ℂ
  --> hD : star U * (ev J) (Ham n) * U = Matrix.diagonal fun i => ↑(eig J i)
  have h₁ (ψ : Idx n → ℂ) : quad (U.mulVec ψ) 1 = ∑ j, ‖ψ j‖ ^ 2 := by
    rw [quad_mulVec, mul_one, hU.1, quad_one]
  have h₂ (ψ : Idx n → ℂ) : quad (U.mulVec ψ) (ev J (Ham n)) = ∑ j, eig J j * ‖ψ j‖ ^ 2 := by
    rw [quad_mulVec, hD, quad_diagonal]
  have h : IsGreatest ((quad · (ev J (Ham n))) '' {ψ | quad ψ 1 = 1}) (eig J i) := by
    refine ⟨⟨U.mulVec fun j => if j = i then 1 else 0, (h₁ _).trans ?_, (h₂ _).trans ?_⟩, ?_⟩
    --> ⊢ ∑ j, ‖if j = i then 1 else 0‖ ^ 2 = 1
    · simp [apply_ite]
    --> ⊢ ∑ j, eig J j * ‖if j = i then 1 else 0‖ ^ 2 = eig J i
    · simp [apply_ite]
    --> ⊢ eig J i ∈ upperBounds ((fun x => (quad x) ((ev J) (Ham n))) '' {ψ | (quad ψ) 1 = 1})
    · rintro _ ⟨ψ, hψ, rfl⟩
      --> ψ : Idx n → ℂ;  hψ : ψ ∈ {ψ | (quad ψ) 1 = 1}  ⊢ (fun x => (quad x) ((ev J) (Ham n))) ψ ≤ eig J i
      obtain ⟨φ, rfl⟩ : ∃ φ, U.mulVec φ = ψ :=
        ⟨(star U).mulVec ψ, by rw [Matrix.mulVec_mulVec, hU.2, Matrix.one_mulVec]⟩
      --> ⊢ (fun x => (quad x) ((ev J) (Ham n))) (U.mulVec φ) ≤ eig J i
      refine (h₂ φ).trans_le ?_
      --> ⊢ ∑ j, eig J j * ‖φ j‖ ^ 2 ≤ eig J i
      grw [hi, ← Finset.mul_sum, ← h₁, hψ.out, mul_one]
  have e : top J = eig J i := by
    rw [← h.csSup_eq, ev_Ham]
    --> ⊢ top J = sSup ((fun x => (quad x) (Problem.hamiltonian J)) '' {ψ | (quad ψ) 1 = 1})
    simp only [quad_one]
    --> ⊢ top J = sSup ((fun x => (quad x) (Problem.hamiltonian J)) '' {ψ | ∑ i, ‖ψ i‖ ^ 2 = 1})
    rfl
  rw [e]
  --> ⊢ IsGreatest (Set.range (eig J)) (eig J i) ∧ IsGreatest … (eig J i)
  exact ⟨⟨⟨i, rfl⟩, Set.forall_mem_range.2 hi⟩, h⟩

/-- The largest eigenvalue has a Gaussian upper tail of bounded width. -/
theorem expect_exp_top_le {s : ℝ} (hs : 0 ≤ s) :
    𝔼 J : Cfg n, Real.exp (s * (top J - Problem.meanTop n)) ≤ Real.exp (290 * s ^ 2) := by
  choose ψ hψ hH using fun J : Cfg n => (top_spec J).2.1
  --> ψ : Cfg n → Idx n → ℂ;  hψ : ∀ (J : Cfg n), ψ J ∈ {ψ | (quad ψ) 1 = 1}
  --> hH : ∀ (J : Cfg n), (fun x => (quad x) ((ev J) (Ham n))) (ψ J) = top J
  have e (k J : Cfg n) : ∑ I, s * (cc I * quad (ψ k) (mon I)) * sgn (J I) = s * quad (ψ k) (ev J (Ham n)) := by
    simp only [quad_Ham, Finset.mul_sum, mul_assoc]
  have h := maurey (fun k I => s * (cc I * quad (ψ k) (mon I))) Finset.univ
    (fun _ => 290 * s ^ 2 - s * Problem.meanTop n) (fun J => 290 * s ^ 2 - s * Problem.meanTop n + s * top J)
    (fun k J => by grw [e, ← (top_spec J).2.2 ⟨ψ k, hψ k, rfl⟩]) fun J => J
  --> h : 𝔼 J, Real.exp (290 * s ^ 2 - s * Problem.meanTop n + ∑ I, (s * (cc I * (quad (ψ J)) (mon I)) * sgn (J I) - 2 * (s * (cc I * (quad (ψ J)) (mon I))) ^ 2)) ≤ Real.exp (𝔼 J, (290 * s ^ 2 - s * Problem.meanTop n + s * top J))
  rw [Finset.expect_add_distrib, Fintype.expect_const, ← Finset.mul_expect,
    show 𝔼 J : Cfg n, top J = Problem.meanTop n from rfl, sub_add_cancel] at h
  --> h : … ≤ Real.exp (290 * s ^ 2)
  refine le_trans (Finset.expect_le_expect fun J _ => Real.exp_le_exp.2 ?_) h
  --> J : Cfg n;  x✝ : J ∈ Finset.univ
  --> ⊢ s * (top J - Problem.meanTop n) ≤ 290 * s ^ 2 - s * Problem.meanTop n + ∑ I, (s * (cc I * (quad (ψ J)) (mon I)) * sgn (J I) - 2 * (s * (cc I * (quad (ψ J)) (mon I))) ^ 2)
  simp only [Finset.sum_sub_distrib, e, hH, mul_pow s, ← Finset.mul_sum]
  --> ⊢ s * (top J - Problem.meanTop n) ≤ 290 * s ^ 2 - s * Problem.meanTop n + (s * top J - 2 * (s ^ 2 * ∑ i, (cc i * (quad (ψ J)) (mon i)) ^ 2))
  linarith only [mul_le_mul_of_nonneg_left (sum_grad_sq_le (hψ J)) (sq_nonneg s)]

/-! ### The energy distribution in the annealed Gibbs state -/

theorem expect_sum_exp_le {s : ℝ} (hs : 0 ≤ s) :
    𝔼 J : Cfg n, ∑ i, Real.exp (s * (eig J i - Problem.meanTop n) - n) ≤ Real.exp (290 * s ^ 2) := by
  refine le_trans (Finset.expect_le_expect fun J _ => ?_) (expect_exp_top_le hs)
  --> J : Cfg n;  x✝ : J ∈ Finset.univ
  --> ⊢ ∑ i, Real.exp (s * (eig J i - Problem.meanTop n) - ↑n) ≤ Real.exp (s * (top J - Problem.meanTop n))
  have h (i : Idx n) : eig J i ≤ top J := (top_spec J).1.2 ⟨i, rfl⟩
  have hn : (2 : ℝ) ^ n ≤ Real.exp n := by
    grw [← Real.exp_one_pow, ← Real.add_one_le_exp 1, one_add_one_eq_two]
  grw [h, Finset.sum_const, Finset.card_univ, Fintype.card_finset, Fintype.card_fin, nsmul_eq_mul, Nat.cast_pow,
    Nat.cast_ofNat, hn, ← Real.exp_add, add_sub_cancel]

theorem one_le_expect_sum_exp (s : ℝ) : 1 ≤ 𝔼 J : Cfg n, ∑ i, Real.exp (s * (eig J i - Problem.meanTop n)) :=
  calc 1 = 𝔼 J : Cfg n, (s * (top J - Problem.meanTop n) + 1) := by
        rw [Finset.expect_add_distrib, ← Finset.mul_expect, Finset.expect_sub_distrib, Fintype.expect_const,
          Fintype.expect_const, show 𝔼 J : Cfg n, top J = Problem.meanTop n from rfl, sub_self, mul_zero, zero_add]
    _ ≤ _ := Finset.expect_le_expect fun J _ => by
        --> ⊢ s * (top J - Problem.meanTop n) + 1 ≤ ∑ i, Real.exp (s * (eig J i - Problem.meanTop n))
        obtain ⟨i, hi⟩ := (top_spec J).1.1
        --> i : Idx n;  hi : eig J i = top J
        rw [← hi]
        --> ⊢ s * (eig J i - Problem.meanTop n) + 1 ≤ ∑ i, Real.exp (s * (eig J i - Problem.meanTop n))
        exact (Real.add_one_le_exp _).trans (Finset.single_le_sum
          (f := fun i => Real.exp (s * (eig J i - Problem.meanTop n))) (fun _ _ => Real.exp_nonneg _)
          (Finset.mem_univ i))

theorem sq_mul_exp_le (R d : ℝ) :
    d ^ 2 * Real.exp d ≤ 2 * R ^ 2 * Real.exp d + 4 * (Real.exp (2 * d - R) + Real.exp (0 * d - R)) := by
  have key {x : ℝ} (hx : 0 ≤ x) : x ^ 2 ≤ 2 * R ^ 2 + 4 * Real.exp (x - R) := by
    rcases le_total x R with h | h
    --> h : x ≤ R
    · linarith [pow_le_pow_left₀ hx h 2, sq_nonneg R, Real.exp_nonneg (x - R)]
    --> h : R ≤ x
    · linarith [Real.quadratic_le_exp_of_nonneg (sub_nonneg.2 h), sq_nonneg (x - 2 * R)]
  have h : d ^ 2 ≤ 2 * R ^ 2 + 4 * (Real.exp (d - R) + Real.exp (-d - R)) := by
    rcases le_total 0 d with h | h
    --> h : 0 ≤ d
    · linarith [key h, Real.exp_nonneg (-d - R)]
    --> h : d ≤ 0
    · linarith [key (neg_nonneg.2 h), Real.exp_nonneg (d - R)]
  rw [show 2 * d - R = d - R + d by ring, show 0 * d - R = -d - R + d by ring, Real.exp_add, Real.exp_add]
  --> ⊢ d ^ 2 * Real.exp d ≤ 2 * R ^ 2 * Real.exp d + 4 * (Real.exp (d - R) * Real.exp d + Real.exp (-d - R) * Real.exp d)
  linarith [mul_le_mul_of_nonneg_right h (Real.exp_nonneg d)]

theorem second_moment_le {β : ℝ} (hβ : 0 ≤ β) :
    𝔼 J : Cfg n, ∑ i, (β * (eig J i - Problem.meanTop n)) ^ 2 * Real.exp (β * (eig J i - Problem.meanTop n)) ≤
      (2 * n ^ 2 + 4 * (Real.exp (290 * (2 * β) ^ 2) + Real.exp (290 * (0 * β) ^ 2))) *
        𝔼 J : Cfg n, ∑ i, Real.exp (β * (eig J i - Problem.meanTop n)) := by
  refine (Finset.expect_le_expect fun J _ => Finset.sum_le_sum fun i _ => sq_mul_exp_le n _).trans ?_
  --> ⊢ 𝔼 i, ∑ i_1, (2 * ↑n ^ 2 * Real.exp (β * (eig i i_1 - Problem.meanTop n)) + 4 * (Real.exp (2 * (β * (eig i i_1 - Problem.meanTop n)) - ↑n) + Real.exp (0 * (β * (eig i i_1 - Problem.meanTop n)) - ↑n))) ≤ …
  simp only [Finset.sum_add_distrib, ← Finset.mul_sum, Finset.expect_add_distrib, ← Finset.mul_expect,
    ← mul_assoc _ β]
  --> ⊢ 2 * ↑n ^ 2 * 𝔼 i, ∑ i_1, … + 4 * (𝔼 i, ∑ x, Real.exp (2 * β * (eig i x - Problem.meanTop n) - ↑n) + 𝔼 i, ∑ x, Real.exp (0 * β * (eig i x - Problem.meanTop n) - ↑n)) ≤ …
  grw [expect_sum_exp_le (by positivity), expect_sum_exp_le (by positivity), add_mul]
  --> ⊢ … + … ≤ 2 * ↑n ^ 2 * … + 4 * (Real.exp (290 * (2 * β) ^ 2) + Real.exp (290 * (0 * β) ^ 2)) * 𝔼 J, ∑ i, Real.exp (β * (eig J i - Problem.meanTop n))
  exact add_le_add le_rfl (le_mul_of_one_le_right (by positivity) (one_le_expect_sum_exp β))

theorem norm_vec_sq_eq (β c : ℝ) :
    (β * ‖vec ((Ham n - (c : ℂ) • 1) * Omega n β)‖) ^ 2 * 𝔼 J : Cfg n, ∑ i, Real.exp (β * (eig J i - c)) =
      𝔼 J : Cfg n, ∑ i, (β * (eig J i - c)) ^ 2 * Real.exp (β * (eig J i - c)) := by
  have hZ : ∑ J : Cfg n, ∑ i, Real.exp (β * (eig J i - c)) = ZZ n β / Real.exp (β * c) := by
    simp only [ZZ, Finset.sum_div, mul_sub, Real.exp_sub]
  have hD (J : Cfg n) : diagz J (Ham n - (c : ℂ) • 1) = Matrix.diagonal fun i => ((eig J i - c : ℝ) : ℂ) := by
    simp only [map_sub, map_smul, map_one, diagz_Ham, Matrix.smul_one_eq_diagonal, Matrix.diagonal_sub,
      Complex.ofReal_sub]
  rw [Fintype.expect_eq_sum_div_card, Fintype.expect_eq_sum_div_card, ← mul_div_assoc, hZ, mul_pow, mul_right_comm,
    EuclideanSpace.norm_sq_eq, Finset.mul_sum]
  --> ⊢ (∑ i, β ^ 2 * (ZZ n β / Real.exp (β * c)) * ‖(vec ((Ham n - ↑c • 1) * Omega n β)).ofLp i‖ ^ 2) / ↑(Fintype.card (Cfg n)) = (∑ i, ∑ i_1, (β * (eig i i_1 - c)) ^ 2 * Real.exp (β * (eig i i_1 - c))) / ↑(Fintype.card (Cfg n))
  simp only [Fintype.sum_prod_type, norm_vec_mul_Omega_sq, hD]
  --> ⊢ (∑ x, ∑ x_1, ∑ x_2, β ^ 2 * (ZZ n β / Real.exp (β * c)) * (Real.exp (β * eig x x_2) * (‖Matrix.diagonal (fun i => ↑(eig x i - c)) x_1 x_2‖ ^ 2 / ZZ n β))) / ↑(Fintype.card (Cfg n)) = …
  congr 1
  --> ⊢ ∑ x, … = ∑ i, …
  refine Finset.sum_congr rfl fun J _ => Finset.sum_congr rfl fun i _ => ?_
  --> J : Cfg n;  x✝¹ : J ∈ Finset.univ;  i : Idx n;  x✝ : i ∈ Finset.univ
  --> ⊢ ∑ x, β ^ 2 * (ZZ n β / Real.exp (β * c)) * (Real.exp (β * eig J x) * (‖Matrix.diagonal (fun i => ↑(eig J i - c)) i x‖ ^ 2 / ZZ n β)) = (β * (eig J i - c)) ^ 2 * Real.exp (β * (eig J i - c))
  rw [Fintype.sum_eq_single i fun j hj => by simp [hj.symm], Matrix.diagonal_apply_eq, Complex.norm_real,
    Real.norm_eq_abs, sq_abs, mul_sub, Real.exp_sub]
  --> ⊢ β ^ 2 * (ZZ n β / Real.exp (β * c)) * (Real.exp (β * eig J i) * ((eig J i - c) ^ 2 / ZZ n β)) = (β * eig J i - β * c) ^ 2 * (Real.exp (β * eig J i) / Real.exp (β * c))
  have := ZZ_pos n β
  --> this : 0 < ZZ n β
  field_simp

theorem norm_vec_sq_le {β : ℝ} (hβ : 0 ≤ β) :
    ∃ C, ∀ n, (β * ‖vec ((Ham n - (Problem.meanTop n : ℂ) • 1) * Omega n β)‖) ^ 2 ≤ 2 * n ^ 2 + C :=
  ⟨_, fun _ => le_of_mul_le_mul_right ((norm_vec_sq_eq β _).trans_le (second_moment_le hβ))
    (one_pos.trans_le (one_le_expect_sum_exp β))⟩

end

end Energy

theorem energy_concentration {δ : ℝ} (hδ : 0 < δ) : ∀ᶠ β : ℝ in Filter.atTop, ∀ᶠ n : ℕ in Filter.atTop,
    ‖vec ((Ham n - (Problem.meanTop n : ℂ) • 1) * Omega n β)‖ ≤ δ * n := by
  filter_upwards [Filter.eventually_gt_atTop 0, Filter.eventually_ge_atTop (2 / δ)] with β hβ h2
  --> β : ℝ;  hβ : 0 < β;  h2 : 2 / δ ≤ β
  obtain ⟨C, hC⟩ := Energy.norm_vec_sq_le hβ.le
  --> C : ℝ
  --> hC : ∀ (n : ℕ), (β * ‖vec ((Ham n - ↑(Problem.meanTop n) • 1) * Omega n β)‖) ^ 2 ≤ 2 * ↑n ^ 2 + C
  filter_upwards [tendsto_natCast_atTop_atTop.eventually_ge_atTop C] with n hn
  --> n : ℕ;  hn : C ≤ ↑n
  have hn2 : (n : ℝ) ≤ n ^ 2 := by exact_mod_cast Nat.le_self_pow two_ne_zero n
  refine le_of_mul_le_mul_left ?_ hβ
  --> ⊢ β * ‖vec ((Ham n - ↑(Problem.meanTop n) • 1) * Omega n β)‖ ≤ β * (δ * ↑n)
  grw [← mul_assoc, ← (div_le_iff₀ hδ).1 h2]
  --> ⊢ β * ‖vec ((Ham n - ↑(Problem.meanTop n) • 1) * Omega n β)‖ ≤ 2 * ↑n
  exact le_of_sq_le_sq (by linarith [hC n, sq_nonneg (n : ℝ)]) (by positivity)

end SYK

end

section -- S.Pigeon


/-! Approximately commuting operators have approximate joint eigenvectors. -/

set_option autoImplicit false

namespace SYK.Sel

/-- Boxes in `ℕ^κ` are almost invariant under translation. -/
theorem folner {κ : Type} {η : ℝ} (hη : 0 < η) (l : List κ) :
    ∃ (σ : Type) (_ : Fintype σ) (_ : Nonempty σ) (m : σ → Multiset κ), ∀ i ∈ l, ∀ a : Multiset κ → ℝ,
      (∀ m, 0 ≤ a m ∧ a m ≤ 3) → ∑ s, (a (i ::ₘ m s) - a (m s) - η) ≤ 0 := by
  induction l with
  --> ⊢ ∃ σ x, ∃ (_ : Nonempty σ), ∃ m, ∀ i ∈ [], …
  | nil => exact ⟨Unit, inferInstance, inferInstance, fun _ => 0, fun i hi => absurd hi List.not_mem_nil⟩
  | cons j l ih =>
    --> j : κ
    --> ih : ∃ σ x, ∃ (_ : Nonempty σ), ∃ m, ∀ i ∈ l, ∀ (a : Multiset κ → ℝ), (∀ (m : Multiset κ), 0 ≤ a m ∧ a m ≤ 3) → ∑ s, (a (i ::ₘ m s) - a (m s) - η) ≤ 0
    --> ⊢ ∃ σ x, ∃ (_ : Nonempty σ), ∃ m, ∀ i ∈ j :: l, …
    obtain ⟨σ, _, _, m, h⟩ := ih
    --> σ : Type;  w✝¹ : Fintype σ;  w✝ : Nonempty σ;  m : σ → Multiset κ
    --> h : ∀ i ∈ l, ∀ (a : Multiset κ → ℝ), (∀ (m : Multiset κ), 0 ≤ a m ∧ a m ≤ 3) → ∑ s, (a (i ::ₘ m s) - a (m s) - η) ≤ 0
    obtain ⟨N, hN⟩ := exists_nat_ge (3 / η)
    --> N : ℕ;  hN : 3 / η ≤ ↑N
    refine ⟨Fin (N + 1) × σ, inferInstance, inferInstance, fun p => Multiset.replicate p.1 j + m p.2, ?_⟩
    --> ⊢ ∀ i ∈ j :: l, ∀ (a : Multiset κ → ℝ), … → ∑ s, (a (i ::ₘ (fun p => Multiset.replicate (↑p.1) j + m p.2) s) - a ((fun p => Multiset.replicate (↑p.1) j + m p.2) s) - η) ≤ 0
    intro i hi a ha
    --> i : κ;  hi : i ∈ j :: l;  a : Multiset κ → ℝ;  ha : ∀ (m : Multiset κ), 0 ≤ a m ∧ a m ≤ 3
    rcases List.mem_cons.1 hi with rfl | hi
    --> hi : i ∈ i :: l
    --> ⊢ ∑ s, (a (i ::ₘ (fun p => Multiset.replicate (↑p.1) i + m p.2) s) - a ((fun p => Multiset.replicate (↑p.1) i + m p.2) s) - η) ≤ 0
    · rw [Fintype.sum_prod_type_right]
      --> ⊢ ∑ y, ∑ x, (a (i ::ₘ … (x, y)) - a (… (x, y)) - η) ≤ 0
      refine Finset.sum_nonpos fun s _ => ?_
      --> s : σ;  x✝ : s ∈ Finset.univ  ⊢ ∑ x, (a (i ::ₘ … (x, s)) - a (… (x, s)) - η) ≤ 0
      have e := Finset.sum_range_sub (fun k => a (Multiset.replicate k i + m s)) (N + 1)
      --> e : ∑ i_1 ∈ Finset.range (N + 1), (a (Multiset.replicate (i_1 + 1) i + m s) - a (Multiset.replicate i_1 i + m s)) = a (Multiset.replicate (N + 1) i + m s) - a (Multiset.replicate 0 i + m s)
      simp only [Finset.sum_range, Multiset.replicate_succ, Multiset.cons_add] at e
      --> e : ∑ i_1, (a (i ::ₘ (Multiset.replicate (↑i_1) i + m s)) - a (Multiset.replicate (↑i_1) i + m s)) = a (i ::ₘ (Multiset.replicate N i + m s)) - a (Multiset.replicate 0 i + m s)
      rw [Finset.sum_sub_distrib, e, Finset.sum_const, Finset.card_fin, nsmul_eq_mul, Nat.cast_succ]
      --> ⊢ a (i ::ₘ (Multiset.replicate N i + m s)) - a (Multiset.replicate 0 i + m s) - (↑N + 1) * η ≤ 0
      linarith [(ha (i ::ₘ (Multiset.replicate N i + m s))).2, (ha (Multiset.replicate 0 i + m s)).1,
        (div_le_iff₀ hη).1 hN]
    --> hi : i ∈ l
    · rw [Fintype.sum_prod_type]
      --> ⊢ ∑ x, ∑ y, (a (i ::ₘ … (x, y)) - a (… (x, y)) - η) ≤ 0
      refine Finset.sum_nonpos fun k _ => ?_
      --> k : Fin (N + 1);  x✝ : k ∈ Finset.univ  ⊢ ∑ y, (a (i ::ₘ … (k, y)) - a (… (k, y)) - η) ≤ 0
      simpa only [Multiset.add_cons] using h i hi (fun m => a (Multiset.replicate k j + m)) fun _ => ha _

variable {V : Type*} [NormedAddCommGroup V] [InnerProductSpace ℂ V] {B : V →ₗ[ℂ] V}

/-- A symmetric operator between 1 and 3. -/
structure Between (B : V →ₗ[ℂ] V) : Prop where
  symm : ∀ u v, inner ℂ (B u) v = inner ℂ u (B v)
  near : ∀ v, ‖B v - (2 : ℂ) • v‖ ≤ ‖v‖

theorem Between.le (h : Between B) (v : V) : ‖B v‖ ≤ 3 * ‖v‖ := by
  have := norm_sub_norm_le (B v) ((2 : ℂ) • v)
  --> this : ‖B v‖ - ‖2 • v‖ ≤ ‖B v - 2 • v‖
  rw [norm_smul, Complex.norm_ofNat] at this
  --> this : ‖B v‖ - 2 * ‖v‖ ≤ ‖B v - 2 • v‖
  linarith [h.near v]

theorem Between.ge_add (h : Between B) (v : V) {c : ℝ} (hc : 0 ≤ c) : ‖v‖ ≤ ‖B v + (c : ℂ) • v‖ := by
  have e : ((c + 2 : ℝ) : ℂ) • v = B v + (c : ℂ) • v - (B v - (2 : ℂ) • v) := by
    rw [add_sub_sub_cancel, Complex.ofReal_add, add_smul, Complex.ofReal_ofNat]
  have := (congrArg norm e).trans_le (norm_sub_le _ _)
  --> this : ‖↑(c + 2) • v‖ ≤ ‖B v + ↑c • v‖ + ‖B v - 2 • v‖
  rw [norm_smul, Complex.norm_of_nonneg (by positivity)] at this
  --> this : (c + 2) * ‖v‖ ≤ ‖B v + ↑c • v‖ + ‖B v - 2 • v‖
  linarith [h.near v, mul_nonneg hc (norm_nonneg v)]

theorem Between.ge (h : Between B) (v : V) : ‖v‖ ≤ ‖B v‖ := by simpa using h.ge_add v le_rfl

noncomputable def rho (B : V →ₗ[ℂ] V) (v : V) : ℝ := ‖B v‖ / ‖v‖

theorem Between.rho_mem (h : Between B) (v : V) : 0 ≤ rho B v ∧ rho B v ≤ 3 :=
  ⟨by unfold rho; positivity, div_le_of_le_mul₀ (norm_nonneg _) zero_le_three (h.le v)⟩

theorem norm_eq_rho (B : V →ₗ[ℂ] V) (v : V) : ‖B v‖ = rho B v * ‖v‖ := by
  by_cases h : v = 0
  --> h : v = 0
  · simp [h]
  --> h : ¬v = 0
  · rw [rho, div_mul_cancel₀ _ (norm_ne_zero_iff.2 h)]

theorem Between.rho_le (h : Between B) {u : V} (hu : 1 ≤ ‖u‖) (v : V) : rho B u ≤ rho B v + 6 * ‖u - v‖ := by
  refine le_of_mul_le_mul_right ?_ (one_pos.trans_le hu)
  --> ⊢ rho B u * ‖u‖ ≤ (rho B v + 6 * ‖u - v‖) * ‖u‖
  have h1 := norm_sub_norm_le (B u) (B v)
  --> h1 : ‖B u‖ - ‖B v‖ ≤ ‖B u - B v‖
  rw [← map_sub, norm_eq_rho B u, norm_eq_rho B v] at h1
  --> h1 : rho B u * ‖u‖ - rho B v * ‖v‖ ≤ ‖B (u - v)‖
  have h2 := mul_le_mul_of_nonneg_left ((norm_sub_norm_le v u).trans_eq (norm_sub_rev v u)) (h.rho_mem v).1
  --> h2 : rho B v * (‖v‖ - ‖u‖) ≤ rho B v * ‖u - v‖
  linarith [h.le (u - v), mul_le_mul_of_nonneg_right (h.rho_mem v).2 (norm_nonneg (u - v)),
    mul_le_mul_of_nonneg_right hu (norm_nonneg (u - v))]

theorem Between.var_le (h : Between B) {v : V} (hv : 0 < ‖v‖) :
    ‖B v - (rho B v : ℂ) • v‖ ^ 2 ≤ 54 * (rho B (B v) - rho B v) * ‖v‖ ^ 2 := by
  obtain ⟨a0, a3⟩ := h.rho_mem v
  --> a0 : 0 ≤ rho B v;  a3 : rho B v ≤ 3
  obtain ⟨b0, b3⟩ := h.rho_mem (B v)
  --> b0 : 0 ≤ rho B (B v);  b3 : rho B (B v) ≤ 3
  have ea := norm_eq_rho B v
  --> ea : ‖B v‖ = rho B v * ‖v‖
  have eb := norm_eq_rho B (B v)
  --> eb : ‖B (B v)‖ = rho B (B v) * ‖B v‖
  generalize rho B v = a at *
  --> a : ℝ;  a0 : 0 ≤ a;  a3 : a ≤ 3;  ea : ‖B v‖ = a * ‖v‖
  --> ⊢ ‖B v - ↑a • v‖ ^ 2 ≤ 54 * (rho B (B v) - a) * ‖v‖ ^ 2
  generalize rho B (B v) = b at *
  --> b : ℝ;  b0 : 0 ≤ b;  b3 : b ≤ 3;  eb : ‖B (B v)‖ = b * ‖B v‖
  --> ⊢ ‖B v - ↑a • v‖ ^ 2 ≤ 54 * (b - a) * ‖v‖ ^ 2
  have ha : 0 < a := (mul_pos_iff_of_pos_right hv).1 (ea ▸ hv.trans_le (h.ge v))
  have e : B (B v - (a : ℂ) • v) + (a : ℂ) • (B v - (a : ℂ) • v) = B (B v) - ((a * a : ℝ) : ℂ) • v := by
    rw [map_sub, map_smul, smul_sub, sub_add_sub_cancel, smul_smul, Complex.ofReal_mul]
  have h1 := pow_le_pow_left₀ (norm_nonneg _) (h.ge_add (B v - (a : ℂ) • v) a0) 2
  --> h1 : ‖B v - ↑a • v‖ ^ 2 ≤ ‖B (B v - ↑a • v) + ↑a • (B v - ↑a • v)‖ ^ 2
  rw [e, norm_sub_sq (𝕜 := ℂ) (B (B v)), inner_smul_right, h.symm, RCLike.re_to_complex, Complex.re_ofReal_mul,
    ← RCLike.re_to_complex, inner_self_eq_norm_sq, norm_smul, Complex.norm_of_nonneg (mul_self_nonneg a), eb,
    ea] at h1
  --> h1 : ‖B v - ↑a • v‖ ^ 2 ≤ (b * (a * ‖v‖)) ^ 2 - 2 * (a * a * (a * ‖v‖) ^ 2) + (a * a * ‖v‖) ^ 2
  have h2 : ‖B v - (a : ℂ) • v‖ ^ 2 ≤ a ^ 2 * (a + b) * ((b - a) * ‖v‖ ^ 2) := h1.trans_eq (by ring)
  have h3 : 0 ≤ (b - a) * ‖v‖ ^ 2 := nonneg_of_mul_nonneg_right ((sq_nonneg _).trans h2) (by positivity)
  calc _ ≤ 3 ^ 2 * (3 + 3) * ((b - a) * ‖v‖ ^ 2) := h2.trans (by gcongr)
    _ = _ := by ring

/-- If `v m` is close to `B^m` applied to a vector, one of boundedly many `v m` is nearly a joint eigenvector. -/
theorem pigeon (κ : Type) [Fintype κ] {δ : ℝ} (hδ : 0 < δ) :
    ∃ η > 0, ∃ (σ : Type) (_ : Fintype σ) (m : σ → Multiset κ),
      ∀ (V : Type) [NormedAddCommGroup V] [InnerProductSpace ℂ V] (B : κ → V →ₗ[ℂ] V) (v : Multiset κ → V),
        (∀ i, Between (B i)) → (∀ m, 1 ≤ ‖v m‖) → (∀ s i, ‖B i (v (m s)) - v (i ::ₘ m s)‖ ≤ η) →
          ∃ s, ∀ i, ∃ c : ℂ, ‖B i (v (m s)) - c • v (m s)‖ ≤ δ * ‖v (m s)‖ := by
  obtain ⟨η, hη, hη'⟩ := exists_pos_mul_lt (pow_pos hδ 2) (Fintype.card κ * 378)
  --> η : ℝ;  hη : 0 < η;  hη' : ↑(Fintype.card κ) * 378 * η < δ ^ 2
  obtain ⟨σ, _, _, m, hm⟩ := folner hη (Finset.univ : Finset κ).toList
  --> σ : Type;  w✝¹ : Fintype σ;  w✝ : Nonempty σ;  m : σ → Multiset κ
  --> hm : ∀ i ∈ Finset.univ.toList, ∀ (a : Multiset κ → ℝ), (∀ (m : Multiset κ), 0 ≤ a m ∧ a m ≤ 3) → ∑ s, (a (i ::ₘ m s) - a (m s) - η) ≤ 0
  refine ⟨η, hη, σ, inferInstance, m, fun V _ _ B v hB hv hc => ?_⟩
  --> V : Type;  x✝¹ : NormedAddCommGroup V;  x✝ : InnerProductSpace ℂ V;  B : κ → V →ₗ[ℂ] V
  --> v : Multiset κ → V;  hB : ∀ (i : κ), Between (B i);  hv : ∀ (m : Multiset κ), 1 ≤ ‖v m‖
  --> hc : ∀ (s : σ) (i : κ), ‖(B i) (v (m s)) - v (i ::ₘ m s)‖ ≤ η
  have hv0 m := one_pos.trans_le (hv m)
  --> hv0 : ∀ (m : Multiset κ), 0 < ‖v m‖
  let f (s : σ) (i : κ) := ‖B i (v (m s)) - (rho (B i) (v (m s)) : ℂ) • v (m s)‖ ^ 2 / ‖v (m s)‖ ^ 2
  have h1 s i : f s i ≤ 54 * (rho (B i) (v (i ::ₘ m s)) - rho (B i) (v (m s)) - η) + 378 * η := by
    refine ((div_le_iff₀ (pow_pos (hv0 _) 2)).2 ((hB i).var_le (hv0 _))).trans ?_
    --> ⊢ 54 * (rho (B i) ((B i) (v (m s))) - rho (B i) (v (m s))) ≤ …
    linarith [(hB i).rho_le ((hv (m s)).trans ((hB i).ge _)) (v (i ::ₘ m s)), hc s i]
  have h2 : ∑ s, ∑ i, f s i ≤ ∑ _s : σ, ∑ _i : κ, 378 * η := by
    refine Finset.sum_comm.trans_le ((Finset.sum_le_sum fun i hi => ?_).trans_eq Finset.sum_comm)
    --> i : κ;  hi : i ∈ Finset.univ  ⊢ ∑ x, f x i ≤ ∑ y, 378 * η
    refine (Finset.sum_le_sum fun s _ => h1 s i).trans ?_
    --> ⊢ ∑ i_1, (54 * (rho (B i) (v (i ::ₘ m i_1)) - rho (B i) (v (m i_1)) - η) + 378 * η) ≤ ∑ y, 378 * η
    rw [Finset.sum_add_distrib, ← Finset.mul_sum]
    --> ⊢ 54 * ∑ i_1, (rho (B i) (v (i ::ₘ m i_1)) - rho (B i) (v (m i_1)) - η) + ∑ x, 378 * η ≤ ∑ y, 378 * η
    linarith [hm i (Finset.mem_toList.2 hi) (fun m => rho (B i) (v m)) fun _ => (hB i).rho_mem _]
  obtain ⟨s, -, hs⟩ := Finset.exists_le_of_sum_le Finset.univ_nonempty h2
  --> s : σ;  hs : ∑ i, f s i ≤ ∑ _i, 378 * η
  refine ⟨s, fun i => ⟨rho (B i) (v (m s)), (sq_le_sq₀ (norm_nonneg _) (by positivity)).1 ?_⟩⟩
  --> i : κ  ⊢ ‖(B i) (v (m s)) - ↑(rho (B i) (v (m s))) • v (m s)‖ ^ 2 ≤ (δ * ‖v (m s)‖) ^ 2
  rw [mul_pow, ← div_le_iff₀ (pow_pos (hv0 _) 2)]
  --> ⊢ ‖(B i) (v (m s)) - ↑(rho (B i) (v (m s))) • v (m s)‖ ^ 2 / ‖v (m s)‖ ^ 2 ≤ δ ^ 2
  rw [Finset.sum_const, nsmul_eq_mul, ← mul_assoc] at hs
  --> hs : ∑ i, f s i ≤ ↑Finset.univ.card * 378 * η
  exact ((Finset.single_le_sum (f := f s) (fun _ _ => by positivity) (Finset.mem_univ i)).trans hs).trans hη'.le

end SYK.Sel

end

section -- S.Select




/-! Selection of a pure phase. -/

set_option autoImplicit false

namespace SYK

open Filter

namespace Sel

/-- Polynomials in the bilocal field. -/
inductive Gen : (∀ n, RO n) → Prop
  | field (t s : ℝ) : Gen fun n => MM n t s
  | one : Gen fun _ => 1
  | add {P Q : ∀ n, RO n} : Gen P → Gen Q → Gen fun n => P n + Q n
  | smul {P : ∀ n, RO n} (c : ℂ) : Gen P → Gen fun n => c • P n
  | mul {P Q : ∀ n, RO n} : Gen P → Gen Q → Gen fun n => P n * Q n

variable {ι : Type} {N : ι → ℕ} {P Q : ∀ n, RO n} {r : ι → ℝ} {T β : ℝ}

theorem Gen.tame (h : Gen P) (N : ι → ℕ) : Tame fun i => P (N i) := by
  induction h with
  --> t s : ℝ  ⊢ Tame fun i => (fun n => MM n t s) (N i)
  | field t s => exact tame_MM (fun _ => le_max_left |t| |s|) fun _ => le_max_right |t| |s|
  --> ⊢ Tame fun i => (fun x => 1) (N i)
  | one => exact tame_one
  --> a✝¹ : Gen P✝;  a✝ : Gen Q✝;  h1 : Tame fun i => P✝ (N i);  h2 : Tame fun i => Q✝ (N i)
  --> ⊢ Tame fun i => (fun n => P✝ n + Q✝ n) (N i)
  | add _ _ h1 h2 => exact h1.add h2
  --> c : ℂ;  a✝ : Gen P✝;  h1 : Tame fun i => P✝ (N i)  ⊢ Tame fun i => (fun n => c • P✝ n) (N i)
  | smul c _ h1 => exact h1.const_smul c
  --> a✝¹ : Gen P✝;  a✝ : Gen Q✝;  h1 : Tame fun i => P✝ (N i);  h2 : Tame fun i => Q✝ (N i)
  --> ⊢ Tame fun i => (fun n => P✝ n * Q✝ n) (N i)
  | mul _ _ h1 h2 => exact h1.mul h2

theorem Gen.negl_comm_evol (h : Gen P) (hr : ∀ i, |r i| ≤ T) {Y : ∀ i, RO (N i)}
    (hY : ∀ t s, Negl fun i => comm (Y i) (evol (Ham (N i)) (r i) (MM (N i) t s))) :
    Negl fun i => comm (Y i) (evol (Ham (N i)) (r i) (P (N i))) := by
  induction h with
  --> t s : ℝ  ⊢ Negl fun i => comm (Y i) (evol (Ham (N i)) (r i) ((fun n => MM n t s) (N i)))
  | field t s => exact hY t s
  --> ⊢ Negl fun i => comm (Y i) (evol (Ham (N i)) (r i) ((fun x => 1) (N i)))
  | one => exact negl_zero.congr fun i => by rw [evol_one, comm, mul_one, one_mul, sub_self]
  | add _ _ h1 h2 =>
    --> a✝¹ : Gen P✝;  a✝ : Gen Q✝;  h1 : Negl fun i => comm (Y i) (evol (Ham (N i)) (r i) (P✝ (N i)))
    --> h2 : Negl fun i => comm (Y i) (evol (Ham (N i)) (r i) (Q✝ (N i)))
    --> ⊢ Negl fun i => comm (Y i) (evol (Ham (N i)) (r i) ((fun n => P✝ n + Q✝ n) (N i)))
    exact (h1.add h2).congr fun i => by simp only [comm, evol_add, mul_add, add_mul, add_sub_add_comm]
  | smul c _ h1 =>
    --> c : ℂ;  a✝ : Gen P✝;  h1 : Negl fun i => comm (Y i) (evol (Ham (N i)) (r i) (P✝ (N i)))
    --> ⊢ Negl fun i => comm (Y i) (evol (Ham (N i)) (r i) ((fun n => c • P✝ n) (N i)))
    exact (h1.const_smul c).congr fun i => by simp only [comm, evol_smul, smul_sub, mul_smul_comm, smul_mul_assoc]
  | mul g1 g2 h1 h2 =>
    --> g1 : Gen P✝;  g2 : Gen Q✝;  h1 : Negl fun i => comm (Y i) (evol (Ham (N i)) (r i) (P✝ (N i)))
    --> h2 : Negl fun i => comm (Y i) (evol (Ham (N i)) (r i) (Q✝ (N i)))
    --> ⊢ Negl fun i => comm (Y i) (evol (Ham (N i)) (r i) ((fun n => P✝ n * Q✝ n) (N i)))
    refine ((h1.mul_right ((g2.tame N).evol hr)).add (h2.mul_left ((g1.tame N).evol hr))).congr fun i => ?_
    --> i : ι
    --> ⊢ comm (Y i) (evol (Ham (N i)) (r i) (P✝ (N i))) * evol (Ham (N i)) (r i) (Q✝ (N i)) + evol (Ham (N i)) (r i) (P✝ (N i)) * comm (Y i) (evol (Ham (N i)) (r i) (Q✝ (N i))) = …
    simp only [comm, evol_mul, mul_sub, sub_mul, mul_assoc, sub_add_sub_cancel]

theorem Gen.negl_comm (h : Gen P) {Y : ∀ i, RO (N i)} (hY : ∀ t s, Negl fun i => comm (Y i) (MM (N i) t s)) :
    Negl fun i => comm (Y i) (P (N i)) := by
  have := h.negl_comm_evol (r := fun _ => 0) (fun _ => le_rfl) (Y := Y)
  --> this : (∀ (t s : ℝ), Negl fun i => comm (Y i) (evol (Ham (N i)) 0 (MM (N i) t s))) → Negl fun i => comm (Y i) (evol (Ham (N i)) 0 (P (N i)))
  simp only [evol_time_zero] at this
  --> this : (∀ (t s : ℝ), Negl fun i => comm (Y i) (MM (N i) t s)) → Negl fun i => comm (Y i) (P (N i))
  exact this hY

theorem Gen.central_evol (hP : Gen P) (hQ : Gen Q) (N : ι → ℕ) (hr : ∀ i, |r i| ≤ T) :
    Negl fun i => comm (evol (Ham (N i)) (r i) (P (N i))) (Q (N i)) := by
  refine hQ.negl_comm fun t s => (hP.negl_comm_evol hr (Y := fun i => MM (N i) t s) fun t' s' => ?_).neg.congr
    fun i => neg_sub _ _
  --> t s t' s' : ℝ  ⊢ Negl fun i => comm (MM (N i) t s) (evol (Ham (N i)) (r i) (MM (N i) t' s'))
  refine negl_of_le_div fun ℓ hℓ => ?_
  --> ℓ : ℝ;  hℓ : 0 ≤ ℓ
  --> ⊢ ∃ C, ∀ (i : ι), N i ≠ 0 → wn ℓ (comm (MM (N i) t s) (evol (Ham (N i)) (r i) (MM (N i) t' s'))) ≤ C / ↑(N i)
  obtain ⟨C, -, h⟩ := wn_comm_MM hℓ (|T| + |t| + |s| + |t'| + |s'|)
  --> C : ℝ
  --> h : ∀ (n : ℕ) (t_1 s_1 t'_1 s'_1 : ℝ), |t_1| ≤ |T| + |t| + |s| + |t'| + |s'| → |s_1| ≤ |T| + |t| + |s| + |t'| + |s'| → |t'_1| ≤ |T| + |t| + |s| + |t'| + |s'| → |s'_1| ≤ |T| + |t| + |s| + |t'| + |s'| → wn ℓ (comm (MM n t_1 s_1) (MM n t'_1 s'_1)) ≤ C / ↑n
  refine ⟨C, fun i _ => ?_⟩
  --> i : ι;  x✝ : N i ≠ 0
  rw [evol_MM]
  --> ⊢ wn ℓ (comm (MM (N i) t s) (MM (N i) (r i + t') (r i + s'))) ≤ C / ↑(N i)
  apply h <;> linarith [abs_nonneg T, abs_nonneg t, abs_nonneg s, abs_nonneg t', abs_nonneg s', le_abs_self T, hr i,
    abs_add_le (r i) t', abs_add_le (r i) s']

theorem Gen.central (hP : Gen P) (hQ : Gen Q) : Negl fun n => comm (P n) (Q n) := by
  simpa only [evol_time_zero] using hP.central_evol hQ (fun n => n) (r := fun _ => 0) fun _ => le_rfl

theorem Gen.ham (hP : Gen P) : Negl fun n : ℕ => comm ((n : ℂ)⁻¹ • Ham n) (P n) := by
  refine hP.negl_comm (N := fun n => n) fun t s => negl_of_le_div fun ℓ hℓ => ?_
  --> t s ℓ : ℝ;  hℓ : 0 ≤ ℓ  ⊢ ∃ C, ∀ (i : ℕ), i ≠ 0 → wn ℓ (comm ((↑i)⁻¹ • Ham i) (MM i t s)) ≤ C / ↑i
  obtain ⟨C, -, h⟩ := wn_comm_Ham_MM hℓ (max |t| |s|)
  --> C : ℝ
  --> h : ∀ (n : ℕ) (t_1 s_1 : ℝ), |t_1| ≤ max |t| |s| → |s_1| ≤ max |t| |s| → wn ℓ (comm (Ham n) (MM n t_1 s_1)) ≤ C
  refine ⟨C, fun n _ => ?_⟩
  --> n : ℕ;  x✝ : n ≠ 0  ⊢ wn ℓ (comm ((↑n)⁻¹ • Ham n) (MM n t s)) ≤ C / ↑n
  rw [comm, smul_mul_assoc, mul_smul_comm, ← smul_sub, wn_smul, norm_inv, Complex.norm_natCast, inv_mul_eq_div]
  --> ⊢ wn ℓ (Ham n * MM n t s - MM n t s * Ham n) / ↑n ≤ C / ↑n
  exact div_le_div_of_nonneg_right (h n t s (le_max_left _ _) (le_max_right _ _)) n.cast_nonneg

/-- The family asymptotically annihilates the Gibbs vector. -/
def Null (β : ℝ) (X : ∀ i, RO (N i)) : Prop :=
  Tendsto (fun i => ‖vec (X i * Omega (N i) β)‖) (comap N atTop) (nhds 0)

section

variable {A X Y : ∀ i, RO (N i)}

theorem Null.congr (h : Null β X) (e : ∀ i, X i = Y i) : Null β Y := funext e ▸ h

theorem Null.add (hX : Null β X) (hY : Null β Y) : Null β fun i => X i + Y i := by
  refine squeeze_zero (fun _ => norm_nonneg _) (fun i => ?_) (add_zero (0 : ℝ) ▸ Tendsto.add hX hY)
  --> i : ι
  --> ⊢ ‖vec ((fun i => X i + Y i) i * Omega (N i) β)‖ ≤ ‖vec (X i * Omega (N i) β)‖ + ‖vec (Y i * Omega (N i) β)‖
  rw [add_mul, vec.map_add]
  --> ⊢ ‖vec (X i * Omega (N i) β) + vec (Y i * Omega (N i) β)‖ ≤ …
  exact norm_add_le _ _

theorem Null.mul_left (hX : Null β X) (hA : Tame A) : Null β fun i => A i * X i := by
  obtain ⟨ℓ, C, -, -, h⟩ := hA
  --> ℓ C : ℝ;  h : ∀ (i : ι), Sm ℓ C (A i)
  refine squeeze_zero (fun _ => norm_nonneg _) (fun i => ?_) (mul_zero C ▸ Tendsto.const_mul C hX)
  --> i : ι  ⊢ ‖vec ((fun i => A i * X i) i * Omega (N i) β)‖ ≤ C * ‖vec (X i * Omega (N i) β)‖
  grw [mul_assoc, norm_vec_mul_le (A i), (h i).norm_le]

theorem null_of_negl (hβ : 0 < β) (hX : Negl X) (hT : Tame X) : Null β X :=
  hX.tendsto_vec hT (smoothFam_Omega hβ)

theorem tame_comm (hX : Tame X) (hY : Tame Y) : Tame fun i => comm (X i) (Y i) := (hX.mul hY).sub (hY.mul hX)

theorem Null.eventually (h : Null β X) {ε : ℝ} (hε : 0 < ε) :
    ∀ᶠ n in atTop, ∀ i, N i = n → ‖vec (X i * Omega (N i) β)‖ ≤ ε :=
  eventually_comap.1 (Tendsto.eventually_le_const hε h)

end

theorem Gen.null (h : Gen P) (hβ : 0 < β) (N : ι → ℕ) (hr : ∀ i, |r i| ≤ T) :
    Null β fun i => evol (Ham (N i)) (r i) (P (N i)) - P (N i) := by
  induction h with
  | field t s =>
    --> t s : ℝ
    --> ⊢ Null β fun i => evol (Ham (N i)) (r i) ((fun n => MM n t s) (N i)) - (fun n => MM n t s) (N i)
    refine tendsto_order.2 ⟨fun a ha => .of_forall fun i => ha.trans_le (norm_nonneg _), fun ε hε => ?_⟩
    --> ε : ℝ;  hε : ε > 0  ⊢ ∀ᶠ (b : ι) in comap N atTop, ‖vec ((fun i => …) b * Omega (N b) β)‖ < ε
    filter_upwards [(no_time_crystal hβ (half_pos hε) t s T).comap N] with i hi
    --> i : ι
    --> hi : ∀ (r : ℝ), |r| ≤ T → ‖vec ((evol (Ham (N i)) r (MM (N i) t s) - MM (N i) t s) * Omega (N i) β)‖ ≤ ε / 2
    --> ⊢ ‖vec ((evol (Ham (N i)) (r i) (MM (N i) t s) - MM (N i) t s) * Omega (N i) β)‖ < ε
    exact (hi _ (hr i)).trans_lt (half_lt_self hε)
  --> ⊢ Null β fun i => evol (Ham (N i)) (r i) ((fun x => 1) (N i)) - (fun x => 1) (N i)
  | one => simpa only [Null, evol_one, sub_self, zero_mul, vec.map_zero, norm_zero] using tendsto_const_nhds
  --> a✝¹ : Gen P✝;  a✝ : Gen Q✝;  h1 : Null β fun i => evol (Ham (N i)) (r i) (P✝ (N i)) - P✝ (N i)
  --> h2 : Null β fun i => evol (Ham (N i)) (r i) (Q✝ (N i)) - Q✝ (N i)
  --> ⊢ Null β fun i => evol (Ham (N i)) (r i) ((fun n => P✝ n + Q✝ n) (N i)) - (fun n => P✝ n + Q✝ n) (N i)
  | add _ _ h1 h2 => exact (h1.add h2).congr fun i => by rw [evol_add, add_sub_add_comm]
  | smul c _ h1 =>
    --> c : ℂ;  a✝ : Gen P✝;  h1 : Null β fun i => evol (Ham (N i)) (r i) (P✝ (N i)) - P✝ (N i)
    --> ⊢ Null β fun i => evol (Ham (N i)) (r i) ((fun n => c • P✝ n) (N i)) - (fun n => c • P✝ n) (N i)
    exact (h1.mul_left (tame_one.const_smul c)).congr fun i => by rw [smul_one_mul, evol_smul, smul_sub]
  | mul g1 g2 h1 h2 =>
    --> g1 : Gen P✝;  g2 : Gen Q✝;  h1 : Null β fun i => evol (Ham (N i)) (r i) (P✝ (N i)) - P✝ (N i)
    --> h2 : Null β fun i => evol (Ham (N i)) (r i) (Q✝ (N i)) - Q✝ (N i)
    --> ⊢ Null β fun i => evol (Ham (N i)) (r i) ((fun n => P✝ n * Q✝ n) (N i)) - (fun n => P✝ n * Q✝ n) (N i)
    have t1 := (g1.tame N).evol hr
    --> t1 : Tame fun i => evol (Ham (N i)) (r i) (P✝ (N i))
    have c1 := null_of_negl hβ (g1.central_evol g2 N hr) (tame_comm t1 (g2.tame N))
    --> c1 : Null β fun i => comm (evol (Ham (N i)) (r i) (P✝ (N i))) (Q✝ (N i))
    have c2 := null_of_negl hβ ((g2.central g1).comp N) (tame_comm (g2.tame N) (g1.tame N))
    --> c2 : Null β fun k => comm (Q✝ (N k)) (P✝ (N k))
    refine ((((h2.mul_left t1).add c1).add (h1.mul_left (g2.tame N))).add c2).congr fun i => ?_
    --> i : ι
    --> ⊢ evol (Ham (N i)) (r i) (P✝ (N i)) * (evol (Ham (N i)) (r i) (Q✝ (N i)) - Q✝ (N i)) + comm (evol (Ham (N i)) (r i) (P✝ (N i))) (Q✝ (N i)) + Q✝ (N i) * (evol (Ham (N i)) (r i) (P✝ (N i)) - P✝ (N i)) + comm (Q✝ (N i)) (P✝ (N i)) = …
    simp only [comm, evol_mul, mul_sub, sub_add_sub_cancel]

theorem Gen.stat (h : Gen P) (hβ : 0 < β) (T : ℝ) {ε : ℝ} (hε : 0 < ε) : ∀ᶠ n in atTop, ∀ t, |t| ≤ T →
    ‖vec (evol (Ham n) t (P n * Omega n β) - P n * Omega n β)‖ ≤ ε := by
  filter_upwards [(h.null hβ (Prod.fst : ℕ × {t : ℝ // |t| ≤ T} → ℕ) fun p => p.2.2).eventually hε] with n hn t ht
  --> n : ℕ
  --> hn : ∀ (i : ℕ × { t // |t| ≤ T }), i.1 = n → ‖vec ((evol (Ham i.1) (↑i.2) (P i.1) - P i.1) * Omega i.1 β)‖ ≤ ε
  --> t : ℝ;  ht : |t| ≤ T
  rw [evol_mul, evol_Omega, ← sub_mul]
  --> ⊢ ‖vec ((evol (Ham n) t (P n) - P n) * Omega n β)‖ ≤ ε
  exact hn (n, ⟨t, ht⟩) rfl

/-! ### Words -/

section

variable {κ : Type} {B : κ → ∀ n, RO n}

noncomputable def word (B : κ → ∀ n, RO n) (L : List κ) (n : ℕ) : RO n := (L.map (B · n)).prod

theorem word_cons (i : κ) (L : List κ) (n : ℕ) : word B (i :: L) n = B i n * word B L n := rfl

theorem gen_word (hB : ∀ i, Gen (B i)) (L : List κ) : Gen (word B L) := by
  induction L with
  --> ⊢ Gen (word B [])
  | nil => exact Gen.one
  --> i : κ;  ih : Gen (word B L)  ⊢ Gen (word B (i :: L))
  | cons i L ih => exact (hB i).mul ih

theorem negl_word (hB : ∀ i, Gen (B i)) {L L' : List κ} (h : L.Perm L') :
    Negl fun n => word B L n - word B L' n := by
  induction h with
  --> ⊢ Negl fun n => word B [] n - word B [] n
  | nil => exact negl_zero.congr fun i => (sub_self _).symm
  --> i : κ;  a✝ : l₁✝.Perm l₂✝;  ih : Negl fun n => word B l₁✝ n - word B l₂✝ n
  --> ⊢ Negl fun n => word B (i :: l₁✝) n - word B (i :: l₂✝) n
  | cons i _ ih => exact (ih.mul_left ((hB i).tame _)).congr fun n => mul_sub _ _ _
  | swap i j L =>
    --> i j : κ  ⊢ Negl fun n => word B (j :: i :: L) n - word B (i :: j :: L) n
    refine (((hB j).central (hB i)).mul_right ((gen_word hB L).tame _)).congr fun n => ?_
    --> n : ℕ  ⊢ comm (B j n) (B i n) * word B L n = word B (j :: i :: L) n - word B (i :: j :: L) n
    simp only [comm, word_cons, sub_mul, mul_assoc]
  --> a✝¹ : l₁✝.Perm l₂✝;  a✝ : l₂✝.Perm l₃✝;  h1 : Negl fun n => word B l₁✝ n - word B l₂✝ n
  --> h2 : Negl fun n => word B l₂✝ n - word B l₃✝ n  ⊢ Negl fun n => word B l₁✝ n - word B l₃✝ n
  | trans _ _ h1 h2 => exact (h1.add h2).congr fun n => sub_add_sub_cancel _ _ _

end

/-- Left multiplication, acting on Hilbert–Schmidt vectors. -/
theorem exists_hilbert (n : ℕ) : ∃ (V : Type) (_ : NormedAddCommGroup V) (_ : InnerProductSpace ℂ V)
    (e : RO n ≃ₗ[ℂ] V), (∀ X, ‖e X‖ = ‖vec X‖) ∧ ∀ X Y, inner ℂ (e X) (e Y) = inner ℂ (vec X) (vec Y) := by
  suffices h : Function.Injective (vec (n := n)).toLinearMap from
    ⟨LinearMap.range (vec (n := n)).toLinearMap, inferInstance, inferInstance, LinearEquiv.ofInjective _ h,
      fun _ => rfl, fun _ _ => rfl⟩
  --> ⊢ Function.Injective ⇑↑vec
  intro X Y h
  --> X Y : RO n;  h : ↑vec X = ↑vec Y  ⊢ X = Y
  refine RO.ext fun J => (Unitary.mul_right_inj (star (eigU J))).1 ((Unitary.mul_left_inj (eigU J)).1 ?_)
  --> J : Cfg n  ⊢ ↑(star (eigU J)) * (ev J) X * ↑(eigU J) = ↑(star (eigU J)) * (ev J) Y * ↑(eigU J)
  rw [Unitary.coe_star, ← diagz_apply, ← diagz_apply]
  --> ⊢ (diagz J) X = (diagz J) Y
  ext i j
  --> i j : Finset (Fin n)  ⊢ (diagz J) X i j = (diagz J) Y i j
  exact (vec_apply X (J, i, j)).symm.trans ((congrArg (· (J, i, j)) h).trans (vec_apply Y _))

theorem select {κ : Type} [Fintype κ] {C : κ → ∀ n, RO n} (hC : ∀ i, Gen (C i)) (hs : ∀ i n, star (C i n) = C i n)
    (hn : ∀ i n, ‖C i n‖ ≤ 1) {δ : ℝ} (hδ : 0 < δ) :
    ∃ (σ : Type) (_ : Fintype σ) (P : σ → ∀ n, RO n), (∀ s, Gen (P s)) ∧ ∀ β, 0 < β → ∀ᶠ n in atTop, ∃ s,
      1 ≤ ‖vec (P s n * Omega n β)‖ ∧ ∀ i, ∃ c : ℂ,
        ‖vec (C i n * (P s n * Omega n β) - c • (P s n * Omega n β))‖ ≤ δ * ‖vec (P s n * Omega n β)‖ := by
  obtain ⟨η, hη, σ, _, m, h⟩ := pigeon κ hδ
  --> η : ℝ;  hη : η > 0;  σ : Type;  w✝ : Fintype σ;  m : σ → Multiset κ
  --> h : ∀ (V : Type) [inst : NormedAddCommGroup V] [inst_1 : InnerProductSpace ℂ V] (B : κ → V →ₗ[ℂ] V) (v : Multiset κ → V), (∀ (i : κ), Between (B i)) → (∀ (m : Multiset κ), 1 ≤ ‖v m‖) → (∀ (s : σ) (i : κ), ‖(B i) (v (m s)) - v (i ::ₘ m s)‖ ≤ η) → ∃ s, ∀ (i : κ), ∃ c, ‖(B i) (v (m s)) - c • v (m s)‖ ≤ δ * ‖v (m s)‖
  obtain ⟨B, hB, eB⟩ : ∃ B : κ → ∀ n, RO n, (∀ i, Gen (B i)) ∧ ∀ i n, B i n = C i n + (2 : ℂ) • 1 :=
    ⟨_, fun i => (hC i).add (Gen.one.smul 2), fun _ _ => rfl⟩
  refine ⟨σ, inferInstance, fun s => word B (m s).toList, fun s => gen_word hB _, fun β hβ => ?_⟩
  --> β : ℝ;  hβ : 0 < β
  --> ⊢ ∀ᶠ (n : ℕ) in atTop, ∃ s, 1 ≤ ‖vec ((fun s => word B (m s).toList) s n * Omega n β)‖ ∧ ∀ (i : κ), ∃ c, ‖vec (C i n * ((fun s => word B (m s).toList) s n * Omega n β) - c • ((fun s => word B (m s).toList) s n * Omega n β))‖ ≤ δ * ‖vec ((fun s => word B (m s).toList) s n * Omega n β)‖
  have hp s i : (i :: (m s).toList).Perm (i ::ₘ m s).toList := by
    rw [← Multiset.coe_eq_coe, ← Multiset.cons_coe, Multiset.coe_toList, Multiset.coe_toList]
  filter_upwards [eventually_all.2 fun s => eventually_all.2 fun i => (null_of_negl hβ (negl_word hB (hp s i))
    (((gen_word hB _).tame _).sub ((gen_word hB _).tame _))).eventually hη] with n hw
  --> n : ℕ
  --> hw : ∀ (i : σ) (i_1 : κ) (i_2 : ℕ), i_2 = n → ‖vec ((word B (i_1 :: (m i).toList) i_2 - word B (i_1 ::ₘ m i).toList i_2) * Omega i_2 β)‖ ≤ η
  --> ⊢ ∃ s, 1 ≤ ‖vec (word B (m s).toList n * Omega n β)‖ ∧ ∀ (i : κ), ∃ c, ‖vec (C i n * (word B (m s).toList n * Omega n β) - c • (word B (m s).toList n * Omega n β))‖ ≤ δ * ‖vec (word B (m s).toList n * Omega n β)‖
  obtain ⟨V, _, _, e, en, ei⟩ := exists_hilbert n
  --> V : Type;  w✝¹ : NormedAddCommGroup V;  w✝ : InnerProductSpace ℂ V;  e : RO n ≃ₗ[ℂ] V
  --> en : ∀ (X : RO n), ‖e X‖ = ‖vec X‖
  --> ei : ∀ (X Y : RO n), inner ℂ (e X) (e Y) = inner ℂ (vec X) (vec Y)
  obtain ⟨L, eL⟩ : ∃ L : κ → V →ₗ[ℂ] V, ∀ i X, L i (e X) = e (B i n * X) :=
    ⟨fun i => e.conj (LinearMap.mulLeft ℂ (B i n)), fun i X => by simp⟩
  have hL i : Between (L i) := by
    refine ⟨e.surjective.forall₂.2 fun X Y => ?_, e.surjective.forall.2 fun X => ?_⟩
    --> X Y : RO n  ⊢ inner ℂ ((L i) (e X)) (e Y) = inner ℂ (e X) ((L i) (e Y))
    · rw [eL, eL, ei, ei, inner_vec_mul, eB, star_add, hs, star_smul, star_one, star_ofNat]
    --> X : RO n  ⊢ ‖(L i) (e X) - 2 • e X‖ ≤ ‖e X‖
    · grw [eL, ← e.map_smul, ← map_sub e, en, en, eB, add_mul, smul_one_mul, add_sub_cancel_right, norm_vec_mul_le,
        hn, one_mul]
  have h1 (l : List κ) : 1 ≤ ‖e (word B l n * Omega n β)‖ := by
    induction l with
    --> ⊢ 1 ≤ ‖e (word B [] n * Omega n β)‖
    | nil => rw [en, word, List.map_nil, List.prod_nil, one_mul, norm_vec_Omega]
    | cons i l ih =>
      --> i : κ;  ih : 1 ≤ ‖e (word B l n * Omega n β)‖  ⊢ 1 ≤ ‖e (word B (i :: l) n * Omega n β)‖
      rw [word_cons, mul_assoc, ← eL]
      --> ⊢ 1 ≤ ‖(L i) (e (word B l n * Omega n β))‖
      exact ih.trans ((hL i).ge _)
  obtain ⟨s, h2⟩ := h V L (fun m => e (word B m.toList n * Omega n β)) hL (fun _ => h1 _) fun s i => by
    --> s : σ;  i : κ
    --> ⊢ ‖(L i) (e (word B (m s).toList n * Omega n β)) - e (word B (i ::ₘ m s).toList n * Omega n β)‖ ≤ η
    rw [eL, ← map_sub e, en, ← mul_assoc, ← sub_mul]
    --> ⊢ ‖vec ((B i n * word B (m s).toList n - word B (i ::ₘ m s).toList n) * Omega n β)‖ ≤ η
    exact hw s i n rfl
  --> s : σ
  --> h2 : ∀ (i : κ), ∃ c, ‖(L i) (e (word B (m s).toList n * Omega n β)) - c • e (word B (m s).toList n * Omega n β)‖ ≤ δ * ‖e (word B (m s).toList n * Omega n β)‖
  refine ⟨s, en _ ▸ h1 _, fun i => ?_⟩
  --> i : κ
  obtain ⟨c, hc⟩ := h2 i
  --> c : ℂ
  --> hc : ‖(L i) (e (word B (m s).toList n * Omega n β)) - c • e (word B (m s).toList n * Omega n β)‖ ≤ δ * ‖e (word B (m s).toList n * Omega n β)‖
  rw [eL, ← e.map_smul, ← map_sub e, en, en, eB, add_mul, smul_one_mul] at hc
  --> hc : ‖vec (C i n * (word B (m s).toList n * Omega n β) + 2 • (word B (m s).toList n * Omega n β) - c • (word B (m s).toList n * Omega n β))‖ ≤ δ * ‖vec (word B (m s).toList n * Omega n β)‖
  exact ⟨c - 2, by rwa [sub_smul, sub_sub_eq_add_sub]⟩

theorem select_MM {κ : Type} [Fintype κ] (t t' : κ → ℝ) {δ : ℝ} (hδ : 0 < δ) :
    ∃ (σ : Type) (_ : Fintype σ) (P : σ → ∀ n, RO n), (∀ s, Gen (P s)) ∧ ∀ β, 0 < β → ∀ᶠ n in atTop, ∃ s,
      1 ≤ ‖vec (P s n * Omega n β)‖ ∧ ∀ i, ∃ c : ℂ,
        ‖vec (MM n (t i) (t' i) * (P s n * Omega n β) - c • (P s n * Omega n β))‖ ≤
          δ * ‖vec (P s n * Omega n β)‖ := by
  obtain ⟨z, hz, z0, z1⟩ : ∃ z : Bool → ℂ, (∀ b, ‖z b‖ = 1 / 2) ∧ z false + Complex.I * z true = 1 ∧
      star (z false) + Complex.I * star (z true) = 0 :=
    ⟨fun b => if b then -Complex.I / 2 else 1 / 2, by simp, by norm_num [Complex.ext_iff],
      by norm_num [Complex.ext_iff]⟩
  obtain ⟨C, hC, eC⟩ : ∃ C : κ × Bool → ∀ n, RO n, (∀ p, Gen (C p)) ∧
      ∀ p n, C p n = z p.2 • MM n (t p.1) (t' p.1) + star (z p.2) • MM n (t' p.1) (t p.1) :=
    ⟨_, fun p => ((Gen.field _ _).smul _).add ((Gen.field _ _).smul _), fun _ _ => rfl⟩
  obtain ⟨σ, _, P, hP, h⟩ := select hC
    (fun p n => by rw [eC, star_add, star_smul, star_smul, star_star, star_MM, star_MM, add_comm])
    (fun p n => by
      --> p : κ × Bool;  n : ℕ  ⊢ ‖C p n‖ ≤ 1
      grw [eC, norm_add_le, norm_smul, norm_smul, norm_star, hz, norm_MM_le, norm_MM_le, mul_one, add_halves])
    (half_pos hδ)
  --> σ : Type;  w✝ : Fintype σ;  P : σ → (n : ℕ) → RO n;  hP : ∀ (s : σ), Gen (P s)
  --> h : ∀ (β : ℝ), 0 < β → ∀ᶠ (n : ℕ) in atTop, ∃ s, 1 ≤ ‖vec (P s n * Omega n β)‖ ∧ ∀ (i : κ × Bool), ∃ c, ‖vec (C i n * (P s n * Omega n β) - c • (P s n * Omega n β))‖ ≤ δ / 2 * ‖vec (P s n * Omega n β)‖
  refine ⟨σ, inferInstance, P, hP, fun β hβ => (h β hβ).mono fun n ⟨s, h1, h2⟩ => ⟨s, h1, fun i => ?_⟩⟩
  --> β : ℝ;  hβ : 0 < β;  n : ℕ
  --> x✝ : ∃ s, 1 ≤ ‖vec (P s n * Omega n β)‖ ∧ ∀ (i : κ × Bool), ∃ c, ‖vec (C i n * (P s n * Omega n β) - c • (P s n * Omega n β))‖ ≤ δ / 2 * ‖vec (P s n * Omega n β)‖
  --> s : σ;  h1 : 1 ≤ ‖vec (P s n * Omega n β)‖
  --> h2 : ∀ (i : κ × Bool), ∃ c, ‖vec (C i n * (P s n * Omega n β) - c • (P s n * Omega n β))‖ ≤ δ / 2 * ‖vec (P s n * Omega n β)‖
  --> i : κ
  obtain ⟨c0, hc0⟩ := h2 (i, false)
  --> c0 : ℂ
  --> hc0 : ‖vec (C (i, false) n * (P s n * Omega n β) - c0 • (P s n * Omega n β))‖ ≤ δ / 2 * ‖vec (P s n * Omega n β)‖
  obtain ⟨c1, hc1⟩ := h2 (i, true)
  --> c1 : ℂ
  --> hc1 : ‖vec (C (i, true) n * (P s n * Omega n β) - c1 • (P s n * Omega n β))‖ ≤ δ / 2 * ‖vec (P s n * Omega n β)‖
  have e : MM n (t i) (t' i) = C (i, false) n + Complex.I • C (i, true) n := by
    rw [eC, eC, smul_add, smul_smul, smul_smul, add_add_add_comm, ← add_smul, ← add_smul, z0, z1, one_smul,
      zero_smul, add_zero]
  refine ⟨c0 + Complex.I * c1, ?_⟩
  --> ⊢ ‖vec (… - (c0 + Complex.I * c1) • (P s n * Omega n β))‖ ≤ δ * ‖vec (P s n * Omega n β)‖
  grw [e, add_mul, add_smul, add_sub_add_comm, smul_mul_assoc, mul_smul, ← smul_sub, vec.map_add, norm_add_le,
    vec.map_smul, norm_smul, hc0, hc1, Complex.norm_I, one_mul, ← add_mul, add_halves]

theorem exists_grid (T : ℝ) {δ : ℝ} (hδ : 0 < δ) : ∃ (κ : Type) (_ : Fintype κ) (g : κ → ℝ),
    ∀ t, |t| ≤ T → ∃ i, |g i| ≤ T ∧ |t - g i| ≤ δ := by
  obtain ⟨G, hG, hf, h⟩ := finite_cover_balls_of_compact (isCompact_Icc (a := -T) (b := T)) hδ
  --> G : Set ℝ;  hG : G ⊆ Set.Icc (-T) T;  hf : G.Finite;  h : Set.Icc (-T) T ⊆ ⋃ x ∈ G, Metric.ball x δ
  refine ⟨G, hf.fintype, Subtype.val, fun t ht => ?_⟩
  --> t : ℝ;  ht : |t| ≤ T  ⊢ ∃ i, |↑i| ≤ T ∧ |t - ↑i| ≤ δ
  obtain ⟨x, hx, hd⟩ := Set.mem_iUnion₂.1 (h (abs_le.1 ht))
  --> x : ℝ;  hx : x ∈ G;  hd : t ∈ Metric.ball x δ
  exact ⟨⟨x, hx⟩, abs_le.2 (hG hx), le_of_lt hd⟩

theorem exists_sm {σ : Type} [Fintype σ] {P : σ → ∀ n, RO n} (hP : ∀ s, Gen (P s)) :
    ∃ K, 0 < K ∧ ∀ s n, Sm K K (P s n) := by
  refine ((eventually_gt_atTop 0).and (eventually_all.2 fun s => ?_)).exists
  --> s : σ  ⊢ ∀ᶠ (x : ℝ) in atTop, ∀ (n : ℕ), Sm x x (P s n)
  obtain ⟨ℓ, C, -, -, h⟩ := (hP s).tame fun n => n
  --> ℓ C : ℝ;  h : ∀ (i : ℕ), Sm ℓ C ((fun i => P s i) i)
  filter_upwards [eventually_ge_atTop ℓ, eventually_ge_atTop C] with K h1 h2 n using (h n).mono h1 h2

theorem energy_le {n : ℕ} {A Ω : RO n} {K e η ε : ℝ} (hΩ : ‖vec Ω‖ = 1) (hA : ‖A‖ ≤ K) (hη : 0 ≤ η)
    (h1 : ‖vec ((Ham n - (e : ℂ) • 1) * Ω)‖ ≤ η * n) (h2 : ‖ex Ω (star A * comm ((n : ℂ)⁻¹ • Ham n) A)‖ ≤ ε) :
    ‖ex (A * Ω) ((n : ℂ)⁻¹ • (Ham n - (e : ℂ) • 1))‖ ≤ ε + K * K * η := by
  have hK := (norm_nonneg _).trans hA
  --> hK : 0 ≤ K
  have h3 : ‖vec ((n : ℂ)⁻¹ • (Ham n - (e : ℂ) • 1) * Ω)‖ ≤ η := by
    rw [smul_mul_assoc, vec.map_smul, norm_smul, norm_inv, Complex.norm_natCast]
    --> ⊢ (↑n)⁻¹ * ‖vec ((Ham n - ↑e • 1) * Ω)‖ ≤ η
    exact inv_mul_le_of_le_mul₀ n.cast_nonneg hη (h1.trans_eq (mul_comm _ _))
  have h4 : star A * ((n : ℂ)⁻¹ • (Ham n - (e : ℂ) • 1)) * A =
      star A * comm ((n : ℂ)⁻¹ • Ham n) A + star A * A * ((n : ℂ)⁻¹ • (Ham n - (e : ℂ) • 1)) := by
    simp only [comm, mul_sub, sub_mul, smul_sub, mul_smul_comm, smul_mul_assoc, mul_assoc, mul_one,
      sub_add_sub_cancel]
  grw [ex_mul, h4, ex_add, norm_add_le, h2, norm_ex_le, hΩ, one_mul, mul_assoc (star A * A),
    norm_vec_mul_le, h3, norm_mul_le, norm_star, hA, hA]

end Sel

open Sel in
theorem exists_pureGround (T : ℝ) {δ : ℝ} (hδ : 0 < δ) : ∃ ℓ C : ℝ, 0 ≤ ℓ ∧ 0 ≤ C ∧
    ∀ᶠ n : ℕ in Filter.atTop, ∃ Ψ : RO n, SmoothVec ℓ C Ψ ∧ PureGround T δ Ψ := by
  obtain ⟨ε, hε, hε'⟩ := exists_pos_mul_lt hδ 22
  --> ε : ℝ;  hε : 0 < ε;  hε' : 22 * ε < δ
  obtain ⟨κ, _, g, hg⟩ := exists_grid T hε
  --> κ : Type;  w✝ : Fintype κ;  g : κ → ℝ;  hg : ∀ (t : ℝ), |t| ≤ T → ∃ i, |g i| ≤ T ∧ |t - g i| ≤ ε
  obtain ⟨σ, _, P, hP, hsel⟩ := select_MM (fun p : κ × κ => g p.1) (fun p => g p.2) hε
  --> σ : Type;  w✝ : Fintype σ;  P : σ → (n : ℕ) → RO n;  hP : ∀ (s : σ), Gen (P s)
  --> hsel : ∀ (β : ℝ), 0 < β → ∀ᶠ (n : ℕ) in atTop, ∃ s, 1 ≤ ‖vec (P s n * Omega n β)‖ ∧ ∀ (i : κ × κ), ∃ c, ‖vec (MM n (g i.1) (g i.2) * (P s n * Omega n β) - c • (P s n * Omega n β))‖ ≤ ε * ‖vec (P s n * Omega n β)‖
  obtain ⟨K, hK, hsm⟩ := exists_sm hP
  --> K : ℝ;  hK : 0 < K;  hsm : ∀ (s : σ) (n : ℕ), Sm K K (P s n)
  obtain ⟨η, hη, hη'⟩ := exists_pos_mul_lt hε (K * K)
  --> η : ℝ;  hη : 0 < η;  hη' : K * K * η < ε
  obtain ⟨β, hβ, hen, hcold⟩ := ((eventually_gt_atTop 0).and ((energy_concentration hη).and
    ((Real.tendsto_exp_neg_atTop_nhds_zero.comp (tendsto_id.atTop_mul_const hδ)).eventually_le_const hη))).exists
  --> β : ℝ;  hβ : 0 < β
  --> hen : ∀ᶠ (n : ℕ) in atTop, ‖vec ((Ham n - ↑(Problem.meanTop n) • 1) * Omega n β)‖ ≤ η * ↑n
  --> hcold : ((fun x => Real.exp (-x)) ∘ fun x => id x * δ) β ≤ η
  obtain ⟨ℓ, C, hℓ, hC, hΩ⟩ := smoothVec_Omega hβ
  --> ℓ C : ℝ;  hℓ : 0 ≤ ℓ;  hC : 0 ≤ C;  hΩ : ∀ (n : ℕ), SmoothVec ℓ C (Omega n β)
  have hℓ' : 0 ≤ ℓ + 2 * K := by positivity
  have hC' : 0 ≤ C * K ^ 2 := by positivity
  refine ⟨_, _, hℓ', hC', ?_⟩
  --> ⊢ ∀ᶠ (n : ℕ) in atTop, ∃ Ψ, SmoothVec (ℓ + 2 * K) (C * K ^ 2) Ψ ∧ PureGround T δ Ψ
  have hham s := eventually_comap.1 ((tendsto_zero_iff_norm_tendsto_zero.1
    (((hP s).ham.mul_left ((hP s).tame _).star).tendsto_ex (smoothFam_Omega hβ))).eventually_le_const hε)
  --> hham : ∀ (s : σ), ∀ᶠ (b : ℕ) in atTop, ∀ (a : ℕ), a = b → ‖ex (Omega a β) (star (P s a) * comm ((↑a)⁻¹ • Ham a) (P s a))‖ ≤ ε
  filter_upwards [hsel β hβ, hen, eventually_all.2 hham, eventually_all.2 fun s => (hP s).stat hβ T hδ,
    MM_lipschitz hℓ' hC' hε T] with n ⟨s, h1, hsharp⟩ hen hham hstat hlip
  --> n : ℕ;  s : σ;  h1 : 1 ≤ ‖vec (P s n * Omega n β)‖
  --> hsharp : ∀ (i : κ × κ), ∃ c, ‖vec (MM n (g i.1) (g i.2) * (P s n * Omega n β) - c • (P s n * Omega n β))‖ ≤ ε * ‖vec (P s n * Omega n β)‖
  --> hen : ‖vec ((Ham n - ↑(Problem.meanTop n) • 1) * Omega n β)‖ ≤ η * ↑n
  --> hham : ∀ (i : σ) (a : ℕ), a = n → ‖ex (Omega a β) (star (P i a) * comm ((↑a)⁻¹ • Ham a) (P i a))‖ ≤ ε
  --> hstat : ∀ (i : σ) (t : ℝ), |t| ≤ T → ‖vec (evol (Ham n) t (P i n * Omega n β) - P i n * Omega n β)‖ ≤ δ
  --> hlip : ∀ (Ψ : RO n) (t s t' s' : ℝ), SmoothVec (ℓ + 2 * K) (C * K ^ 2) Ψ → |t| ≤ T → |s| ≤ T → |t'| ≤ T → |s'| ≤ T → ‖vec ((MM n t s - MM n t' s') * Ψ)‖ ≤ 10 * (|t - t'| + |s - s'|) * ‖vec Ψ‖ + ε
  have hE := energy_le (norm_vec_Omega n β) (hsm s n).norm_le hη.le hen (hham s n rfl)
  --> hE : ‖ex (P s n * Omega n β) ((↑n)⁻¹ • (Ham n - ↑(Problem.meanTop n) • 1))‖ ≤ ε + K * K * η
  obtain ⟨z, hz, hz1⟩ : ∃ z : ℂ, ‖z‖ ≤ 1 ∧ ‖z‖ * ‖vec (P s n * Omega n β)‖ = 1 := by
    refine ⟨(‖vec (P s n * Omega n β)‖ : ℂ)⁻¹, ?_⟩
    --> ⊢ ‖(↑‖vec (P s n * Omega n β)‖)⁻¹‖ ≤ 1 ∧ ‖(↑‖vec (P s n * Omega n β)‖)⁻¹‖ * ‖vec (P s n * Omega n β)‖ = 1
    rw [norm_inv, Complex.norm_real, norm_norm]
    --> ⊢ ‖vec (P s n * Omega n β)‖⁻¹ ≤ 1 ∧ ‖vec (P s n * Omega n β)‖⁻¹ * ‖vec (P s n * Omega n β)‖ = 1
    exact ⟨inv_le_one_of_one_le₀ h1, inv_mul_cancel₀ (one_pos.trans_le h1).ne'⟩
  have hA : Sm K K (z • P s n) := ((hsm s n).smul z).mono le_rfl (mul_le_of_le_one_left hK.le hz)
  have hΨ := (hΩ n).mul hℓ hC hA
  --> hΨ : SmoothVec (ℓ + 2 * K) (C * K ^ 2) (z • P s n * Omega n β)
  have hgr a := cold hβ.le δ (gam a * z • P s n)
  --> hgr : ∀ (a : Fin n), ∑ p with gap p ≤ -δ, ‖(vec (gam a * z • P s n * Omega n β)).ofLp p‖ ^ 2 ≤ Real.exp (-(β * δ)) * ‖gam a * z • P s n‖ ^ 2
  simp only [mul_assoc, smul_mul_assoc] at hΨ hgr
  --> hΨ : SmoothVec (ℓ + 2 * K) (C * K ^ 2) (z • (P s n * Omega n β))
  --> hgr : ∀ (a : Fin n), ∑ x with gap x ≤ -δ, ‖(vec (gam a * z • (P s n * Omega n β))).ofLp x‖ ^ 2 ≤ …
  replace hstat := hstat s
  --> hstat : ∀ (t : ℝ), |t| ≤ T → ‖vec (evol (Ham n) t (P s n * Omega n β) - P s n * Omega n β)‖ ≤ δ
  generalize P s n * Omega n β = Φ at *
  --> Φ : RO n;  h1 : 1 ≤ ‖vec Φ‖
  --> hsharp : ∀ (i : κ × κ), ∃ c, ‖vec (MM n (g i.1) (g i.2) * Φ - c • Φ)‖ ≤ ε * ‖vec Φ‖
  --> hE : ‖ex Φ ((↑n)⁻¹ • (Ham n - ↑(Problem.meanTop n) • 1))‖ ≤ ε + K * K * η;  hz1 : ‖z‖ * ‖vec Φ‖ = 1
  --> hΨ : SmoothVec (ℓ + 2 * K) (C * K ^ 2) (z • Φ)
  --> hgr : ∀ (a : Fin n), ∑ x with gap x ≤ -δ, ‖(vec (gam a * z • Φ)).ofLp x‖ ^ 2 ≤ …
  --> hstat : ∀ (t : ℝ), |t| ≤ T → ‖vec (evol (Ham n) t Φ - Φ)‖ ≤ δ
  have hu : ‖vec (z • Φ)‖ = 1 := by rw [vec.map_smul, norm_smul, hz1]
  refine ⟨_, hΨ, hu, fun t t' ht ht' => ?_, fun t ht => ?_, fun a => ?_, ?_⟩
  --> t t' : ℝ;  ht : |t| ≤ T;  ht' : |t'| ≤ T  ⊢ ∃ c, ‖vec (MM n t t' * z • Φ - c • z • Φ)‖ ≤ δ
  · obtain ⟨i, hi, di⟩ := hg t ht
    --> i : κ;  hi : |g i| ≤ T;  di : |t - g i| ≤ ε
    obtain ⟨j, hj, dj⟩ := hg t' ht'
    --> j : κ;  hj : |g j| ≤ T;  dj : |t' - g j| ≤ ε
    obtain ⟨c, hc⟩ := hsharp (i, j)
    --> c : ℂ;  hc : ‖vec (MM n (g (i, j).1) (g (i, j).2) * Φ - c • Φ)‖ ≤ ε * ‖vec Φ‖
    refine ⟨c, ?_⟩
    --> ⊢ ‖vec (MM n t t' * z • Φ - c • z • Φ)‖ ≤ δ
    grw [← sub_add_sub_cancel _ (MM n (g i) (g j) * z • Φ), vec.map_add, norm_add_le, ← sub_mul,
      hlip _ _ _ _ _ hΨ ht ht' hi hj, hu, di, dj, mul_smul_comm, smul_comm c z, ← smul_sub, vec.map_smul,
      norm_smul, hc, mul_left_comm, hz1]
    --> ⊢ 10 * (ε + ε) * 1 + ε + ε * 1 ≤ δ
    linarith
  --> t : ℝ;  ht : |t| ≤ T  ⊢ ‖vec (evol (Ham n) t (z • Φ) - z • Φ)‖ ≤ δ
  · grw [evol_smul, ← smul_sub, vec.map_smul, norm_smul, hz, one_mul, hstat t ht]
  --> a : Fin n  ⊢ ∑ p with gap p ≤ -δ, ‖(vec (gam a * z • Φ)).ofLp p‖ ^ 2 ≤ δ
  · grw [hgr a, show Real.exp (-(β * δ)) ≤ η from hcold, norm_mul_le, hA.norm_le, norm_gam]
    --> ⊢ η * (1 * K) ^ 2 ≤ δ
    linarith
  --> ⊢ |(ex (z • Φ) (Ham n)).re / ↑n - Problem.meanTop n / ↑n| ≤ δ
  · have e1 (X : RO n) : ‖ex (z • Φ) X‖ ≤ ‖ex Φ X‖ := by
      grw [ex, star_smul, mul_smul_comm, smul_mul_smul_comm, tr.map_smul, norm_smul, norm_mul, norm_star, hz, hz,
        one_mul, one_mul, ex]
    have e2 := (Complex.abs_re_le_norm _).trans ((e1 _).trans hE)
    --> e2 : |(ex (z • Φ) ((↑n)⁻¹ • (Ham n - ↑(Problem.meanTop n) • 1))).re| ≤ ε + K * K * η
    rw [ex_smul, ex_sub, ex_smul, ex_one, hu, one_pow, Complex.ofReal_one, mul_one, inv_mul_eq_div,
      Complex.div_natCast_re, Complex.sub_re, Complex.ofReal_re, sub_div] at e2
    --> e2 : |(ex (z • Φ) (Ham n)).re / ↑n - Problem.meanTop n / ↑n| ≤ ε + K * K * η
    linarith

end SYK

end

section -- S.Dyson



/-! The retarded Dyson equation, as an operator identity up to negligible errors. -/

set_option autoImplicit false

namespace SYK

namespace Dys

noncomputable section

/-! ### First-order perturbation theory -/

section General

variable {A : Type*} [CStarAlgebra A] {H H' : A}

theorem mul_integral (X : A) {f : ℝ → A} (hf : Continuous f) (a b : ℝ) :
    X * ∫ s in a..b, f s = ∫ s in a..b, X * f s :=
  ((ContinuousLinearMap.mul ℂ A X).intervalIntegral_comp_comm (hf.intervalIntegrable a b)).symm

theorem integral_mul (X : A) {f : ℝ → A} (hf : Continuous f) (a b : ℝ) :
    (∫ s in a..b, f s) * X = ∫ s in a..b, f s * X :=
  (((ContinuousLinearMap.mul ℂ A).flip X).intervalIntegral_comp_comm (hf.intervalIntegrable a b)).symm

theorem integral_acomm (X : A) {f : ℝ → A} (hf : Continuous f) (a b : ℝ) :
    ∫ s in a..b, acomm (f s) X = acomm (∫ s in a..b, f s) X := by
  simp only [acomm]
  --> ⊢ ∫ (s : ℝ) in a..b, f s * X + X * f s = (∫ (s : ℝ) in a..b, f s) * X + X * ∫ (s : ℝ) in a..b, f s
  rw [mul_integral X hf, integral_mul X hf, intervalIntegral.integral_add] <;>
    exact Continuous.intervalIntegrable (by fun_prop) _ _

theorem star_herm (X : A) : star (herm X) = herm X := by simp [herm, add_comm]

theorem herm_mul {X Y : A} (hX : star X = X) (hY : star Y = Y) : herm (X * Y) = (2⁻¹ : ℂ) • acomm X Y := by
  rw [herm, acomm, star_mul, hX, hY]

theorem herm_sub (X Y : A) : herm (X - Y) = herm X - herm Y := by
  simp only [herm, star_sub]
  --> ⊢ 2⁻¹ • (X - Y + (star X - star Y)) = 2⁻¹ • (X + star X) - 2⁻¹ • (Y + star Y)
  module

theorem herm_sum {α : Type*} (S : Finset α) (c : α → ℝ) (X : α → A) :
    herm (∑ k ∈ S, (c k : ℂ) • X k) = ∑ k ∈ S, (c k : ℂ) • herm (X k) := by
  simp only [herm, star_sum, ← Finset.sum_add_distrib, Finset.smul_sum, star_smul, Complex.star_def,
    Complex.conj_ofReal]
  --> ⊢ ∑ x ∈ S, 2⁻¹ • (↑(c x) • X x + ↑(c x) • star (X x)) = ∑ k ∈ S, ↑(c k) • 2⁻¹ • (X k + star (X k))
  exact Finset.sum_congr rfl fun k _ => by module

theorem norm_I_comm_le (X Y : A) : ‖Complex.I • comm X Y‖ ≤ 2 * ‖X‖ * ‖Y‖ := by
  rw [norm_smul, Complex.norm_I, one_mul, comm]
  --> ⊢ ‖X * Y - Y * X‖ ≤ 2 * ‖X‖ * ‖Y‖
  linarith [norm_sub_le (X * Y) (Y * X), norm_mul_le X Y, norm_mul_le Y X]

theorem norm_evol_sub_le (hH : star H = H) (hH' : star H' = H') (t : ℝ) (X : A) :
    ‖evol H t X - evol H' t X‖ ≤ 2 * ‖H - H'‖ * ‖X‖ * |t| := by
  rw [evol_sub_evol]
  --> ⊢ ‖∫ (s : ℝ) in 0..t, evol H s (Complex.I • comm (H - H') (evol H' (t - s) X))‖ ≤ 2 * ‖H - H'‖ * ‖X‖ * |t|
  refine (intervalIntegral.norm_integral_le_of_norm_le_const fun s _ => ?_).trans_eq (by rw [sub_zero])
  --> s : ℝ;  x✝ : s ∈ Set.uIoc 0 t
  --> ⊢ ‖evol H s (Complex.I • comm (H - H') (evol H' (t - s) X))‖ ≤ 2 * ‖H - H'‖ * ‖X‖
  rw [norm_evol hH]
  --> ⊢ ‖Complex.I • comm (H - H') (evol H' (t - s) X)‖ ≤ 2 * ‖H - H'‖ * ‖X‖
  exact (norm_I_comm_le _ _).trans_eq (by rw [norm_evol hH'])

theorem norm_evol_sub_sub_le (hH : star H = H) (hH' : star H' = H') (t : ℝ) (X : A) :
    ‖evol H t X - evol H' t X - ∫ s in (0 : ℝ)..t, Complex.I • comm (evol H s (H - H')) (evol H t X)‖ ≤
      2 * ‖H - H'‖ * (2 * ‖H - H'‖ * ‖X‖ * |t|) * |t| := by
  rw [evol_sub_evol, ← intervalIntegral.integral_sub (Continuous.intervalIntegrable (by fun_prop) _ _)
    (Continuous.intervalIntegrable (by fun_prop) _ _)]
  --> ⊢ ‖∫ (x : ℝ) in 0..t, evol H x (Complex.I • comm (H - H') (evol H' (t - x) X)) - Complex.I • comm (evol H x (H - H')) (evol H t X)‖ ≤ …
  refine (intervalIntegral.norm_integral_le_of_norm_le_const fun s hs => ?_).trans_eq (by rw [sub_zero])
  --> s : ℝ;  hs : s ∈ Set.uIoc 0 t
  --> ⊢ ‖evol H s (Complex.I • comm (H - H') (evol H' (t - s) X)) - Complex.I • comm (evol H s (H - H')) (evol H t X)‖ ≤ …
  have e : Complex.I • comm (evol H s (H - H')) (evol H t X) -
      evol H s (Complex.I • comm (H - H') (evol H' (t - s) X)) =
      evol H s (Complex.I • comm (H - H') (evol H (t - s) X - evol H' (t - s) X)) := by
    generalize H - H' = V
    --> V : A
    --> ⊢ Complex.I • comm (evol H s V) (evol H t X) - evol H s (Complex.I • comm V (evol H' (t - s) X)) = evol H s (Complex.I • comm V …)
    simp only [comm, evol_smul, evol_sub, evol_mul, evol_evol, add_sub_cancel, mul_sub, sub_mul]
    --> ⊢ Complex.I • (evol H s V * evol H t X - evol H t X * evol H s V) - Complex.I • (evol H s V * evol H s (evol H' (t - s) X) - evol H s (evol H' (t - s) X) * evol H s V) = Complex.I • (evol H s V * evol H t X - evol H s V * evol H s (evol H' (t - s) X) - (evol H t X * evol H s V - evol H s (evol H' (t - s) X) * evol H s V))
    module
  rw [norm_sub_rev, e, norm_evol hH]
  --> ⊢ ‖Complex.I • comm (H - H') (evol H (t - s) X - evol H' (t - s) X)‖ ≤ 2 * ‖H - H'‖ * (2 * ‖H - H'‖ * ‖X‖ * |t|)
  have hts : |t - s| ≤ |t| := by simpa using Set.abs_sub_right_of_mem_uIcc (Set.uIoc_subset_uIcc hs)
  grw [norm_I_comm_le, norm_evol_sub_le hH hH', hts]

end General

/-! ### The force of one coupling on one site -/

variable {n : ℕ}

/-- `η_I(t)`, where `ζ_a = ∑ θ_I c_I ε_I η_I`. -/
def eta (a : Fin n) (I : Idx n) (t : ℝ) : RO n := evol (Ham n) t ((2 * Complex.I) • (Gam I * gam a))

@[fun_prop] theorem continuous_eta (a : Fin n) (I : Idx n) : Continuous (eta a I) := by
  unfold eta; /-> ⊢ Continuous fun t => evol (Ham n) t ((2 * Complex.I) • (Gam I * gam a)) -/ fun_prop

theorem star_eta {a : Fin n} {I : Idx n} (h : a ∈ I) (t : ℝ) : star (eta a I t) = eta a I t := by
  simp [eta, star_evol, gam_mul_Gam_of_mem h]

theorem eta_mul_gamT (a : Fin n) (I : Idx n) (t : ℝ) :
    eta a I t * gamT a t = (2 * Complex.I) • evol (Ham n) t (Gam I) := by
  rw [eta, gamT, ← evol_mul, smul_mul_assoc, mul_assoc, gam_mul_self, mul_one, evol_smul]

theorem eta_pair {a b : Fin n} (h : b ≠ a) :
    ∃ z : ℂ, ‖z‖ ≤ 2 ∧ z * z = 4 ∧ ∀ t, eta a {b, a} t = z • gamT b t := by
  obtain ⟨s, hs, e⟩ := Gam_pair h
  --> s : ℂ;  hs : s = 1 ∨ s = -1;  e : Gam {b, a} = (s * Complex.I) • (gam b * gam a)
  refine ⟨-2 * s, by rcases hs with rfl | rfl <;> simp, by rcases hs with rfl | rfl <;> norm_num, fun t => ?_⟩
  --> t : ℝ  ⊢ eta a {b, a} t = (-2 * s) • gamT b t
  rw [eta, e, smul_mul_assoc, mul_assoc, gam_mul_self, mul_one, smul_smul, evol_smul, gamT]
  --> ⊢ (2 * Complex.I * (s * Complex.I)) • evol (Ham n) t (gam b) = (-2 * s) • evol (Ham n) t (gam b)
  exact congrArg (· • _) (by linear_combination 2 * s * Complex.I_sq)

theorem eta_quad {a b c d : Fin n} (h : [d, c, b, a].Nodup) :
    ∃ z : ℂ, ‖z‖ ≤ 2 ∧ z * z = -4 ∧ ∀ t, eta a {d, c, b, a} t = z • (gamT d t * gamT c t * gamT b t) := by
  obtain ⟨s, hs, e⟩ := Gam_quad h
  --> s : ℂ;  hs : s = 1 ∨ s = -1;  e : Gam {d, c, b, a} = s • (gam d * gam c * gam b * gam a)
  refine ⟨2 * Complex.I * s, by rcases hs with rfl | rfl <;> simp,
    by rcases hs with rfl | rfl <;> linear_combination 4 * Complex.I_sq, fun t => ?_⟩
  --> t : ℝ  ⊢ eta a {d, c, b, a} t = (2 * Complex.I * s) • (gamT d t * gamT c t * gamT b t)
  rw [eta, e, smul_mul_assoc, mul_assoc, gam_mul_self, mul_one, smul_smul, evol_smul, evol_mul, evol_mul]
  --> ⊢ (2 * Complex.I * s) • (evol (Ham n) t (gam d) * evol (Ham n) t (gam c) * evol (Ham n) t (gam b)) = …
  rfl

theorem eta_other (a : Fin n) {I : Idx n} (h2 : I.card ≠ 2) (h4 : I.card ≠ 4) (t : ℝ) : eta a I t = 0 := by
  simp [eta, Gam, h2, h4]

/-- `η_I` is a multiple of a product of three Majoranas other than `γ_a` (which may coincide). -/
theorem eta_eq {a : Fin n} {I : Idx n} (h : a ∈ I) (hI : cc I ≠ 0) : ∃ (z : ℂ) (b c d : Fin n),
    ‖z‖ ≤ 2 ∧ b ≠ a ∧ c ≠ a ∧ d ≠ a ∧ ∀ t, eta a I t = z • (gamT d t * gamT c t * gamT b t) := by
  have hc := Finset.card_erase_of_mem h
  --> hc : (Finset.erase I a).card = Finset.card I - 1
  have ha := Finset.notMem_erase a I
  --> ha : a ∉ Finset.erase I a
  have e := Finset.insert_erase h
  --> e : insert a (Finset.erase I a) = I
  by_cases h2 : I.card = 2
  --> h2 : Finset.card I = 2
  · obtain ⟨b, hb⟩ := Finset.card_eq_one.1 (hc.trans (by omega))
    --> b : Fin n;  hb : Finset.erase I a = {b}
    have hba : b ≠ a := fun e => ha (by simp [hb, e])
    obtain ⟨z, hz, -, e'⟩ := eta_pair hba
    --> z : ℂ;  hz : ‖z‖ ≤ 2;  e' : ∀ (t : ℝ), eta a {b, a} t = z • gamT b t
    refine ⟨z, b, b, b, hz, hba, hba, hba, fun t => ?_⟩
    --> t : ℝ  ⊢ eta a I t = z • (gamT b t * gamT b t * gamT b t)
    rw [gamT_mul_self, one_mul, ← e', ← e, hb, Finset.pair_comm]
  --> h2 : ¬Finset.card I = 2
  by_cases h4 : I.card = 4
  --> h4 : Finset.card I = 4
  · obtain ⟨d, c, b, hdc, hdb, hcb, hb⟩ := Finset.card_eq_three.1 (hc.trans (by omega))
    --> d c b : Fin n;  hdc : d ≠ c;  hdb : d ≠ b;  hcb : c ≠ b;  hb : Finset.erase I a = {d, c, b}
    have hba : b ≠ a := fun e => ha (by simp [hb, e])
    have hca : c ≠ a := fun e => ha (by simp [hb, e])
    have hda : d ≠ a := fun e => ha (by simp [hb, e])
    obtain ⟨z, hz, -, e'⟩ := eta_quad (show [d, c, b, a].Nodup by simp [hdc, hdb, hcb, hba, hca, hda])
    --> z : ℂ;  hz : ‖z‖ ≤ 2;  e' : ∀ (t : ℝ), eta a {d, c, b, a} t = z • (gamT d t * gamT c t * gamT b t)
    refine ⟨z, b, c, d, hz, hba, hca, hda, fun t => ?_⟩
    --> t : ℝ
    rw [← e', ← e, hb, Finset.insert_comm a, Finset.insert_comm a, Finset.pair_comm]
  --> h4 : ¬Finset.card I = 4
  simp [cc, wt, h2, h4] at hI

theorem evol_zeta (θ : Idx n → ℝ) (a : Fin n) (t : ℝ) :
    evol (Ham n) t (zeta θ a) = ∑ I : Idx n with a ∈ I, ((θ I * cc I : ℝ) : ℂ) • (eps I * eta a I t) := by
  simp only [zeta_eq, evol_sum, evol_smul, evol_mul, evol_eps, eta]

theorem mul_eps_mul (I : Idx n) (X Y : RO n) : X * (eps I * Y) = eps I * (X * Y) := by
  rw [← mul_assoc, ← eps_comm, mul_assoc]

/-- The derivative of `X(t)` in one coupling is its linear response. -/
theorem norm_response {I : Idx n} (hI : cc I ≠ 0) {X : RO n} (hX : flp I X = X) (t : ℝ) :
    ‖((2 * cc I : ℝ) : ℂ)⁻¹ • (eps I * (evol (Ham n) t X - flp I (evol (Ham n) t X))) -
      ∫ s in (0 : ℝ)..t, Complex.I • comm (evol (Ham n) s (Gam I)) (evol (Ham n) t X)‖ ≤
      8 * cc I * ‖X‖ * |t| ^ 2 := by
  have hc : 0 < 2 * cc I := mul_pos two_pos ((cc_nonneg I).lt_of_ne' hI)
  have hc' : ((2 * cc I : ℝ) : ℂ) ≠ 0 := Complex.ofReal_ne_zero.2 hc.ne'
  have h := norm_evol_sub_sub_le (H' := flp I (Ham n)) star_Ham (by rw [← map_star, star_Ham]) t X
  --> h : ‖evol (Ham n) t X - evol ((flp I) (Ham n)) t X - ∫ (s : ℝ) in 0..t, Complex.I • comm (evol (Ham n) s (Ham n - (flp I) (Ham n))) (evol (Ham n) t X)‖ ≤ 2 * ‖Ham n - (flp I) (Ham n)‖ * (2 * ‖Ham n - (flp I) (Ham n)‖ * ‖X‖ * |t|) * |t|
  have e : Ham n - flp I (Ham n) = ((2 * cc I : ℝ) : ℂ) • (eps I * Gam I) := by rw [flp_Ham, sub_sub_cancel]
  have hV : ‖Ham n - flp I (Ham n)‖ ≤ 2 * cc I := by
    grw [e, norm_smul, norm_mul_le, norm_eps, norm_Gam_le, Complex.norm_of_nonneg hc.le, mul_one, mul_one]
  have e' : ∫ s in (0 : ℝ)..t, Complex.I • comm (evol (Ham n) s (Gam I)) (evol (Ham n) t X) =
      ((2 * cc I : ℝ) : ℂ)⁻¹ • (eps I *
        ∫ s in (0 : ℝ)..t, Complex.I • comm (evol (Ham n) s (Ham n - flp I (Ham n))) (evol (Ham n) t X)) := by
    rw [eq_inv_smul_iff₀ hc', mul_integral _ (by fun_prop), ← intervalIntegral.integral_smul]
    --> ⊢ ∫ (x : ℝ) in 0..t, ↑(2 * cc I) • Complex.I • comm (evol (Ham n) x (Gam I)) (evol (Ham n) t X) = ∫ (s : ℝ) in 0..t, eps I * …
    refine intervalIntegral.integral_congr fun s _ => ?_
    --> s : ℝ;  x✝ : s ∈ Set.uIcc 0 t
    --> ⊢ ↑(2 * cc I) • Complex.I • comm (evol (Ham n) s (Gam I)) (evol (Ham n) t X) = …
    simp only [e, comm, evol_smul, evol_mul, evol_eps, mul_smul_comm, smul_mul_assoc, mul_sub,
      mul_eps_mul I (evol (Ham n) t X)]
    --> ⊢ ↑(2 * cc I) • Complex.I • (evol (Ham n) s (Gam I) * evol (Ham n) t X - evol (Ham n) t X * evol (Ham n) s (Gam I)) = Complex.I • (↑(2 * cc I) • (eps I * (eps I * evol (Ham n) s (Gam I) * evol (Ham n) t X)) - ↑(2 * cc I) • (eps I * (eps I * (evol (Ham n) t X * evol (Ham n) s (Gam I)))))
    simp only [← mul_assoc, eps_mul_self, one_mul]
    --> ⊢ … = Complex.I • (↑(2 * cc I) • (evol (Ham n) s (Gam I) * evol (Ham n) t X) - ↑(2 * cc I) • …)
    module
  rw [e', ← smul_sub, ← mul_sub, flp_evol, hX, norm_smul, norm_inv, Complex.norm_of_nonneg hc.le,
    inv_mul_le_iff₀ hc]
  --> ⊢ ‖eps I * (evol (Ham n) t X - evol ((flp I) (Ham n)) t X - ∫ (s : ℝ) in 0..t, Complex.I • comm (evol (Ham n) s (Ham n - (flp I) (Ham n))) (evol (Ham n) t X))‖ ≤ 2 * cc I * (8 * cc I * ‖X‖ * |t| ^ 2)
  grw [norm_mul_le, norm_eps, h, hV, hV]
  --> ⊢ 1 * (2 * (2 * cc I) * (2 * (2 * cc I) * ‖X‖ * |t|) * |t|) ≤ 2 * cc I * (8 * cc I * ‖X‖ * |t| ^ 2)
  exact le_of_eq (by ring)

/-! ### Approximate commutation -/

variable {ι : Type} {N : ι → ℕ} {X Y Z : ∀ i, RO (N i)} {T : ℝ} {t s r : ι → ℝ} {a b c d : ∀ i, Fin (N i)}
  {I : ∀ i, Idx (N i)}

theorem tame_acomm (hX : Tame X) (hY : Tame Y) : Tame fun i => acomm (X i) (Y i) :=
  (hX.mul hY).add (hY.mul hX)

theorem tame_eta (a : ∀ i, Fin (N i)) (I : ∀ i, Idx (N i)) (ht : ∀ i, |t i| ≤ T) :
    Tame fun i => eta (a i) (I i) (t i) := (((tame_Gam I).mul (tame_gam a)).const_smul _).evol ht

theorem negl_acomm_gamT (h : ∀ i, a i ≠ b i) (ht : ∀ i, |t i| ≤ T) (hs : ∀ i, |s i| ≤ T) :
    Negl fun i => acomm (gamT (a i) (t i)) (gamT (b i) (s i)) :=
  negl_of_le_div fun _ hℓ => (lieb_robinson hℓ T).imp fun _ hC i _ => hC.2 _ _ _ _ _ (h i) (ht i) (hs i)

theorem negl_comm_mul (hX : Tame X) (hY : Tame Y) (h1 : Negl fun i => acomm (X i) (Z i))
    (h2 : Negl fun i => acomm (Y i) (Z i)) : Negl fun i => comm (X i * Y i) (Z i) :=
  ((h2.mul_left hX).sub (h1.mul_right hY)).congr fun i => by simp only [comm, acomm]; /-> ⊢ X i * (Y i * Z i + Z i * Y i) - (X i * Z i + Z i * X i) * Y i = X i * Y i * Z i - Z i * (X i * Y i) -/ noncomm_ring

theorem negl_acomm_mul (hX : Tame X) (hY : Tame Y) (h1 : Negl fun i => comm (X i) (Z i))
    (h2 : Negl fun i => acomm (Y i) (Z i)) : Negl fun i => acomm (X i * Y i) (Z i) :=
  ((h2.mul_left hX).sub (h1.mul_right hY)).congr fun i => by simp only [comm, acomm]; /-> ⊢ X i * (Y i * Z i + Z i * Y i) - (X i * Z i - Z i * X i) * Y i = X i * Y i * Z i + Z i * (X i * Y i) -/ noncomm_ring

theorem negl_comm_gamT (hb : ∀ i, b i ≠ a i) (hc : ∀ i, c i ≠ a i) (ht : ∀ i, |t i| ≤ T)
    (hs : ∀ i, |s i| ≤ T) : Negl fun i => comm (gamT (b i) (t i) * gamT (c i) (t i)) (gamT (a i) (s i)) :=
  negl_comm_mul (tame_gamT b ht) (tame_gamT c ht) (negl_acomm_gamT hb ht hs) (negl_acomm_gamT hc ht hs)

theorem negl_acomm_eta (h : ∀ i, a i ∈ I i) (hI : ∀ i, cc (I i) ≠ 0) (ht : ∀ i, |t i| ≤ T)
    (hs : ∀ i, |s i| ≤ T) : Negl fun i => acomm (eta (a i) (I i) (t i)) (gamT (a i) (s i)) := by
  choose z b c d hz hb hc hd e using fun i => eta_eq (h i) (hI i)
  --> z : ι → ℂ;  b c d : (i : ι) → Fin (N i);  hz : ∀ (i : ι), ‖z i‖ ≤ 2;  hb : ∀ (i : ι), b i ≠ a i
  --> hc : ∀ (i : ι), c i ≠ a i;  hd : ∀ (i : ι), d i ≠ a i
  --> e : ∀ (i : ι) (t : ℝ), eta (a i) (I i) t = z i • (gamT (d i) t * gamT (c i) t * gamT (b i) t)
  refine ((negl_acomm_mul ((tame_gamT d ht).mul (tame_gamT c ht)) (tame_gamT b ht)
    (negl_comm_gamT hd hc ht hs) (negl_acomm_gamT hb ht hs)).smul hz).congr fun i => ?_
  --> i : ι  ⊢ z i • acomm (gamT (d i) (t i) * gamT (c i) (t i) * gamT (b i) (t i)) (gamT (a i) (s i)) = …
  simp only [e, acomm, smul_add, mul_smul_comm, smul_mul_assoc]

theorem negl_acomm_eta_gam (h : ∀ i, a i ∈ I i) (hI : ∀ i, cc (I i) ≠ 0) (ht : ∀ i, |t i| ≤ T) :
    Negl fun i => acomm (eta (a i) (I i) (t i)) (gam (a i)) :=
  (negl_acomm_eta (s := fun _ => 0) h hI ht fun i => abs_zero.trans_le ((abs_nonneg _).trans (ht i))).congr
    fun i => by rw [gamT_zero]

/-! ### One coupling -/

theorem negl_integrand (h : ∀ i, a i ∈ I i) (hI : ∀ i, cc (I i) ≠ 0) (ht : ∀ i, |t i| ≤ T)
    (hs : ∀ i, |s i| ≤ T) : Negl fun i =>
      acomm (Complex.I • comm (evol (Ham (N i)) (s i) (Gam (I i))) (eta (a i) (I i) (t i))) (gam (a i)) +
        herm (eta (a i) (I i) (t i) * eta (a i) (I i) (s i)) * acomm (gamT (a i) (s i)) (gam (a i)) := by
  have h1 := (negl_acomm_eta h hI ht hs).mul_left (tame_eta a I hs)
  --> h1 : Negl fun i => eta (a i) (I i) (s i) * acomm (eta (a i) (I i) (t i)) (gamT (a i) (s i))
  have h2 := negl_comm_mul (tame_eta a I ht) (tame_eta a I hs) (negl_acomm_eta_gam h hI ht)
    (negl_acomm_eta_gam h hI hs)
  --> h2 : Negl fun i => comm (eta (a i) (I i) (t i) * eta (a i) (I i) (s i)) (gam (a i))
  have h3 := negl_comm_mul (tame_eta a I hs) (tame_eta a I ht) (negl_acomm_eta_gam h hI hs)
    (negl_acomm_eta_gam h hI ht)
  --> h3 : Negl fun i => comm (eta (a i) (I i) (s i) * eta (a i) (I i) (t i)) (gam (a i))
  refine ((((h1.mul_right (tame_gam a)).add (h1.mul_left (tame_gam a))).add
    ((h2.add h3).mul_right (tame_gamT a hs))).const_smul 2⁻¹).congr fun i => ?_
  --> i : ι  ⊢ (long)
  have e (Y : RO (N i)) : Complex.I • comm (evol (Ham (N i)) (s i) (Gam (I i))) Y =
      (2⁻¹ : ℂ) • comm (eta (a i) (I i) (s i) * gamT (a i) (s i)) Y := by
    simp only [eta_mul_gamT, comm, mul_smul_comm, smul_mul_assoc]
    --> ⊢ Complex.I • (evol (Ham (N i)) (s i) (Gam (I i)) * Y - Y * evol (Ham (N i)) (s i) (Gam (I i))) = 2⁻¹ • ((2 * Complex.I) • (evol (Ham (N i)) (s i) (Gam (I i)) * Y) - (2 * Complex.I) • (Y * evol (Ham (N i)) (s i) (Gam (I i))))
    module
  rw [e, herm_mul (star_eta (h i) _) (star_eta (h i) _)]
  simp only [comm, acomm, mul_smul_comm, smul_mul_assoc, ← smul_add]
  exact congrArg _ (by noncomm_ring)

theorem negl_ibp (hI : ∀ i, cc (I i) ≠ 0) (hX : Negl X) :
    Negl fun i => ((2 * cc (I i) : ℝ) : ℂ)⁻¹ • (eps (I i) * (X i + flp (I i) (X i))) := by
  intro ℓ hℓ
  --> ℓ : ℝ;  hℓ : 0 ≤ ℓ
  --> ⊢ Filter.Tendsto (fun i => wn ℓ ((fun i => …) i)) (Filter.comap N Filter.atTop) (nhds 0)
  refine squeeze_zero (g := fun i => ℓ * wn ℓ (X i)) (fun i => wn_nonneg _ _) (fun i => ?_)
    (by simpa using (hX ℓ hℓ).const_mul ℓ)
  --> i : ι
  --> ⊢ wn ℓ ((fun i => (↑(2 * cc (I i)))⁻¹ • (eps (I i) * (X i + (flp (I i)) (X i)))) i) ≤ ℓ * wn ℓ (X i)
  have hc : 0 < 2 * cc (I i) := mul_pos two_pos ((cc_nonneg _).lt_of_ne' (hI i))
  rw [wn_smul, norm_inv, Complex.norm_of_nonneg hc.le, inv_mul_le_iff₀ hc]
  --> ⊢ wn ℓ (eps (I i) * (X i + (flp (I i)) (X i))) ≤ 2 * cc (I i) * (ℓ * wn ℓ (X i))
  exact (wn_ibp hℓ _ _).trans_eq (by ring)

theorem negl_response (a : ∀ i, Fin (N i)) (hI : ∀ i, cc (I i) ≠ 0) (ht : ∀ i, |t i| ≤ T) : Negl fun i =>
    ((2 * cc (I i) : ℝ) : ℂ)⁻¹ • (eps (I i) * (eta (a i) (I i) (t i) - flp (I i) (eta (a i) (I i) (t i)))) -
      ∫ s in (0 : ℝ)..t i, Complex.I • comm (evol (Ham (N i)) s (Gam (I i))) (eta (a i) (I i) (t i)) := by
  refine negl_of_le_div_sqrt fun ℓ _ => ⟨192 * T ^ 2, fun i _ => (wn_le_norm _ _).trans ?_⟩
  --> ℓ : ℝ;  x✝¹ : 0 ≤ ℓ;  i : ι;  x✝ : N i ≠ 0  ⊢ ‖…‖ ≤ 192 * T ^ 2 / √↑(N i)
  refine (norm_response (hI i) (by simp) _).trans ?_
  --> ⊢ 8 * cc (I i) * ‖(2 * Complex.I) • (Gam (I i) * gam (a i))‖ * |t i| ^ 2 ≤ 192 * T ^ 2 / √↑(N i)
  have h : ‖(2 * Complex.I) • (Gam (I i) * gam (a i))‖ ≤ 2 := by
    grw [norm_smul, norm_mul_le (Gam (I i)), norm_Gam_le]
    --> ⊢ ‖2 * Complex.I‖ * (1 * ‖gam (a i)‖) ≤ 2
    simp
  grw [cc_le, h, ht i]
  --> ⊢ 8 * (12 / √↑(N i)) * 2 * T ^ 2 ≤ 192 * T ^ 2 / √↑(N i)
  exact le_of_eq (by ring)

theorem negl_term (h : ∀ i, a i ∈ I i) (hI : ∀ i, cc (I i) ≠ 0) (ht : ∀ i, |t i| ≤ T) : Negl fun i =>
    (cc (I i) : ℂ)⁻¹ • (eps (I i) * acomm (eta (a i) (I i) (t i)) (gam (a i))) + ∫ s in (0 : ℝ)..t i,
      herm (eta (a i) (I i) (t i) * eta (a i) (I i) s) * acomm (gamT (a i) s) (gam (a i)) := by
  have h1 := negl_ibp hI (negl_acomm_eta_gam h hI ht)
  --> h1 : Negl fun i => (↑(2 * cc (I i)))⁻¹ • (eps (I i) * (acomm (eta (a i) (I i) (t i)) (gam (a i)) + (flp (I i)) (acomm (eta (a i) (I i) (t i)) (gam (a i)))))
  have h2 := negl_response a hI ht
  --> h2 : Negl fun i => (↑(2 * cc (I i)))⁻¹ • (eps (I i) * (eta (a i) (I i) (t i) - (flp (I i)) (eta (a i) (I i) (t i)))) - ∫ (s : ℝ) in 0..t i, Complex.I • comm (evol (Ham (N i)) s (Gam (I i))) (eta (a i) (I i) (t i))
  have h3 := negl_integral (F := fun i s =>
      acomm (Complex.I • comm (evol (Ham (N i)) s (Gam (I i))) (eta (a i) (I i) (t i))) (gam (a i)) +
        herm (eta (a i) (I i) (t i) * eta (a i) (I i) s) * acomm (gamT (a i) s) (gam (a i))) ht
    (fun i => by fun_prop)
    (negl_integrand (fun p => h p.1) (fun p => hI p.1) (fun p => ht p.1) fun p => p.2.2)
  --> h3 : Negl fun i => ∫ (r : ℝ) in 0..t i, acomm (Complex.I • comm (evol (Ham (N i)) r (Gam (I i))) (eta (a i) (I i) (t i))) (gam (a i)) + herm (eta (a i) (I i) (t i) * eta (a i) (I i) r) * acomm (gamT (a i) r) (gam (a i))
  refine ((h1.add ((h2.mul_right (tame_gam a)).add (h2.mul_left (tame_gam a)))).add h3).congr fun i => ?_
  --> i : ι  ⊢ (long)
  rw [intervalIntegral.integral_add (Continuous.intervalIntegrable (by fun_prop) _ _)
    (Continuous.intervalIntegrable (by fun_prop) _ _), integral_acomm _ (by fun_prop),
    ← add_assoc _ _ (∫ _ in _.._, _), add_left_inj]
  simp only [acomm, map_add, map_mul, flp_gam, mul_add, mul_sub, sub_mul, mul_smul_comm, smul_mul_assoc,
    mul_assoc, mul_eps_mul (I i) (gam (a i))]
  push_cast
  module

/-! ### Summing over the couplings -/

/-- The average of `F` over the ways to add `k` sites to `A`. -/
def ext (F : Idx n → RO n) (k : ℕ) (A : Idx n) : RO n :=
  ((k.factorial : ℂ) / n ^ k) • ∑ I : Idx n with A ⊆ I ∧ I.card = A.card + k, F I

theorem ext_zero (F : Idx n → RO n) (A : Idx n) : ext F 0 A = F A := by
  rw [ext, Finset.sum_eq_single_of_mem A (by simp)]
  --> ⊢ (↑(Nat.factorial 0) / ↑n ^ 0) • F A = F A
  · simp
  --> ⊢ ∀ b ∈ {I | A ⊆ I ∧ Finset.card I = Finset.card A + 0}, b ≠ A → F b = 0
  · intro I hI hne
    --> I : Idx n;  hI : I ∈ {I | A ⊆ I ∧ Finset.card I = Finset.card A + 0};  hne : I ≠ A  ⊢ F I = 0
    have := (Finset.mem_filter.1 hI).2
    --> this : A ⊆ I ∧ Finset.card I = Finset.card A + 0
    exact absurd (Finset.eq_of_subset_of_card_le this.1 this.2.le).symm hne

theorem ext_succ (F : Idx n → RO n) (k : ℕ) (A : Idx n) :
    ext F (k + 1) A = ∑ b ∈ Aᶜ, (n : ℂ)⁻¹ • ext F k (insert b A) := by
  simp only [ext, ← Finset.smul_sum]
  --> ⊢ (↑(k + 1).factorial / ↑n ^ (k + 1)) • ∑ I with A ⊆ I ∧ Finset.card I = Finset.card A + (k + 1), F I = (↑n)⁻¹ • (↑k.factorial / ↑n ^ k) • ∑ x ∈ Aᶜ, ∑ I with insert x A ⊆ I ∧ Finset.card I = Finset.card (insert x A) + k, F I
  rw [Finset.sum_comm' (t' := {I : Idx n | A ⊆ I ∧ I.card = A.card + (k + 1)}) (s' := fun I => I \ A)]
  --> ⊢ … = (↑n)⁻¹ • (↑k.factorial / ↑n ^ k) • ∑ y with A ⊆ y ∧ Finset.card y = Finset.card A + (k + 1), ∑ x ∈ y \ A, F y
  · simp only [Finset.smul_sum, Finset.sum_const]
    --> ⊢ ∑ x with A ⊆ x ∧ Finset.card x = Finset.card A + (k + 1), (↑(k + 1).factorial / ↑n ^ (k + 1)) • F x = ∑ x with A ⊆ x ∧ Finset.card x = Finset.card A + (k + 1), (↑n)⁻¹ • (↑k.factorial / ↑n ^ k) • (x \ A).card • F x
    refine Finset.sum_congr rfl fun I hI => ?_
    --> I : Idx n;  hI : I ∈ {I | A ⊆ I ∧ Finset.card I = Finset.card A + (k + 1)}
    --> ⊢ (↑(k + 1).factorial / ↑n ^ (k + 1)) • F I = (↑n)⁻¹ • (↑k.factorial / ↑n ^ k) • (I \ A).card • F I
    have := (Finset.mem_filter.1 hI).2
    --> this : A ⊆ I ∧ Finset.card I = Finset.card A + (k + 1)
    rw [Finset.card_sdiff_of_subset this.1, this.2, Nat.add_sub_cancel_left, Nat.factorial_succ]
    --> ⊢ (↑((k + 1) * k.factorial) / ↑n ^ (k + 1)) • F I = (↑n)⁻¹ • (↑k.factorial / ↑n ^ k) • (k + 1) • F I
    push_cast
    --> ⊢ ((↑k + 1) * ↑k.factorial / ↑n ^ (k + 1)) • F I = (↑n)⁻¹ • (↑k.factorial / ↑n ^ k) • (k + 1) • F I
    module
  --> ⊢ ∀ (x : Fin n) (y : Idx n), x ∈ Aᶜ ∧ y ∈ {I | …} ↔ x ∈ y \ A ∧ y ∈ {I | A ⊆ I ∧ Finset.card I = Finset.card A + (k + 1)}
  · intro b I
    --> b : Fin n;  I : Idx n
    --> ⊢ b ∈ Aᶜ ∧ I ∈ {I | insert b A ⊆ I ∧ Finset.card I = Finset.card (insert b A) + k} ↔ b ∈ I \ A ∧ I ∈ …
    by_cases hb : b ∈ A
    --> hb : b ∈ A
    · simp [hb]
    --> hb : b ∉ A
    · simp [hb, Finset.insert_subset_iff, and_assoc, add_assoc, add_comm 1 k]

theorem sum_eq_ext (p q : ℝ) (F : Idx n → RO n) (a : Fin n) :
    ∑ I : Idx n with a ∈ I, ((wt p q I * cc I ^ 2 : ℝ) : ℂ) • F I =
      (p : ℂ) • ext F 1 {a} + (24 * q : ℂ) • ext F 3 {a} := by
  have e (I : Idx n) : wt p q I * cc I ^ 2 = wt (p / n) (144 * q / n ^ 3) I := by
    have := Real.sq_sqrt n.cast_nonneg
    --> this : √↑n ^ 2 = ↑n
    simp only [cc, wt]
    --> ⊢ (if Finset.card I = 2 then p else if Finset.card I = 4 then q else 0) * (if Finset.card I = 2 then 1 / √↑n else if Finset.card I = 4 then 12 / √↑n ^ 3 else 0) ^ 2 = if Finset.card I = 2 then p / ↑n else if Finset.card I = 4 then 144 * q / ↑n ^ 3 else 0
    generalize Real.sqrt n = x at *
    --> x : ℝ;  this : x ^ 2 = ↑n
    --> ⊢ … * (if Finset.card I = 2 then 1 / x else if Finset.card I = 4 then 12 / x ^ 3 else 0) ^ 2 = …
    split_ifs <;> simp only [← this, zero_mul] <;> ring
  simp only [e, ext, Finset.sum_filter, Finset.smul_sum, ← Finset.sum_add_distrib]
  --> ⊢ (∑ a_1, if a ∈ a_1 then ↑(wt (p / ↑n) (144 * q / ↑n ^ 3) a_1) • F a_1 else 0) = ∑ x, ((↑p • (↑(Nat.factorial 1) / ↑n ^ 1) • if {a} ⊆ x ∧ Finset.card x = Finset.card {a} + 1 then F x else 0) + (24 * ↑q) • (↑(Nat.factorial 3) / ↑n ^ 3) • if {a} ⊆ x ∧ Finset.card x = Finset.card {a} + 3 then F x else 0)
  refine Finset.sum_congr rfl fun I _ => ?_
  --> I : Idx n;  x✝ : I ∈ Finset.univ
  --> ⊢ (if a ∈ I then ↑(wt (p / ↑n) (144 * q / ↑n ^ 3) I) • F I else 0) = (↑p • (↑(Nat.factorial 1) / ↑n ^ 1) • if {a} ⊆ I ∧ Finset.card I = Finset.card {a} + 1 then F I else 0) + (24 * ↑q) • (↑(Nat.factorial 3) / ↑n ^ 3) • if {a} ⊆ I ∧ Finset.card I = Finset.card {a} + 3 then F I else 0
  by_cases h : a ∈ I
  --> h : a ∈ I
  · simp only [h, wt, Finset.singleton_subset_iff, true_and, if_true, Finset.card_singleton, Nat.factorial]
    --> ⊢ ↑(if Finset.card I = 2 then p / ↑n else if Finset.card I = 4 then 144 * q / ↑n ^ 3 else 0) • F I = (↑p • (↑(Nat.succ 0 * 1) / ↑n ^ 1) • if Finset.card I = 1 + 1 then F I else 0) + (24 * ↑q) • (↑(Nat.succ 2 * (Nat.succ 1 * (Nat.succ 0 * 1))) / ↑n ^ 3) • if Finset.card I = 1 + 3 then F I else 0
    split_ifs <;> first | omega | (push_cast; module)
  --> h : a ∉ I
  · simp [h]

theorem negl_ext {F : ∀ i, Idx (N i) → RO (N i)} {A : ∀ i, Idx (N i)} {k m : ℕ} (hA : ∀ i, (A i).card ≤ m)
    (hZ : Tame Z) (ht : ∀ i, |t i| ≤ T) (hs : ∀ i, |s i| ≤ T)
    (h : ∀ (κ : Type) (f : κ → ι) (b : ∀ j, Fin (N (f j))), (∀ j, b j ∉ A (f j)) →
      (Tame fun j => gamT (b j) (t (f j)) * gamT (b j) (s (f j)) * Z (f j)) →
      Negl fun j => ext (F (f j)) k (insert (b j) (A (f j))) -
        MM (N (f j)) (t (f j)) (s (f j)) ^ k * (gamT (b j) (t (f j)) * gamT (b j) (s (f j)) * Z (f j))) :
    Negl fun i => ext (F i) (k + 1) (A i) - MM (N i) (t i) (s i) ^ (k + 1) * Z i := by
  have h1 : Negl fun i => ∑ b ∈ (A i)ᶜ, (N i : ℂ)⁻¹ •
      (ext (F i) k (insert b (A i)) - MM (N i) (t i) (s i) ^ k * (gamT b (t i) * gamT b (s i) * Z i)) := by
    let b (p : Σ i, {b // b ∈ (A i)ᶜ}) : Fin (N p.1) := p.2.1
    have h' := h _ Sigma.fst b (fun p => Finset.mem_compl.1 p.2.2)
      (((tame_gamT b fun p => ht p.1).mul (tame_gamT b fun p => hs p.1)).mul (hZ.comp Sigma.fst))
    --> h' : Negl fun j => ext (F j.fst) k (insert (b j) (A j.fst)) - MM (N j.fst) (t j.fst) (s j.fst) ^ k * (gamT (b j) (t j.fst) * gamT (b j) (s j.fst) * Z j.fst)
    refine negl_sum (C := 1) (fun i => ?_) (by exact h')
    --> i : ι  ⊢ ∑ k ∈ (A i)ᶜ, ‖(↑(N i))⁻¹‖ ≤ 1
    rw [Finset.sum_const, nsmul_eq_mul, norm_inv, Complex.norm_natCast]
    --> ⊢ ↑(A i)ᶜ.card * (↑(N i))⁻¹ ≤ 1
    exact mul_inv_le_one_of_le₀ (Nat.cast_le.2 (card_finset_fin_le _)) (Nat.cast_nonneg _)
  have h2 : Negl fun i => (N i : ℂ)⁻¹ • ∑ b ∈ A i, gamT b (t i) * gamT b (s i) := by
    refine negl_of_le_div fun ℓ _ => ⟨m, fun i _ => (wn_le_norm _ _).trans ?_⟩
    --> ℓ : ℝ;  x✝¹ : 0 ≤ ℓ;  i : ι;  x✝ : N i ≠ 0
    --> ⊢ ‖(↑(N i))⁻¹ • ∑ b ∈ A i, gamT b (t i) * gamT b (s i)‖ ≤ ↑m / ↑(N i)
    rw [norm_smul, norm_inv, Complex.norm_natCast, inv_mul_eq_div]
    --> ⊢ ‖∑ b ∈ A i, gamT b (t i) * gamT b (s i)‖ / ↑(N i) ≤ ↑m / ↑(N i)
    gcongr
    --> ⊢ ‖∑ b ∈ A i, gamT b (t i) * gamT b (s i)‖ ≤ ↑m
    exact (norm_sum_le_of_le _ fun b _ => norm_mul_le _ _).trans (by simpa using hA i)
  refine (h1.sub ((h2.mul_right hZ).mul_left ((tame_MM ht hs).pow k))).congr fun i => ?_
  --> i : ι
  --> ⊢ ∑ b ∈ (A i)ᶜ, (↑(N i))⁻¹ • (ext (F i) k (insert b (A i)) - MM (N i) (t i) (s i) ^ k * (gamT b (t i) * gamT b (s i) * Z i)) - MM (N i) (t i) (s i) ^ k * (((↑(N i))⁻¹ • ∑ b ∈ A i, gamT b (t i) * gamT b (s i)) * Z i) = …
  rw [ext_succ, pow_succ, mul_assoc]
  --> ⊢ … = ∑ b ∈ (A i)ᶜ, (↑(N i))⁻¹ • ext (F i) k (insert b (A i)) - MM (N i) (t i) (s i) ^ k * (MM (N i) (t i) (s i) * Z i)
  generalize MM (N i) (t i) (s i) ^ k = P
  --> P : RO (N i)
  --> ⊢ ∑ b ∈ (A i)ᶜ, (↑(N i))⁻¹ • (ext (F i) k (insert b (A i)) - P * (gamT b (t i) * gamT b (s i) * Z i)) - P * … = … - P * (MM (N i) (t i) (s i) * Z i)
  simp only [MM, avg, ← Finset.sum_compl_add_sum (A i), smul_sub, Finset.sum_sub_distrib, ← Finset.smul_sum,
    ← Finset.mul_sum, ← Finset.sum_mul, mul_smul_comm, smul_mul_assoc, add_mul, mul_add]
  --> ⊢ (↑(N i))⁻¹ • ∑ x ∈ (A i)ᶜ, ext (F i) k (insert x (A i)) - (↑(N i))⁻¹ • (P * ((∑ i_1 ∈ (A i)ᶜ, gamT i_1 (t i) * gamT i_1 (s i)) * Z i)) - (↑(N i))⁻¹ • (P * ((∑ i_1 ∈ A i, gamT i_1 (t i) * gamT i_1 (s i)) * Z i)) = (↑(N i))⁻¹ • ∑ x ∈ (A i)ᶜ, ext (F i) k (insert x (A i)) - (↑(N i))⁻¹ • (P * ((∑ i_1 ∈ (A i)ᶜ, gamT i_1 (t i) * gamT i_1 (s i)) * Z i) + P * ((∑ i_1 ∈ A i, gamT i_1 (t i) * gamT i_1 (s i)) * Z i))
  module

theorem negl_ext_one (a : ∀ i, Fin (N i)) (ht : ∀ i, |t i| ≤ T) (hs : ∀ i, |s i| ≤ T) : Negl fun i =>
    ext (fun I => eta (a i) I (t i) * eta (a i) I (s i)) 1 {a i} - MM (N i) (t i) (s i) ^ 1 * (4 : ℂ) • 1 := by
  refine negl_ext (fun _ => (Finset.card_singleton _).le) (tame_one.const_smul 4) ht hs fun κ f b hb _ =>
    negl_zero.congr fun j => ?_
  --> κ : Type;  f : κ → ι;  b : (j : κ) → Fin (N (f j));  hb : ∀ (j : κ), b j ∉ {a (f j)}
  --> x✝ : Tame fun j => gamT (b j) (t (f j)) * gamT (b j) (s (f j)) * 4 • 1;  j : κ
  --> ⊢ 0 = ext (fun I => eta (a (f j)) I (t (f j)) * eta (a (f j)) I (s (f j))) 0 {b j, a (f j)} - MM (N (f j)) (t (f j)) (s (f j)) ^ 0 * (gamT (b j) (t (f j)) * gamT (b j) (s (f j)) * 4 • 1)
  obtain ⟨z, -, hz, e⟩ := eta_pair (Finset.notMem_singleton.1 (hb j))
  --> z : ℂ;  hz : z * z = 4;  e : ∀ (t : ℝ), eta (a (f j)) {b j, a (f j)} t = z • gamT (b j) t
  simp only [ext_zero, e, pow_zero, one_mul, mul_one, mul_smul_comm, smul_mul_assoc, smul_smul, hz, sub_self]

theorem negl_eta_quad (h : ∀ i, [d i, c i, b i, a i].Nodup) (ht : ∀ i, |t i| ≤ T) (hs : ∀ i, |s i| ≤ T) :
    Negl fun i => eta (a i) {d i, c i, b i, a i} (t i) * eta (a i) {d i, c i, b i, a i} (s i) -
      gamT (d i) (t i) * gamT (d i) (s i) * (gamT (c i) (t i) * gamT (c i) (s i) *
        (gamT (b i) (t i) * gamT (b i) (s i) * (4 : ℂ) • 1)) := by
  have hcd (i) : c i ≠ d i := fun e => by simpa [e] using h i
  have hbd (i) : b i ≠ d i := fun e => by simpa [e] using h i
  have hbc (i) : b i ≠ c i := fun e => by simpa [e] using h i
  have h1 := (negl_comm_gamT hcd hbd ht hs).mul_right (tame_gamT c hs)
  --> h1 : Negl fun i => comm (gamT (c i) (t i) * gamT (b i) (t i)) (gamT (d i) (s i)) * gamT (c i) (s i)
  have h2 := (negl_acomm_gamT hbc ht hs).mul_left ((tame_gamT d hs).mul (tame_gamT c ht))
  --> h2 : Negl fun i => gamT (d i) (s i) * gamT (c i) (t i) * acomm (gamT (b i) (t i)) (gamT (c i) (s i))
  refine ((((h1.add h2).mul_left (tame_gamT d ht)).mul_right (tame_gamT b hs)).const_smul (-4)).congr fun i => ?_
  --> i : ι
  --> ⊢ -4 • (gamT (d i) (t i) * (comm (gamT (c i) (t i) * gamT (b i) (t i)) (gamT (d i) (s i)) * gamT (c i) (s i) + gamT (d i) (s i) * gamT (c i) (t i) * acomm (gamT (b i) (t i)) (gamT (c i) (s i))) * gamT (b i) (s i)) = …
  obtain ⟨z, -, hz, e⟩ := eta_quad (h i)
  --> z : ℂ;  hz : z * z = -4
  --> e : ∀ (t : ℝ), eta (a i) {d i, c i, b i, a i} t = z • (gamT (d i) t * gamT (c i) t * gamT (b i) t)
  simp only [e, comm, acomm, mul_one, mul_smul_comm, smul_mul_assoc, smul_smul, hz, mul_add, add_mul, mul_sub,
    sub_mul, mul_assoc]
  module

theorem negl_ext_three (a : ∀ i, Fin (N i)) (ht : ∀ i, |t i| ≤ T) (hs : ∀ i, |s i| ≤ T) : Negl fun i =>
    ext (fun I => eta (a i) I (t i) * eta (a i) I (s i)) 3 {a i} - MM (N i) (t i) (s i) ^ 3 * (4 : ℂ) • 1 := by
  refine negl_ext (fun _ => (Finset.card_singleton _).le) (tame_one.const_smul 4) ht hs fun _ f b hb h1 => ?_
  --> f : x✝ → ι;  b : (j : x✝) → Fin (N (f j));  hb : ∀ (j : x✝), b j ∉ {a (f j)}
  --> h1 : Tame fun j => gamT (b j) (t (f j)) * gamT (b j) (s (f j)) * 4 • 1
  --> ⊢ Negl fun j => ext (fun I => eta (a (f j)) I (t (f j)) * eta (a (f j)) I (s (f j))) 2 {b j, a (f j)} - MM (N (f j)) (t (f j)) (s (f j)) ^ 2 * (gamT (b j) (t (f j)) * gamT (b j) (s (f j)) * 4 • 1)
  refine negl_ext (fun _ => Finset.card_le_two) h1 (fun _ => ht _) (fun _ => hs _) fun _ g c hc h2 => ?_
  --> f : x✝¹ → ι;  b : (j : x✝¹) → Fin (N (f j));  hb : ∀ (j : x✝¹), b j ∉ {a (f j)};  g : x✝ → x✝¹
  --> c : (j : x✝) → Fin (N (f (g j)));  hc : ∀ (j : x✝), c j ∉ {b (g j), a (f (g j))}
  --> h2 : Tame fun j => gamT (c j) (t (f (g j))) * gamT (c j) (s (f (g j))) * (gamT (b (g j)) (t (f (g j))) * gamT (b (g j)) (s (f (g j))) * 4 • 1)
  --> ⊢ Negl fun j => ext (fun I => eta (a (f (g j))) I (t (f (g j))) * eta (a (f (g j))) I (s (f (g j)))) 1 {c j, b (g j), a (f (g j))} - MM (N (f (g j))) (t (f (g j))) (s (f (g j))) ^ 1 * (gamT (c j) (t (f (g j))) * gamT (c j) (s (f (g j))) * (gamT (b (g j)) (t (f (g j))) * gamT (b (g j)) (s (f (g j))) * 4 • 1))
  refine negl_ext (fun _ => Finset.card_le_three) h2 (fun _ => ht _) (fun _ => hs _) fun _ h d hd _ => ?_
  --> f : x✝³ → ι;  b : (j : x✝³) → Fin (N (f j));  hb : ∀ (j : x✝³), b j ∉ {a (f j)};  g : x✝² → x✝³
  --> c : (j : x✝²) → Fin (N (f (g j)));  hc : ∀ (j : x✝²), c j ∉ {b (g j), a (f (g j))};  h : x✝¹ → x✝²
  --> d : (j : x✝¹) → Fin (N (f (g (h j))))
  --> hd : ∀ (j : x✝¹), d j ∉ {c (h j), b (g (h j)), a (f (g (h j)))}
  --> x✝ : Tame fun j => gamT (d j) (t (f (g (h j)))) * gamT (d j) (s (f (g (h j)))) * (gamT (c (h j)) (t (f (g (h j)))) * gamT (c (h j)) (s (f (g (h j)))) * (gamT (b (g (h j))) (t (f (g (h j)))) * gamT (b (g (h j))) (s (f (g (h j)))) * 4 • 1))
  --> ⊢ (long)
  simp only [ext_zero, pow_zero, one_mul]
  --> ⊢ Negl fun j => eta (a (f (g (h j)))) {d j, c (h j), b (g (h j)), a (f (g (h j)))} (t (f (g (h j)))) * eta (a (f (g (h j)))) {d j, c (h j), b (g (h j)), a (f (g (h j)))} (s (f (g (h j)))) - gamT (d j) (t (f (g (h j)))) * gamT (d j) (s (f (g (h j)))) * (gamT (c (h j)) (t (f (g (h j)))) * gamT (c (h j)) (s (f (g (h j)))) * (gamT (b (g (h j))) (t (f (g (h j)))) * gamT (b (g (h j))) (s (f (g (h j)))) * 4 • 1))
  refine negl_eta_quad (fun j => ?_) (fun _ => ht _) fun _ => hs _
  --> j : x✝¹  ⊢ [d j, c (h j), b (g (h j)), a (f (g (h j)))].Nodup
  exact .cons (by simpa using hd j) (.cons (by simpa using hc _) (by simpa using hb _))

/-- The self-energy. -/
def self (n : ℕ) (p q t s : ℝ) : RO n := ((4 * p : ℝ) : ℂ) • MM n t s + ((96 * q : ℝ) : ℂ) • MM n t s ^ 3

@[fun_prop] theorem continuous_self (n : ℕ) (p q t : ℝ) : Continuous (self n p q t) := by
  unfold self; /-> ⊢ Continuous fun s => ↑(4 * p) • MM n t s + ↑(96 * q) • MM n t s ^ 3 -/ fun_prop

theorem negl_self (p q : ℝ) (a : ∀ i, Fin (N i)) (ht : ∀ i, |t i| ≤ T) (hs : ∀ i, |s i| ≤ T) : Negl fun i =>
    ∑ I : Idx (N i) with a i ∈ I, ((wt p q I * cc I ^ 2 : ℝ) : ℂ) • (eta (a i) I (t i) * eta (a i) I (s i)) -
      self (N i) p q (t i) (s i) := by
  refine (((negl_ext_one a ht hs).const_smul p).add ((negl_ext_three a ht hs).const_smul (24 * q))).congr
    fun i => ?_
  --> i : ι
  --> ⊢ ↑p • (ext (fun I => eta (a i) I (t i) * eta (a i) I (s i)) 1 {a i} - MM (N i) (t i) (s i) ^ 1 * 4 • 1) + (24 * ↑q) • (ext (fun I => eta (a i) I (t i) * eta (a i) I (s i)) 3 {a i} - MM (N i) (t i) (s i) ^ 3 * 4 • 1) = …
  simp only [sum_eq_ext, self, mul_smul_comm, mul_one, pow_one]
  --> ⊢ ↑p • (… - 4 • MM (N i) (t i) (s i)) + (24 * ↑q) • (… - 4 • MM (N i) (t i) (s i) ^ 3) = ↑p • ext (fun I => eta (a i) I (t i) * eta (a i) I (s i)) 1 {a i} + (24 * ↑q) • ext (fun I => eta (a i) I (t i) * eta (a i) I (s i)) 3 {a i} - (↑(4 * p) • MM (N i) (t i) (s i) + ↑(96 * q) • MM (N i) (t i) (s i) ^ 3)
  push_cast
  --> ⊢ … = … - ((4 * ↑p) • MM (N i) (t i) (s i) + (96 * ↑q) • MM (N i) (t i) (s i) ^ 3)
  module

/-! ### One site -/

theorem sum_norm_weight_le (p q : ℝ) (a : Fin n) :
    ∑ I : Idx n with a ∈ I, ‖((wt p q I * cc I ^ 2 : ℝ) : ℂ)‖ ≤ (|p| + |q|) * 25 := by
  grw [← sum_cc_sq a, Finset.mul_sum]
  --> ⊢ ∑ I with a ∈ I, ‖↑(wt p q I * cc I ^ 2)‖ ≤ ∑ i with a ∈ i, (|p| + |q|) * cc i ^ 2
  refine Finset.sum_le_sum fun I _ => ?_
  --> I : Idx n;  x✝ : I ∈ {I | a ∈ I}  ⊢ ‖↑(wt p q I * cc I ^ 2)‖ ≤ (|p| + |q|) * cc I ^ 2
  rw [Complex.norm_real, Real.norm_eq_abs, abs_mul, abs_sq, wt]
  --> ⊢ |if Finset.card I = 2 then p else if Finset.card I = 4 then q else 0| * cc I ^ 2 ≤ (|p| + |q|) * cc I ^ 2
  gcongr
  --> ⊢ |if Finset.card I = 2 then p else if Finset.card I = 4 then q else 0| ≤ |p| + |q|
  split_ifs <;> simp [add_nonneg]

theorem negl_site (p q : ℝ) (a : ∀ i, Fin (N i)) (ht : ∀ i, |t i| ≤ T) : Negl fun i =>
    acomm (evol (Ham (N i)) (t i) (zeta (wt p q) (a i))) (gam (a i)) +
      ∫ s in (0 : ℝ)..t i, herm (self (N i) p q (t i) s) * acomm (gamT (a i) s) (gam (a i)) := by
  have h1 : Negl fun i => ∑ I ∈ {I : Idx (N i) | a i ∈ I} with cc I ≠ 0, ((wt p q I * cc I ^ 2 : ℝ) : ℂ) •
      ((cc I : ℂ)⁻¹ • (eps I * acomm (eta (a i) I (t i)) (gam (a i))) + ∫ s in (0 : ℝ)..t i,
        herm (eta (a i) I (t i) * eta (a i) I s) * acomm (gamT (a i) s) (gam (a i))) :=
    negl_sum (fun i => (Finset.sum_le_sum_of_subset_of_nonneg (Finset.filter_subset _ _)
      fun _ _ _ => norm_nonneg _).trans (sum_norm_weight_le p q (a i)))
      (negl_term (fun x => (Finset.mem_filter.1 (Finset.mem_filter.1 x.2.2).1).2)
        (fun x => (Finset.mem_filter.1 x.2.2).2) fun _ => ht _)
  have h2 : Negl fun i => ∫ s in (0 : ℝ)..t i,
      herm (∑ I : Idx (N i) with a i ∈ I, ((wt p q I * cc I ^ 2 : ℝ) : ℂ) • (eta (a i) I (t i) * eta (a i) I s) -
        self (N i) p q (t i) s) * acomm (gamT (a i) s) (gam (a i)) :=
    negl_integral ht (fun i => by fun_prop) (.mul_right (.herm (negl_self p q _ (fun _ => ht _) fun x => x.2.2))
      (tame_acomm (tame_gamT _ fun x => x.2.2) (tame_gam _)))
  refine (h1.sub h2).congr fun i => ?_
  --> i : ι
  --> ⊢ ∑ I ∈ {I | a i ∈ I} with cc I ≠ 0, ↑(wt p q I * cc I ^ 2) • ((↑(cc I))⁻¹ • (eps I * acomm (eta (a i) I (t i)) (gam (a i))) + ∫ (s : ℝ) in 0..t i, herm (eta (a i) I (t i) * eta (a i) I s) * acomm (gamT (a i) s) (gam (a i))) - ∫ (s : ℝ) in 0..t i, herm (∑ I with a i ∈ I, ↑(wt p q I * cc I ^ 2) • (eta (a i) I (t i) * eta (a i) I s) - self (N i) p q (t i) s) * acomm (gamT (a i) s) (gam (a i)) = …
  rw [Finset.sum_filter_of_ne (p := fun I => cc I ≠ 0) fun I _ h e => h (by simp [e])]
  --> ⊢ ∑ x with a i ∈ x, ↑(wt p q x * cc x ^ 2) • ((↑(cc x))⁻¹ • (eps x * acomm (eta (a i) x (t i)) (gam (a i))) + ∫ (s : ℝ) in 0..t i, herm (eta (a i) x (t i) * eta (a i) x s) * acomm (gamT (a i) s) (gam (a i))) - … = …
  simp only [herm_sub, herm_sum, sub_mul, Finset.sum_mul, smul_mul_assoc]
  --> ⊢ … - ∫ (s : ℝ) in 0..t i, ∑ x with a i ∈ x, ↑(wt p q x * cc x ^ 2) • (herm (eta (a i) x (t i) * eta (a i) x s) * acomm (gamT (a i) s) (gam (a i))) - … = acomm (evol (Ham (N i)) (t i) (zeta (wt p q) (a i))) (gam (a i)) + ∫ (s : ℝ) in 0..t i, herm (self (N i) p q (t i) s) * acomm (gamT (a i) s) (gam (a i))
  rw [intervalIntegral.integral_sub (Continuous.intervalIntegrable (by fun_prop) _ _)
    (Continuous.intervalIntegrable (by fun_prop) _ _),
    intervalIntegral.integral_finsetSum fun _ _ => Continuous.intervalIntegrable (by fun_prop) _ _,
    ← sub_add, ← Finset.sum_sub_distrib, add_left_inj]
  --> ⊢ ∑ x with a i ∈ x, (… - ∫ (x_1 : ℝ) in 0..t i, ↑(wt p q x * cc x ^ 2) • (herm (eta (a i) x (t i) * eta (a i) x x_1) * acomm (gamT (a i) x_1) (gam (a i)))) = …
  simp only [intervalIntegral.integral_smul, smul_add, add_sub_cancel_right]
  --> ⊢ ∑ x with a i ∈ x, ↑(wt p q x * cc x ^ 2) • … = …
  simp only [evol_zeta, acomm, Finset.sum_mul, Finset.mul_sum, ← Finset.sum_add_distrib]
  --> ⊢ ∑ x with a i ∈ x, ↑(wt p q x * cc x ^ 2) • (↑(cc x))⁻¹ • (eps x * (eta (a i) x (t i) * gam (a i) + gam (a i) * eta (a i) x (t i))) = ∑ x with a i ∈ x, (↑(wt p q x * cc x) • (eps x * eta (a i) x (t i)) * gam (a i) + gam (a i) * ↑(wt p q x * cc x) • (eps x * eta (a i) x (t i)))
  refine Finset.sum_congr rfl fun I _ => ?_
  --> I : Idx (N i);  x✝ : I ∈ {I | a i ∈ I}
  --> ⊢ ↑(wt p q I * cc I ^ 2) • (↑(cc I))⁻¹ • (eps I * (eta (a i) I (t i) * gam (a i) + gam (a i) * eta (a i) I (t i))) = ↑(wt p q I * cc I) • (eps I * eta (a i) I (t i)) * gam (a i) + gam (a i) * ↑(wt p q I * cc I) • (eps I * eta (a i) I (t i))
  simp only [smul_smul, mul_smul_comm, smul_mul_assoc, ← smul_add, mul_add, mul_assoc,
    mul_eps_mul I (gam (a i))]
  --> ⊢ (↑(wt p q I * cc I ^ 2) * (↑(cc I))⁻¹) • (eps I * (eta (a i) I (t i) * gam (a i)) + eps I * (gam (a i) * eta (a i) I (t i))) = ↑(wt p q I * cc I) • (eps I * (eta (a i) I (t i) * gam (a i)) + eps I * (gam (a i) * eta (a i) I (t i)))
  push_cast
  --> ⊢ (↑(wt p q I) * ↑(cc I) ^ 2 * (↑(cc I))⁻¹) • … = (↑(wt p q I) * ↑(cc I)) • …
  rw [mul_assoc, sq, mul_self_mul_inv]

theorem herm_avg {X Y : Fin n → RO n} (hX : ∀ a, star (X a) = X a) (hY : ∀ a, star (Y a) = Y a) :
    herm (avg fun a => X a * Y a) = (2⁻¹ : ℂ) • avg fun a => acomm (X a) (Y a) := by
  simp [herm, avg, acomm, hX, hY, Finset.sum_add_distrib]

theorem negl_dyson (p q : ℝ) (ht : ∀ i, |t i| ≤ T) : Negl fun i => herm (NN (wt p q) (t i)) +
    ∫ s in (0 : ℝ)..t i, herm (self (N i) p q (t i) s) * herm (MM (N i) s 0) := by
  have h : Negl fun i => avg fun a => acomm (evol (Ham (N i)) (t i) (zeta (wt p q) a)) (gam a) +
      ∫ s in (0 : ℝ)..t i, herm (self (N i) p q (t i) s) * acomm (gamT a s) (gam a) :=
    negl_avg (negl_site p q _ fun _ => ht _)
  refine (h.const_smul 2⁻¹).congr fun i => ?_
  --> i : ι
  --> ⊢ (2⁻¹ • avg fun a => acomm (evol (Ham (N i)) (t i) (zeta (wt p q) a)) (gam a) + ∫ (s : ℝ) in 0..t i, herm (self (N i) p q (t i) s) * acomm (gamT a s) (gam a)) = …
  have e (s : ℝ) : herm (MM (N i) s 0) = _ := herm_avg (fun a => star_gamT a s) fun a => star_gamT a 0
  --> e : ∀ (s : ℝ), herm (MM (N i) s 0) = 2⁻¹ • avg fun a => acomm (gamT a s) (gamT a 0)
  rw [NN, herm_avg (fun a => by rw [star_evol star_Ham, star_zeta]) star_gam]
  --> ⊢ … = (2⁻¹ • avg fun a => acomm (evol (Ham (N i)) (t i) (zeta (wt p q) a)) (gam a)) + …
  simp only [e, gamT_zero, avg, mul_smul_comm, intervalIntegral.integral_smul, Finset.mul_sum,
    Finset.sum_add_distrib, smul_add]
  --> ⊢ 2⁻¹ • (↑(N i))⁻¹ • ∑ x, acomm (evol (Ham (N i)) (t i) (zeta (wt p q) x)) (gam x) + 2⁻¹ • (↑(N i))⁻¹ • ∑ x, ∫ (s : ℝ) in 0..t i, herm (self (N i) p q (t i) s) * acomm (gamT x s) (gam x) = 2⁻¹ • (↑(N i))⁻¹ • ∑ x, acomm (evol (Ham (N i)) (t i) (zeta (wt p q) x)) (gam x) + 2⁻¹ • (↑(N i))⁻¹ • ∫ (x : ℝ) in 0..t i, ∑ i_1, herm (self (N i) p q (t i) x) * acomm (gamT i_1 x) (gam i_1)
  rw [intervalIntegral.integral_finsetSum fun _ _ => Continuous.intervalIntegrable (by fun_prop) _ _]

end

end Dys

theorem dyson (p q : ℝ) {ℓ ε : ℝ} (hℓ : 0 ≤ ℓ) (hε : 0 < ε) (T : ℝ) : ∀ᶠ n : ℕ in Filter.atTop, ∀ t : ℝ, |t| ≤ T →
    wn ℓ (herm (NN (wt p q) t) + ∫ s in (0 : ℝ)..t,
      herm (((4 * p : ℝ) : ℂ) • MM n t s + ((96 * q : ℝ) : ℂ) • MM n t s ^ 3) * herm (MM n s 0)) ≤ ε := by
  obtain ⟨n₀, h⟩ := negl_iff.1
    (Dys.negl_dyson (ι := ℕ × {t : ℝ // |t| ≤ T}) (N := Prod.fst) p q fun i => i.2.2) ℓ ε hℓ hε
  --> n₀ : ℕ
  --> h : ∀ (i : ℕ × { t // |t| ≤ T }), n₀ ≤ i.1 → wn ℓ (herm (NN (wt p q) ↑i.2) + ∫ (s : ℝ) in 0..↑i.2, herm (Dys.self i.1 p q (↑i.2) s) * herm (MM i.1 s 0)) ≤ ε
  exact Filter.eventually_atTop.2 ⟨n₀, fun n hn t ht => h ⟨n, t, ht⟩ hn⟩

end SYK

end

section -- S.Reduce




/-! A pure approximate ground state gives an approximate solution of the real-time equations. -/

set_option autoImplicit false

namespace SYK

open scoped ComplexConjugate

namespace Red

variable {n : ℕ} {Ψ X Y : RO n} {T η ε K K' : ℝ} {c d : ℂ}

/-- `Ψ` is nearly an eigenvector of `X` and of its adjoint. -/
structure Near (Ψ : RO n) (η K : ℝ) (X : RO n) (c : ℂ) : Prop where
  op : ‖X‖ ≤ K
  num : ‖c‖ ≤ K
  act : ‖vec (X * Ψ - c • Ψ)‖ ≤ K * η
  adj : ‖vec (star X * Ψ - star c • Ψ)‖ ≤ K * η

theorem Near.mono (h : Near Ψ η K X c) (hη : 0 ≤ η) (hK : K ≤ K') : Near Ψ η K' X c :=
  ⟨h.op.trans hK, h.num.trans hK, h.act.trans (by gcongr), h.adj.trans (by gcongr)⟩

protected theorem Near.star (h : Near Ψ η K X c) : Near Ψ η K (star X) (star c) :=
  ⟨(norm_star X).trans_le h.op, (norm_star c).trans_le h.num, h.adj, by simpa only [star_star] using h.act⟩

theorem Near.act_add (h : Near Ψ η K X c) (h' : Near Ψ η K' Y d) :
    ‖vec ((X + Y) * Ψ - (c + d) • Ψ)‖ ≤ (K + K') * η := by
  grw [add_mul, add_smul, add_sub_add_comm, vec.map_add, norm_add_le, h.act, h'.act, add_mul]

theorem Near.add (h : Near Ψ η K X c) (h' : Near Ψ η K' Y d) : Near Ψ η (K + K') (X + Y) (c + d) :=
  ⟨norm_add_le_of_le h.op h'.op, norm_add_le_of_le h.num h'.num, h.act_add h',
    by simpa only [star_add] using h.star.act_add h'.star⟩

theorem Near.act_smul (h : Near Ψ η K X c) (hd : ‖d‖ ≤ K') : ‖vec (d • X * Ψ - (d * c) • Ψ)‖ ≤ K' * K * η := by
  rw [smul_mul_assoc, mul_smul, ← smul_sub, vec.map_smul, norm_smul, mul_assoc]
  --> ⊢ ‖d‖ * ‖vec (X * Ψ - c • Ψ)‖ ≤ K' * (K * η)
  exact mul_le_mul hd h.act (norm_nonneg _) ((norm_nonneg _).trans hd)

theorem Near.smul (h : Near Ψ η K X c) (hd : ‖d‖ ≤ K') : Near Ψ η (K' * K) (d • X) (d * c) :=
  ⟨(norm_smul d X).trans_le (mul_le_mul hd h.op (norm_nonneg _) ((norm_nonneg _).trans hd)),
    norm_mul_le_of_le hd h.num, h.act_smul hd,
    by simpa only [star_smul, star_mul'] using h.star.act_smul ((norm_star d).trans_le hd)⟩

theorem Near.act_mul (h : Near Ψ η K X c) (h' : Near Ψ η K' Y d) :
    ‖vec (X * Y * Ψ - (c * d) • Ψ)‖ ≤ 2 * (K * K') * η := by
  have e : X * Y * Ψ - (c * d) • Ψ = X * (Y * Ψ - d • Ψ) + d • (X * Ψ - c • Ψ) := by
    rw [mul_sub, smul_sub, mul_smul_comm, sub_add_sub_cancel, mul_assoc, smul_smul, mul_comm c]
  have := (norm_nonneg _).trans h.op
  --> this : 0 ≤ K
  have := (norm_nonneg _).trans h'.op
  --> this : 0 ≤ K'
  grw [e, vec.map_add, norm_add_le, norm_vec_mul_le, vec.map_smul, norm_smul, h.op, h'.num, h.act, h'.act]
  --> ⊢ K * (K' * η) + K' * (K * η) ≤ 2 * (K * K') * η
  exact le_of_eq (by ring)

theorem Near.mul (h : Near Ψ η K X c) (h' : Near Ψ η K' Y d) : Near Ψ η (2 * (K * K')) (X * Y) (c * d) := by
  have h1 := norm_mul_le_of_le h.op h'.op
  --> h1 : ‖X * Y‖ ≤ K * K'
  have h2 := le_mul_of_one_le_left ((norm_nonneg _).trans h1) one_le_two
  --> h2 : K * K' ≤ 2 * (K * K')
  exact ⟨h1.trans h2, (norm_mul_le_of_le h.num h'.num).trans h2, h.act_mul h',
    by simpa only [star_mul, mul_comm K] using h'.star.act_mul h.star⟩

protected theorem Near.herm (h : Near Ψ η K X c) : Near Ψ η K (herm X) c.re := by
  have := (h.add h.star).smul (d := 2⁻¹) (K' := 2⁻¹) (by simp)
  --> this : Near Ψ η (2⁻¹ * (K + K)) (2⁻¹ • (X + star X)) (2⁻¹ * (c + star c))
  rwa [← two_mul, inv_mul_cancel_left₀ two_ne_zero, inv_mul_eq_div, Complex.star_def,
    ← Complex.re_eq_add_conj] at this

theorem norm_ex_sub_le (hu : ‖vec Ψ‖ = 1) (X : RO n) (c : ℂ) : ‖ex Ψ X - c‖ ≤ ‖vec (X * Ψ - c • Ψ)‖ := by
  have := norm_ex_le Ψ (X - c • 1)
  --> this : ‖ex Ψ (X - c • 1)‖ ≤ ‖vec Ψ‖ * ‖vec ((X - c • 1) * Ψ)‖
  rwa [ex_sub, ex_smul, ex_one, hu, one_pow, Complex.ofReal_one, mul_one, one_mul, sub_mul, smul_one_mul] at this

/-- The normalised direct sum of the vectors `Z a * Ψ`. -/
noncomputable def coef (Ψ : RO n) (Z : Fin n → RO n) (p : Fin n × Pt n) : ℂ :=
  (Real.sqrt (n : ℝ)⁻¹ : ℂ) * vec (Z p.1 * Ψ) p.2

theorem sum_coef_sq (Ψ : RO n) (Z : Fin n → RO n) (S : Finset (Pt n)) :
    ∑ p ∈ Finset.univ ×ˢ S, ‖coef Ψ Z p‖ ^ 2 = (n : ℝ)⁻¹ * ∑ a, ∑ p ∈ S, ‖vec (Z a * Ψ) p‖ ^ 2 := by
  simp only [Finset.sum_product, Finset.mul_sum, coef, norm_mul, mul_pow, Complex.norm_real, Real.norm_eq_abs,
    sq_abs, Real.sq_sqrt (inv_nonneg.2 n.cast_nonneg)]

theorem sum_coef_sq_le {Z : Fin n → RO n} {S : Finset (Pt n)} (hK : 0 ≤ K)
    (h : ∀ a, ∑ p ∈ S, ‖vec (Z a * Ψ) p‖ ^ 2 ≤ K) : ∑ p ∈ Finset.univ ×ˢ S, ‖coef Ψ Z p‖ ^ 2 ≤ K := by
  rw [sum_coef_sq]
  --> ⊢ (↑n)⁻¹ * ∑ a, ∑ p ∈ S, ‖(vec (Z a * Ψ)).ofLp p‖ ^ 2 ≤ K
  exact inv_mul_le_of_le_mul₀ n.cast_nonneg hK ((Finset.sum_le_sum fun a _ => h a).trans (by simp))

noncomputable def corr (Ψ : RO n) (Z : Fin n → RO n) : ℝ → ℂ :=
  trigSum (fun p => gap p.2) (coef Ψ Z) (coef Ψ gam)

theorem corr_eq (Ψ : RO n) {Z : Fin n → RO n} (hZ : ∀ a, star (Z a) = Z a) (t s : ℝ) :
    corr Ψ Z (t - s) = inner ℂ (vec (evol (Ham n) t Ψ))
      (vec ((avg fun a => evol (Ham n) t (Z a) * gamT a s) * evol (Ham n) s Ψ)) := by
  rw [corr, trigSum, Fintype.sum_prod_type, avg, smul_mul_assoc, vec.map_smul, inner_smul_right, Finset.sum_mul,
    map_sum, inner_sum, Finset.mul_sum]
  --> ⊢ ∑ x, ∑ y, (starRingEnd ℂ) (coef Ψ Z (x, y)) * coef Ψ gam (x, y) * Complex.exp (↑(t - s) * ↑(gap (x, y).2) * Complex.I) = ∑ i, (↑n)⁻¹ * inner ℂ (vec (evol (Ham n) t Ψ)) (vec (evol (Ham n) t (Z i) * gamT i s * evol (Ham n) s Ψ))
  refine Finset.sum_congr rfl fun a _ => ?_
  --> a : Fin n;  x✝ : a ∈ Finset.univ
  --> ⊢ ∑ y, (starRingEnd ℂ) (coef Ψ Z (a, y)) * coef Ψ gam (a, y) * Complex.exp (↑(t - s) * ↑(gap (a, y).2) * Complex.I) = (↑n)⁻¹ * inner ℂ (vec (evol (Ham n) t Ψ)) (vec (evol (Ham n) t (Z a) * gamT a s * evol (Ham n) s Ψ))
  rw [mul_assoc, ← hZ a, ← star_evol star_Ham, ← inner_vec_mul, gamT, ← evol_mul, ← evol_mul, inner_vec_evol,
    Finset.mul_sum]
  --> ⊢ … = ∑ i, (↑n)⁻¹ * ((starRingEnd ((fun x => ℂ) i)) ((vec (Z a * Ψ)).ofLp i) * (vec (evol (Ham n) s (gam a * Ψ))).ofLp i * Complex.exp (↑t * ↑(gap i) * Complex.I))
  refine Finset.sum_congr rfl fun p _ => ?_
  --> p : Pt n;  x✝ : p ∈ Finset.univ
  --> ⊢ (starRingEnd ℂ) (coef Ψ Z (a, p)) * coef Ψ gam (a, p) * Complex.exp (↑(t - s) * ↑(gap (a, p).2) * Complex.I) = (↑n)⁻¹ * ((starRingEnd ((fun x => ℂ) p)) ((vec (Z a * Ψ)).ofLp p) * … p * Complex.exp (↑t * ↑(gap p) * Complex.I))
  have e : (n : ℂ)⁻¹ = Real.sqrt (n : ℝ)⁻¹ * Real.sqrt (n : ℝ)⁻¹ := by
    rw [← Complex.ofReal_mul, Real.mul_self_sqrt (by positivity), Complex.ofReal_inv, Complex.ofReal_natCast]
  rw [vec_evol, coef, coef, map_mul, Complex.conj_ofReal, e, Complex.ofReal_sub, sub_mul, sub_mul, sub_eq_add_neg,
    Complex.exp_add]
  --> ⊢ ↑√(↑n)⁻¹ * (starRingEnd ℂ) ((vec (Z (a, p).1 * Ψ)).ofLp (a, p).2) * (↑√(↑n)⁻¹ * (vec (gam (a, p).1 * Ψ)).ofLp (a, p).2) * (Complex.exp (↑t * ↑(gap (a, p).2) * Complex.I) * Complex.exp (-(↑s * ↑(gap (a, p).2) * Complex.I))) = ↑√(↑n)⁻¹ * ↑√(↑n)⁻¹ * (… * (Complex.exp (-(↑s * ↑(gap p) * Complex.I)) * (vec (gam a * Ψ)).ofLp p) * …)
  ring

theorem norm_corr_sub_le (h : PureGround T η Ψ) {Z : Fin n → RO n} (hZ : ∀ a, star (Z a) = Z a) {t : ℝ}
    (ht : |t| ≤ T) (hK : 0 ≤ K) (hb : ∀ a, ‖vec (evol (Ham n) t (Z a) * (gam a * Ψ))‖ ≤ K) :
    ‖corr Ψ Z t - ex Ψ (avg fun a => evol (Ham n) t (Z a) * gam a)‖ ≤ η * K := by
  have e := corr_eq Ψ hZ t 0
  --> e : corr Ψ Z (t - 0) = inner ℂ (vec (evol (Ham n) t Ψ)) (vec ((avg fun a => evol (Ham n) t (Z a) * gamT a 0) * evol (Ham n) 0 Ψ))
  simp only [sub_zero, gamT_zero, evol_time_zero] at e
  --> e : corr Ψ Z t = inner ℂ (vec (evol (Ham n) t Ψ)) (vec ((avg fun a => evol (Ham n) t (Z a) * gam a) * Ψ))
  rw [e, ex_eq_inner, ← inner_sub_left, ← vec.map_sub]
  --> ⊢ ‖inner ℂ (vec (evol (Ham n) t Ψ - Ψ)) (vec ((avg fun a => evol (Ham n) t (Z a) * gam a) * Ψ))‖ ≤ η * K
  refine (norm_inner_le_norm _ _).trans (mul_le_mul_of_nonneg (h.stat t ht) ?_ (norm_nonneg _) hK)
  --> ⊢ ‖vec ((avg fun a => evol (Ham n) t (Z a) * gam a) * Ψ)‖ ≤ K
  exact norm_map_avg_le (actL Ψ) hK fun a => by rw [actL_apply, mul_assoc]; /-> a : Fin n  ⊢ ‖vec (evol (Ham n) t (Z a) * (gam a * Ψ))‖ ≤ K -/ exact hb a

theorem norm_vec_MM_le (t s : ℝ) (Φ : RO n) : ‖vec (MM n t s * Φ)‖ ≤ ‖vec Φ‖ := by
  grw [norm_vec_mul_le, norm_MM_le, one_mul]

theorem corr_gam (Ψ : RO n) (t s : ℝ) :
    corr Ψ gam (t - s) = inner ℂ (vec (evol (Ham n) t Ψ)) (vec (MM n t s * evol (Ham n) s Ψ)) :=
  corr_eq Ψ star_gam t s

theorem act_MM (h : PureGround T η Ψ) {t s : ℝ} (ht : |t| ≤ T) (hs : |s| ≤ T) :
    ‖vec (MM n t s * Ψ - corr Ψ gam (t - s) • Ψ)‖ ≤ 4 * η := by
  obtain ⟨c, hc⟩ := h.sharp t s ht hs
  --> c : ℂ;  hc : ‖vec (MM n t s * Ψ - c • Ψ)‖ ≤ η
  have e : corr Ψ gam (t - s) - c = inner ℂ (vec (evol (Ham n) t Ψ - Ψ)) (vec (MM n t s * evol (Ham n) s Ψ)) +
      inner ℂ (vec Ψ) (vec (MM n t s * (evol (Ham n) s Ψ - Ψ))) + (ex Ψ (MM n t s) - c) := by
    rw [corr_gam, ex_eq_inner, mul_sub, vec.map_sub, vec.map_sub, inner_sub_left, inner_sub_right,
      sub_add_sub_cancel, sub_add_sub_cancel]
  grw [← sub_sub_sub_cancel_right _ _ (c • Ψ), vec.map_sub, norm_sub_le, hc, ← sub_smul, vec.map_smul, norm_smul,
    e, norm_add₃_le, norm_ex_sub_le h.unit, hc, norm_inner_le_norm, norm_inner_le_norm, norm_vec_MM_le,
    norm_vec_MM_le, norm_vec_evol, h.unit, h.stat t ht, h.stat s hs]
  --> ⊢ η + (η * 1 + 1 * η + η) * 1 ≤ 4 * η
  exact le_of_eq (by ring)

theorem near_MM (h : PureGround T η Ψ) {t s : ℝ} (ht : |t| ≤ T) (hs : |s| ≤ T) :
    Near Ψ η 4 (MM n t s) (corr Ψ gam (t - s)) := by
  refine ⟨(norm_MM_le t s).trans (by norm_num), ?_, act_MM h ht hs, ?_⟩
  --> ⊢ ‖corr Ψ gam (t - s)‖ ≤ 4
  · grw [corr_gam, norm_inner_le_norm, norm_vec_MM_le, norm_vec_evol, norm_vec_evol, h.unit]
    --> ⊢ 1 * 1 ≤ 4
    norm_num
  --> ⊢ ‖vec (star (MM n t s) * Ψ - star (corr Ψ gam (t - s)) • Ψ)‖ ≤ 4 * η
  · rw [corr_gam, Complex.star_def, inner_conj_symm, inner_vec_mul, star_MM, ← corr_gam]
    --> ⊢ ‖vec (MM n s t * Ψ - corr Ψ gam (s - t) • Ψ)‖ ≤ 4 * η
    exact act_MM h hs ht

theorem abs_le_of_mem {t s : ℝ} (ht : |t| ≤ T) (hs : s ∈ Set.uIoc 0 t) : |s| ≤ T :=
  le_trans (by simpa using Set.abs_sub_left_of_mem_uIcc (Set.uIoc_subset_uIcc hs)) ht

theorem abs_zero_le {t : ℝ} (ht : |t| ≤ T) : |(0 : ℝ)| ≤ T := abs_zero.trans_le ((abs_nonneg t).trans ht)

theorem abs_integral_sub_le {f : ℝ → RO n} {g : ℝ → ℝ} (hf : Continuous f) (hg : Continuous g) {t : ℝ}
    (ht : |t| ≤ T) (h : ∀ s, |s| ≤ T → |(ex Ψ (f s)).re - g s| ≤ K) :
    |(ex Ψ (∫ s in (0 : ℝ)..t, f s)).re - ∫ s in (0 : ℝ)..t, g s| ≤ K * T := by
  have hc : Continuous fun s => ex Ψ (f s) := (continuous_ex Ψ).comp hf
  rw [ex_integral Ψ hf, ← Complex.reCLM_apply, ← Complex.reCLM.intervalIntegral_comp_comm (hc.intervalIntegrable _ _),
    ← intervalIntegral.integral_sub (Continuous.intervalIntegrable (by fun_prop) _ _) (hg.intervalIntegrable _ _),
    ← Real.norm_eq_abs]
  --> ⊢ ‖∫ (x : ℝ) in 0..t, Complex.reCLM (ex Ψ (f x)) - g x‖ ≤ K * T
  refine (intervalIntegral.norm_integral_le_of_norm_le_const (C := K) fun s hs => ?_).trans ?_
  --> s : ℝ;  hs : s ∈ Set.uIoc 0 t  ⊢ ‖Complex.reCLM (ex Ψ (f s)) - g s‖ ≤ K
  · exact h s (abs_le_of_mem ht hs)
  --> ⊢ K * |t - 0| ≤ K * T
  · exact mul_le_mul_of_nonneg_left (by rwa [sub_zero]) ((abs_nonneg _).trans (h t ht))

theorem continuous_corr (Ψ : RO n) (Z : Fin n → RO n) : Continuous (corr Ψ Z) := by
  unfold corr trigSum
  --> ⊢ Continuous fun t => ∑ p, (starRingEnd ℂ) (coef Ψ Z p) * coef Ψ gam p * Complex.exp (↑t * ↑((fun p => gap p.2) p) * Complex.I)
  fun_prop

theorem continuous_memory (a b : ℝ) {M : ℝ → ℂ} (hM : Continuous M) : Continuous (memory a b M) :=
  intervalIntegral.continuous_parametric_intervalIntegral_of_continuous
    (f := fun t s => (a * M (t - s) + b * M (t - s) ^ 3).re * (M s).re) (by fun_prop) continuous_id

theorem scalar_dyson (h : PureGround T η Ψ) (hη : 0 ≤ η) {a b t : ℝ} (ha : ‖(a : ℂ)‖ ≤ 100) (hb : ‖(b : ℂ)‖ ≤ 100)
    (ht : |t| ≤ T) (hd : ‖ex Ψ (herm X + ∫ s in (0 : ℝ)..t,
      herm ((a : ℂ) • MM n t s + (b : ℂ) • MM n t s ^ 3) * herm (MM n s 0))‖ ≤ η) :
    |(ex Ψ X).re + memory a b (corr Ψ gam) t| ≤ η + 208000 * η * T := by
  replace hd := (Complex.abs_re_le_norm _).trans hd
  --> hd : |(ex Ψ (herm X + ∫ (s : ℝ) in 0..t, herm (↑a • MM n t s + ↑b • MM n t s ^ 3) * herm (MM n s 0))).re| ≤ η
  rw [ex_add, ex_herm, Complex.add_re, Complex.ofReal_re] at hd
  --> hd : |(ex Ψ X).re + (ex Ψ (∫ (s : ℝ) in 0..t, herm (↑a • MM n t s + ↑b • MM n t s ^ 3) * herm (MM n s 0))).re| ≤ η
  have hc := continuous_corr Ψ gam
  --> hc : Continuous (corr Ψ gam)
  refine le_of_eq_of_le (congrArg abs ?_)
    ((abs_sub _ _).trans (add_le_add hd (abs_integral_sub_le (Ψ := Ψ) (K := 208000 * η)
      (f := fun s => herm ((a : ℂ) • MM n t s + (b : ℂ) • MM n t s ^ 3) * herm (MM n s 0))
      (g := fun s => (a * corr Ψ gam (t - s) + b * corr Ψ gam (t - s) ^ 3).re * (corr Ψ gam s).re)
      (by fun_prop) (by fun_prop) ht fun s hs => ?_)))
  --> ⊢ … = (ex Ψ X).re + (ex Ψ (∫ (s : ℝ) in 0..t, herm (↑a • MM n t s + ↑b • MM n t s ^ 3) * herm (MM n s 0))).re - ((ex Ψ (∫ (s : ℝ) in 0..t, herm (↑a • MM n t s + ↑b • MM n t s ^ 3) * herm (MM n s 0))).re - ∫ (s : ℝ) in 0..t, (↑a * corr Ψ gam (t - s) + ↑b * corr Ψ gam (t - s) ^ 3).re * (corr Ψ gam s).re)
  · rw [add_sub_assoc, sub_sub_cancel, memory]
  --> s : ℝ;  hs : |s| ≤ T
  --> ⊢ |(ex Ψ (herm (↑a • MM n t s + ↑b • MM n t s ^ 3) * herm (MM n s 0))).re - (↑a * corr Ψ gam (t - s) + ↑b * corr Ψ gam (t - s) ^ 3).re * (corr Ψ gam s).re| ≤ 208000 * η
  · have m := near_MM h ht hs
    --> m : Near Ψ η 4 (MM n t s) (corr Ψ gam (t - s))
    have k := (((m.smul ha).add ((m.mul (m.mul m)).smul hb)).herm.mul (near_MM h hs (abs_zero_le ht)).herm).mono
      (K' := 208000) hη (by norm_num)
    --> k : Near Ψ η 208000 (herm (↑a • MM n t s + ↑b • (MM n t s * (MM n t s * MM n t s))) * herm (MM n s 0)) (↑(↑a * corr Ψ gam (t - s) + ↑b * (corr Ψ gam (t - s) * (corr Ψ gam (t - s) * corr Ψ gam (t - s)))).re * ↑(corr Ψ gam (s - 0)).re)
    have e := (Complex.abs_re_le_norm _).trans ((norm_ex_sub_le h.unit _ _).trans k.act)
    --> e : |(ex Ψ (herm (↑a • MM n t s + ↑b • (MM n t s * (MM n t s * MM n t s))) * herm (MM n s 0)) - ↑(↑a * corr Ψ gam (t - s) + ↑b * (corr Ψ gam (t - s) * (corr Ψ gam (t - s) * corr Ψ gam (t - s)))).re * ↑(corr Ψ gam (s - 0)).re).re| ≤ 208000 * η
    rwa [← pow_three, ← pow_three, Complex.sub_re, ← Complex.ofReal_mul, Complex.ofReal_re, sub_zero] at e

theorem norm_vec_gam (a : Fin n) (Ψ : RO n) : ‖vec (gam a * Ψ)‖ = ‖vec Ψ‖ := by
  have e := ex_star_mul_self Ψ (gam a)
  --> e : ex Ψ (star (gam a) * gam a) = ↑(‖vec (gam a * Ψ)‖ ^ 2)
  rw [star_gam, gam_mul_self, ex_one, Complex.ofReal_inj] at e
  --> e : ‖vec Ψ‖ ^ 2 = ‖vec (gam a * Ψ)‖ ^ 2
  exact ((sq_eq_sq₀ (norm_nonneg _) (norm_nonneg _)).1 e).symm

end Red

open Red in
theorem approxSol_of_pureGround {T δ : ℝ} (hT : 0 < T) (hδ : 0 < δ) : ∃ T' δ' : ℝ, 0 < δ' ∧
    ∀ ℓ C : ℝ, 0 ≤ ℓ → 0 ≤ C → ∀ᶠ n : ℕ in Filter.atTop, ∀ Ψ : RO n, SmoothVec ℓ C Ψ → PureGround T' δ' Ψ →
      ApproxSol T δ (Problem.meanTop n / n) := by
  obtain ⟨η, hη, hη'⟩ := exists_pos_mul_lt hδ (13 + 208001 * T + 208000 * T * T)
  --> η : ℝ;  hη : 0 < η;  hη' : (13 + 208001 * T + 208000 * T * T) * η < δ
  have p1 := mul_pos hη hT
  --> p1 : 0 < η * T
  have p2 := mul_pos p1 hT
  --> p2 : 0 < η * T * T
  refine ⟨T, η, hη, fun ℓ C hℓ hC => ?_⟩
  --> ℓ C : ℝ;  hℓ : 0 ≤ ℓ;  hC : 0 ≤ C
  --> ⊢ ∀ᶠ (n : ℕ) in Filter.atTop, ∀ (Ψ : RO n), SmoothVec ℓ C Ψ → PureGround T η Ψ → …
  obtain ⟨ε, hε, hε'⟩ := exists_pos_mul_lt hη C
  --> ε : ℝ;  hε : 0 < ε;  hε' : C * ε < η
  filter_upwards [Filter.eventually_ne_atTop 0, dyson 1 1 hℓ hε T, dyson (1 / 2) (1 / 4) hℓ hε T,
    zeta_bounded (ε := 1 / 100) hℓ hC (by positivity) T,
    zeta_bounded (ℓ := ℓ + 2 * 0) (C := C * 1 ^ 2) (by positivity) (by positivity) one_pos T]
    with n hn d1 d2 z1 z2 Ψ hΨ h
  --> n : ℕ;  hn : n ≠ 0
  --> d1 : ∀ (t : ℝ), |t| ≤ T → wn ℓ (herm (NN (wt 1 1) t) + ∫ (s : ℝ) in 0..t, herm (↑(4 * 1) • MM n t s + ↑(96 * 1) • MM n t s ^ 3) * herm (MM n s 0)) ≤ ε
  --> d2 : ∀ (t : ℝ), |t| ≤ T → wn ℓ (herm (NN (wt (1 / 2) (1 / 4)) t) + ∫ (s : ℝ) in 0..t, herm (↑(4 * (1 / 2)) • MM n t s + ↑(96 * (1 / 4)) • MM n t s ^ 3) * herm (MM n s 0)) ≤ ε
  --> z1 : ∀ (Ψ : RO n) (θ : Idx n → ℝ) (a : Fin n) (t : ℝ), SmoothVec ℓ C Ψ → (∀ (I : Idx n), |θ I| ≤ 1) → |t| ≤ T → ‖vec (evol (Ham n) t (zeta θ a) * Ψ)‖ ≤ 10 * ‖vec Ψ‖ + 1 / 100
  --> z2 : ∀ (Ψ : RO n) (θ : Idx n → ℝ) (a : Fin n) (t : ℝ), SmoothVec (ℓ + 2 * 0) (C * 1 ^ 2) Ψ → (∀ (I : Idx n), |θ I| ≤ 1) → |t| ≤ T → ‖vec (evol (Ham n) t (zeta θ a) * Ψ)‖ ≤ 10 * ‖vec Ψ‖ + 1
  --> Ψ : RO n;  hΨ : SmoothVec ℓ C Ψ;  h : PureGround T η Ψ
  have h0 : |(0 : ℝ)| ≤ T := abs_zero.trans_le hT.le
  have hθ : ∀ I : Idx n, |wt (1 / 2) (1 / 4) I| ≤ 1 := abs_wt_le (by norm_num) (by norm_num)
  have small {X : RO n} (hX : wn ℓ X ≤ ε) : ‖ex Ψ X‖ ≤ η := by grw [hΨ X, hX, hε']
  have hN {t : ℝ} (ht : |t| ≤ T) :
      ‖corr Ψ (zeta (wt (1 / 2) (1 / 4))) t - ex Ψ (NN (wt (1 / 2) (1 / 4)) t)‖ ≤ η * (10 * 1 + 1) :=
    norm_corr_sub_le h (star_zeta _) ht (by positivity) fun a => by
      --> t : ℝ;  ht : |t| ≤ T;  a : Fin n
      --> ⊢ ‖vec (evol (Ham n) t (zeta (wt (1 / 2) (1 / 4)) a) * (gam a * Ψ))‖ ≤ 10 * 1 + 1
      grw [z2 _ _ a t (hΨ.mul hℓ hC (sm_gam a)) hθ ht, norm_vec_gam, h.unit]
  refine ⟨Fin n × Pt n, inferInstance, fun p => gap p.2, coef Ψ (zeta (wt (1 / 2) (1 / 4))), coef Ψ gam,
    ?_, ?_, ?_, fun t ht => ?_, fun t ht => ?_, ?_⟩
  --> ⊢ ∑ p, ‖coef Ψ gam p‖ ^ 2 = 1
  · rw [← Finset.univ_product_univ, sum_coef_sq]
    --> ⊢ (↑n)⁻¹ * ∑ a, ∑ p, ‖(vec (gam a * Ψ)).ofLp p‖ ^ 2 = 1
    simp only [← EuclideanSpace.norm_sq_eq, norm_vec_gam, h.unit]
    --> ⊢ (↑n)⁻¹ * ∑ x, 1 ^ 2 = 1
    simp [hn]
  --> ⊢ ∑ p, ‖coef Ψ (zeta (wt (1 / 2) (1 / 4))) p‖ ^ 2 ≤ 101
  · rw [← Finset.univ_product_univ]
    --> ⊢ ∑ p ∈ Finset.univ ×ˢ Finset.univ, ‖coef Ψ (zeta (wt (1 / 2) (1 / 4))) p‖ ^ 2 ≤ 101
    refine sum_coef_sq_le (by positivity) fun a => ?_
    --> a : Fin n  ⊢ ∑ p, ‖(vec (zeta (wt (1 / 2) (1 / 4)) a * Ψ)).ofLp p‖ ^ 2 ≤ 101
    grw [← EuclideanSpace.norm_sq_eq, ← evol_time_zero (Ham n) (zeta _ a), z1 Ψ _ a 0 hΨ hθ h0, h.unit]
    --> ⊢ (10 * 1 + 1 / 100) ^ 2 ≤ 101
    norm_num
  --> ⊢ ∑ p with gap p.2 ≤ -δ, ‖coef Ψ gam p‖ ^ 2 ≤ δ
  · have hle : η ≤ δ := by linarith
    refine le_trans (Finset.sum_le_sum_of_subset_of_nonneg (fun p hp => ?_) fun _ _ _ => sq_nonneg _)
      ((sum_coef_sq_le hη.le h.ground).trans hle)
    --> p : Fin n × Pt n;  hp : p ∈ {p | gap p.2 ≤ -δ}  ⊢ p ∈ Finset.univ ×ˢ {p | gap p ≤ -η}
    simp only [Finset.mem_product, Finset.mem_filter, Finset.mem_univ, true_and] at hp ⊢
    --> hp : gap p.2 ≤ -δ  ⊢ gap p.2 ≤ -η
    exact hp.trans (neg_le_neg hle)
  --> t : ℝ;  ht : |t| ≤ T
  --> ⊢ |(trigSum (fun p => gap p.2) (coef Ψ gam) (coef Ψ gam) t).re - 1 + ∫ (r : ℝ) in 0..t, memory 4 96 (trigSum (fun p => gap p.2) (coef Ψ gam) (coef Ψ gam)) r| ≤ δ
  · have e1 := abs_integral_sub_le (Ψ := Ψ) (f := fun r => NN (wt 1 1) r)
      (g := fun r => -memory (4 * 1) (96 * 1) (corr Ψ gam) r) (by fun_prop)
      (continuous_memory _ _ (continuous_corr Ψ gam)).neg ht fun r hr =>
        (congrArg abs (sub_neg_eq_add _ _)).trans_le
          (scalar_dyson h hη.le (by norm_num) (by norm_num) hr (small (d1 r hr)))
    --> e1 : |(ex Ψ (∫ (s : ℝ) in 0..t, NN (wt 1 1) s)).re - ∫ (s : ℝ) in 0..t, -memory (4 * 1) (96 * 1) (corr Ψ gam) s| ≤ (η + 208000 * η * T) * T
    have e2 := (Complex.abs_re_le_norm _).trans ((norm_ex_sub_le h.unit _ _).trans (act_MM h ht h0))
    --> e2 : |(ex Ψ (MM n t 0) - corr Ψ gam (t - 0)).re| ≤ 4 * η
    rw [← MM_sub_one hn, ex_sub, ex_one, h.unit, intervalIntegral.integral_neg, mul_one, mul_one, Complex.sub_re,
      Complex.ofReal_re, one_pow, sub_neg_eq_add] at e1
    --> e1 : |(ex Ψ (MM n t 0)).re - 1 + ∫ (x : ℝ) in 0..t, memory 4 96 (corr Ψ gam) x| ≤ (η + 208000 * η * T) * T
    rw [sub_zero, Complex.sub_re] at e2
    --> e2 : |(ex Ψ (MM n t 0)).re - (corr Ψ gam t).re| ≤ 4 * η
    refine le_of_eq_of_le (congrArg abs ?_) ((abs_sub _ _).trans ((add_le_add e1 e2).trans (by linarith)))
    --> ⊢ … = ((ex Ψ (MM n t 0)).re - 1 + ∫ (x : ℝ) in 0..t, memory 4 96 (corr Ψ gam) x) - ((ex Ψ (MM n t 0)).re - (corr Ψ gam t).re)
    rw [← corr]
    --> ⊢ (corr Ψ gam t).re - 1 + ∫ (r : ℝ) in 0..t, memory 4 96 (corr Ψ gam) r = …
    ring
  --> t : ℝ;  ht : |t| ≤ T
  --> ⊢ |(trigSum (fun p => gap p.2) (coef Ψ (zeta (wt (1 / 2) (1 / 4)))) (coef Ψ gam) t).re + memory 2 24 (trigSum (fun p => gap p.2) (coef Ψ gam) (coef Ψ gam)) t| ≤ δ
  · have e1 := scalar_dyson h hη.le (by norm_num) (by norm_num) ht (small (d2 t ht))
    --> e1 : |(ex Ψ (NN (wt (1 / 2) (1 / 4)) t)).re + memory (4 * (1 / 2)) (96 * (1 / 4)) (corr Ψ gam) t| ≤ η + 208000 * η * T
    have e2 := (Complex.abs_re_le_norm _).trans (hN ht)
    --> e2 : |(corr Ψ (zeta (wt (1 / 2) (1 / 4))) t - ex Ψ (NN (wt (1 / 2) (1 / 4)) t)).re| ≤ η * (10 * 1 + 1)
    refine le_of_eq_of_le (congrArg abs ?_) ((abs_add_le _ _).trans ((add_le_add e1 e2).trans (by linarith)))
    --> ⊢ … = (ex Ψ (NN (wt (1 / 2) (1 / 4)) t)).re + memory (4 * (1 / 2)) (96 * (1 / 4)) (corr Ψ gam) t + (corr Ψ (zeta (wt (1 / 2) (1 / 4))) t - ex Ψ (NN (wt (1 / 2) (1 / 4)) t)).re
    rw [Complex.sub_re, ← corr, ← corr]
    --> ⊢ (corr Ψ (zeta (wt (1 / 2) (1 / 4))) t).re + memory 2 24 (corr Ψ gam) t = … + ((corr Ψ (zeta (wt (1 / 2) (1 / 4))) t).re - (ex Ψ (NN (wt (1 / 2) (1 / 4)) t)).re)
    ring_nf
  --> ⊢ |(trigSum (fun p => gap p.2) (coef Ψ (zeta (wt (1 / 2) (1 / 4)))) (coef Ψ gam) 0).im - 2 * (Problem.meanTop n / ↑n)| ≤ δ
  · have e1 := (Complex.abs_im_le_norm _).trans (hN h0)
    --> e1 : |(corr Ψ (zeta (wt (1 / 2) (1 / 4))) 0 - ex Ψ (NN (wt (1 / 2) (1 / 4)) 0)).im| ≤ η * (10 * 1 + 1)
    refine le_of_eq_of_le (congrArg abs ?_)
      ((abs_add_three _ _ _).trans ((add_le_add_three e1 h.energy h.energy).trans (by linarith)))
    --> ⊢ … = (corr Ψ (zeta (wt (1 / 2) (1 / 4))) 0 - ex Ψ (NN (wt (1 / 2) (1 / 4)) 0)).im + ((ex Ψ (Ham n)).re / ↑n - Problem.meanTop n / ↑n) + ((ex Ψ (Ham n)).re / ↑n - Problem.meanTop n / ↑n)
    rw [Complex.sub_im, ← corr, NN_zero, ex_smul, div_mul_eq_mul_div, Complex.div_natCast_im, mul_assoc,
      two_mul (Complex.I * _), Complex.add_im, Complex.I_mul_im]
    --> ⊢ (corr Ψ (zeta (wt (1 / 2) (1 / 4))) 0).im - 2 * (Problem.meanTop n / ↑n) = (corr Ψ (zeta (wt (1 / 2) (1 / 4))) 0).im - ((ex Ψ (Ham n)).re + (ex Ψ (Ham n)).re) / ↑n + … + …
    ring

end SYK

end

section -- S.LimLap


/-! Laplace transforms of characteristic functions and of the memory term. -/

set_option autoImplicit false

namespace SYK.Lim

noncomputable section

open MeasureTheory Set Filter Topology

/-- The Laplace transform of `f` at `x` is `a`. -/
structure HasLap (x : ℝ) (f : ℝ → ℝ) (a : ℝ) : Prop where
  int : Integrable (fun t => Real.exp (-x * t) * f t) (volume.restrict (Ioi 0))
  eq : ∫ t in Ioi 0, Real.exp (-x * t) * f t = a

variable {x a b : ℝ} {f g : ℝ → ℝ}

protected theorem HasLap.congr (h : HasLap x f a) (hf : ∀ t, f t = g t) (ha : a = b) : HasLap x g b :=
  ha ▸ funext hf ▸ h

theorem hasLap_zero (x : ℝ) : HasLap x (fun _ => 0) 0 := by
  constructor <;> simp only [mul_zero, integral_zero, integrable_fun_zero]

protected theorem HasLap.add (hf : HasLap x f a) (hg : HasLap x g b) :
    HasLap x (fun t => f t + g t) (a + b) := by
  constructor <;> simp only [mul_add]
  --> ⊢ Integrable (fun t => Real.exp (-x * t) * f t + Real.exp (-x * t) * g t) (volume.restrict (Ioi 0))
  · exact hf.int.add hg.int
  --> ⊢ ∫ (t : ℝ) in Ioi 0, Real.exp (-x * t) * f t + Real.exp (-x * t) * g t = a + b
  · rw [integral_add hf.int hg.int, hf.eq, hg.eq]

protected theorem HasLap.const_mul (hf : HasLap x f a) (c : ℝ) : HasLap x (fun t => c * f t) (c * a) := by
  constructor <;> simp only [mul_left_comm _ c]
  --> ⊢ Integrable (fun t => c * (Real.exp (-x * t) * f t)) (volume.restrict (Ioi 0))
  · exact hf.int.const_mul c
  --> ⊢ ∫ (t : ℝ) in Ioi 0, c * (Real.exp (-x * t) * f t) = c * a
  · rw [integral_const_mul, hf.eq]

protected theorem HasLap.sub (hf : HasLap x f a) (hg : HasLap x g b) :
    HasLap x (fun t => f t - g t) (a - b) :=
  (hf.add (hg.const_mul (-1))).congr (fun t => by ring) (by ring)

protected theorem HasLap.sum {ι : Type} [Fintype ι] {F : ι → ℝ → ℝ} {A : ι → ℝ}
    (h : ∀ i, HasLap x (F i) (A i)) : HasLap x (fun t => ∑ i, F i t) (∑ i, A i) := by
  constructor <;> simp only [Finset.mul_sum]
  --> ⊢ Integrable (fun t => ∑ i, Real.exp (-x * t) * F i t) (volume.restrict (Ioi 0))
  · exact integrable_finsetSum _ fun i _ => (h i).int
  --> ⊢ ∫ (t : ℝ) in Ioi 0, ∑ i, Real.exp (-x * t) * F i t = ∑ i, A i
  · rw [integral_finsetSum _ fun i _ => (h i).int]
    --> ⊢ ∑ i, ∫ (a : ℝ) in Ioi 0, Real.exp (-x * a) * F i a = ∑ i, A i
    exact Finset.sum_congr rfl fun i _ => (h i).eq

protected theorem HasLap.conv (hf : HasLap x f a) (hg : HasLap x g b) :
    HasLap x (fun t => ∫ s in (0 : ℝ)..t, g (t - s) * f s) (a * b) := by
  have e (t : ℝ) : Real.exp (-x * t) * ∫ s in (0 : ℝ)..t, g (t - s) * f s = ∫ s in (0 : ℝ)..t,
      ContinuousLinearMap.mul ℝ ℝ (Real.exp (-x * s) * f s) (Real.exp (-x * (t - s)) * g (t - s)) := by
    rw [← intervalIntegral.integral_const_mul]
    --> ⊢ ∫ (x_1 : ℝ) in 0..t, Real.exp (-x * t) * (g (t - x_1) * f x_1) = …
    refine intervalIntegral.integral_congr fun s _ => ?_
    --> s : ℝ;  x✝ : s ∈ uIcc 0 t  ⊢ Real.exp (-x * t) * (g (t - s) * f s) = …
    simp only [ContinuousLinearMap.mul_apply']
    --> ⊢ Real.exp (-x * t) * (g (t - s) * f s) = Real.exp (-x * s) * f s * (Real.exp (-x * (t - s)) * g (t - s))
    rw [mul_mul_mul_comm, ← Real.exp_add, ← mul_add, add_sub_cancel, mul_comm (f s)]
  constructor <;> simp only [e]
  --> ⊢ Integrable (fun t => ∫ (s : ℝ) in 0..t, ((ContinuousLinearMap.mul ℝ ℝ) (Real.exp (-x * s) * f s)) (Real.exp (-x * (t - s)) * g (t - s))) (volume.restrict (Ioi 0))
  · exact (integrable_indicator_iff measurableSet_Ioi).1
      (integrable_posConvolution hf.int hg.int (ContinuousLinearMap.mul ℝ ℝ))
  --> ⊢ ∫ (t : ℝ) in Ioi 0, ∫ (s : ℝ) in 0..t, ((ContinuousLinearMap.mul ℝ ℝ) (Real.exp (-x * s) * f s)) (Real.exp (-x * (t - s)) * g (t - s)) = a * b
  · rw [integral_posConvolution hf.int hg.int, hf.eq, hg.eq, ContinuousLinearMap.mul_apply']

theorem hasLap_re (hx : 0 < x) (c : ℂ) (E : ℝ) :
    HasLap x (fun t => (c * Complex.exp ((t * E : ℝ) * Complex.I)).re)
      ((c.re * x - c.im * E) / (x ^ 2 + E ^ 2)) := by
  have h : ((-x : ℝ) + E * Complex.I).re < 0 := by simpa using hx
  have hi := Integrable.const_mul (integrableOn_exp_mul_complex_Ioi h 0) c
  --> hi : Integrable (fun x_1 => c * Complex.exp ((↑(-x) + ↑E * Complex.I) * ↑x_1)) (volume.restrict (Ioi 0))
  have e (t : ℝ) : Real.exp (-x * t) * (c * Complex.exp ((t * E : ℝ) * Complex.I)).re =
      Complex.reCLM (c * Complex.exp (((-x : ℝ) + E * Complex.I) * t)) := by
    rw [← Complex.re_ofReal_mul, mul_left_comm, Complex.ofReal_exp, ← Complex.exp_add, Complex.reCLM_apply]
    --> ⊢ (c * Complex.exp (↑(-x * t) + ↑(t * E) * Complex.I)).re = (c * Complex.exp ((↑(-x) + ↑E * Complex.I) * ↑t)).re
    congr 3
    --> ⊢ ↑(-x * t) + ↑(t * E) * Complex.I = (↑(-x) + ↑E * Complex.I) * ↑t
    push_cast
    --> ⊢ -↑x * ↑t + ↑t * ↑E * Complex.I = (-↑x + ↑E * Complex.I) * ↑t
    ring
  constructor <;> simp only [e]
  --> ⊢ Integrable (fun t => Complex.reCLM (c * Complex.exp ((↑(-x) + ↑E * Complex.I) * ↑t))) (volume.restrict (Ioi 0))
  · exact Complex.reCLM.integrable_comp hi
  --> ⊢ ∫ (t : ℝ) in Ioi 0, Complex.reCLM (c * Complex.exp ((↑(-x) + ↑E * Complex.I) * ↑t)) = (c.re * x - c.im * E) / (x ^ 2 + E ^ 2)
  · rw [Complex.reCLM.integral_comp_comm hi, integral_const_mul, integral_exp_mul_complex_Ioi h]
    --> ⊢ Complex.reCLM (c * (-Complex.exp ((↑(-x) + ↑E * Complex.I) * ↑0) / (↑(-x) + ↑E * Complex.I))) = …
    simp [Complex.div_re, Complex.div_im, Complex.normSq_apply]
    --> ⊢ c.re * (x / (x * x + E * E)) + c.im * (-E / (x * x + E * E)) = (c.re * x - c.im * E) / (x ^ 2 + E ^ 2)
    ring

theorem hasLap_cos (hx : 0 < x) (E : ℝ) : HasLap x (fun t => Real.cos (t * E)) (x / (x ^ 2 + E ^ 2)) :=
  (hasLap_re hx 1 E).congr (fun t => by rw [one_mul, Complex.exp_ofReal_mul_I_re]) (by simp)

theorem hasLap_sin (hx : 0 < x) (E : ℝ) : HasLap x (fun t => Real.sin (t * E)) (E / (x ^ 2 + E ^ 2)) :=
  (hasLap_re hx (-Complex.I) E).congr
    (fun t => by rw [neg_mul, Complex.neg_re, Complex.I_mul_re, neg_neg, Complex.exp_ofReal_mul_I_im]) (by simp)

theorem hasLap_one (hx : 0 < x) : HasLap x (fun _ => 1) x⁻¹ :=
  (hasLap_cos hx 0).congr (fun t => by rw [mul_zero, Real.cos_zero])
    (by rw [sq, sq, mul_zero, add_zero, div_self_mul_self'])

theorem hasLap_const (hx : 0 < x) (c : ℝ) : HasLap x (fun _ => c) (c * x⁻¹) :=
  ((hasLap_one hx).const_mul c).congr (fun _ => mul_one c) rfl

protected theorem HasLap.integral (hf : HasLap x f a) (hx : 0 < x) :
    HasLap x (fun t => ∫ s in (0 : ℝ)..t, f s) (a * x⁻¹) := by
  simpa only [one_mul] using hf.conv (hasLap_one hx)

theorem hasLap_id (hx : 0 < x) : HasLap x (fun t => t) (x⁻¹ * x⁻¹) := by
  simpa only [intervalIntegral.integral_const, sub_zero, smul_eq_mul, mul_one] using (hasLap_one hx).integral hx

/-- Dominated convergence. -/
protected theorem HasLap.tendsto {F : ℕ → ℝ → ℝ} {A : ℕ → ℝ} (hF : ∀ k, HasLap x (F k) (A k))
    (hf : HasLap x f a) (hg : HasLap x g b) (hle : ∀ k t, 0 < t → |F k t| ≤ g t)
    (hlim : ∀ t, Tendsto (fun k => F k t) atTop (𝓝 (f t))) : Tendsto A atTop (𝓝 a) := by
  rw [← hf.eq, ← funext fun k => (hF k).eq]
  --> ⊢ Tendsto (fun k => ∫ (t : ℝ) in Ioi 0, Real.exp (-x * t) * F k t) atTop (𝓝 (∫ (t : ℝ) in Ioi 0, Real.exp (-x * t) * f t))
  refine tendsto_integral_of_dominated_convergence _ (fun k => (hF k).int.1) hg.int
    (fun k => ae_restrict_of_forall_mem measurableSet_Ioi fun t ht => ?_)
    (ae_of_all _ fun t => (hlim t).const_mul _)
  --> k : ℕ;  t : ℝ;  ht : t ∈ Ioi 0  ⊢ ‖Real.exp (-x * t) * F k t‖ ≤ Real.exp (-x * t) * g t
  rw [Real.norm_eq_abs, abs_mul, Real.abs_exp]
  --> ⊢ Real.exp (-x * t) * |F k t| ≤ Real.exp (-x * t) * g t
  exact mul_le_mul_of_nonneg_left (hle k t ht) (Real.exp_pos _).le

/-! ### Characteristic functions -/

def cf (μ : Measure ℝ) (t : ℝ) : ℂ := ∫ E, Complex.exp ((t * E : ℝ) * Complex.I) ∂μ

theorem cf_neg (μ : Measure ℝ) (t : ℝ) : cf μ (-t) = starRingEnd ℂ (cf μ t) := by
  simp only [cf, ← integral_conj, ← Complex.exp_conj, map_mul, Complex.conj_ofReal, Complex.conj_I, neg_mul,
    mul_neg, Complex.ofReal_neg]

theorem memory_neg (a b : ℝ) (μ : Measure ℝ) (t : ℝ) : memory a b (cf μ) (-t) = -memory a b (cf μ) t := by
  rw [memory, intervalIntegral.integral_symm, neg_inj, ← neg_zero, ← intervalIntegral.integral_comp_neg]
  --> ⊢ ∫ (x : ℝ) in 0..t, (↑a * cf μ (-t - -x) + ↑b * cf μ (-t - -x) ^ 3).re * (cf μ (-x)).re = memory a b (cf μ) t
  refine intervalIntegral.integral_congr fun s _ => ?_
  --> s : ℝ;  x✝ : s ∈ uIcc 0 t
  --> ⊢ (↑a * cf μ (-t - -s) + ↑b * cf μ (-t - -s) ^ 3).re * (cf μ (-s)).re = (↑a * cf μ (t - s) + ↑b * cf μ (t - s) ^ 3).re * (cf μ s).re
  rw [← Complex.conj_re (a * cf μ (t - s) + _)]
  --> ⊢ … = ((starRingEnd ℂ) …).re * (cf μ s).re
  simp only [← neg_sub', cf_neg, Complex.conj_re, map_add, map_mul, map_pow, Complex.conj_ofReal]

theorem sti_nonneg (μ : Measure ℝ) (hx : 0 < x) : 0 ≤ sti μ x := integral_nonneg fun E => by positivity

/-- The Laplace transform of the memory term. -/
def mem (a b : ℝ) (μ : Measure ℝ) (x : ℝ) : ℝ := sti μ x * (a * sti μ x + b * sti (μ ∗ (μ ∗ μ)) x)

theorem mem_nonneg (μ : Measure ℝ) (ha : 0 ≤ a) (hb : 0 ≤ b) (hx : 0 < x) : 0 ≤ mem a b μ x :=
  mul_nonneg (sti_nonneg _ hx) (add_nonneg (mul_nonneg ha (sti_nonneg _ hx)) (mul_nonneg hb (sti_nonneg _ hx)))

theorem abs_kernel_le (hx : 0 < x) (E : ℝ) : |x / (x ^ 2 + E ^ 2)| ≤ x⁻¹ := by
  rw [abs_of_pos (by positivity), ← div_self_mul_self', ← sq]
  --> ⊢ x / (x ^ 2 + E ^ 2) ≤ x / x ^ 2
  exact div_le_div_of_nonneg_left hx.le (by positivity) (le_add_of_nonneg_right (sq_nonneg E))

theorem continuous_kernel (hx : 0 < x) : Continuous fun E : ℝ => x / (x ^ 2 + E ^ 2) :=
  continuous_const.div (by fun_prop) fun E => by positivity

variable (μ ν : Measure ℝ) [IsProbabilityMeasure μ] [IsProbabilityMeasure ν]

theorem integrable_of_bdd (hf : Continuous f) (h : ∀ E, |f E| ≤ a) : Integrable f μ :=
  (integrable_const a).mono' hf.aestronglyMeasurable (ae_of_all _ h)

theorem sti_le (hx : 0 < x) : sti μ x ≤ x⁻¹ := by
  have := norm_integral_le_of_norm_le_const (μ := μ) (f := fun E => x / (x ^ 2 + E ^ 2))
    (ae_of_all _ (abs_kernel_le hx))
  --> this : ‖∫ (x_1 : ℝ), x / (x ^ 2 + x_1 ^ 2) ∂μ‖ ≤ x⁻¹ * μ.real univ
  rw [probReal_univ, mul_one] at this
  --> this : ‖∫ (x_1 : ℝ), x / (x ^ 2 + x_1 ^ 2) ∂μ‖ ≤ x⁻¹
  exact le_of_abs_le this

theorem mem_le (ha : 0 ≤ a) (hb : 0 ≤ b) (hx : 0 < x) : mem a b μ x ≤ (a + b) / x ^ 2 :=
  calc mem a b μ x ≤ x⁻¹ * (a * x⁻¹ + b * x⁻¹) := by
        have h1 := sti_nonneg μ hx
        --> h1 : 0 ≤ sti μ x
        have h2 := sti_nonneg (μ ∗ (μ ∗ μ)) hx
        --> h2 : 0 ≤ sti (μ ∗ μ ∗ μ) x
        unfold mem
        --> ⊢ sti μ x * (a * sti μ x + b * sti (μ ∗ μ ∗ μ) x) ≤ x⁻¹ * (a * x⁻¹ + b * x⁻¹)
        gcongr <;> exact sti_le _ hx
    _ = _ := by ring

theorem integrable_phase (t : ℝ) : Integrable (fun E => Complex.exp ((t * E : ℝ) * Complex.I)) μ :=
  (integrable_const 1).mono' (Continuous.aestronglyMeasurable (by fun_prop))
    (ae_of_all _ fun E => (Complex.norm_exp_ofReal_mul_I _).le)

theorem norm_cf_le (t : ℝ) : ‖cf μ t‖ ≤ 1 :=
  (norm_integral_le_of_norm_le_const (ae_of_all _ fun E => (Complex.norm_exp_ofReal_mul_I _).le)).trans_eq
    (by rw [probReal_univ, mul_one])

theorem cf_re (t : ℝ) : (cf μ t).re = ∫ E, Real.cos (t * E) ∂μ := by
  rw [cf, ← Complex.reCLM_apply, ← Complex.reCLM.integral_comp_comm (integrable_phase μ t)]
  --> ⊢ ∫ (x : ℝ), Complex.reCLM (Complex.exp (↑(t * x) * Complex.I)) ∂μ = ∫ (E : ℝ), Real.cos (t * E) ∂μ
  simp only [Complex.reCLM_apply, Complex.exp_ofReal_mul_I_re]

theorem cf_im (t : ℝ) : (cf μ t).im = ∫ E, Real.sin (t * E) ∂μ := by
  rw [cf, ← Complex.imCLM_apply, ← Complex.imCLM.integral_comp_comm (integrable_phase μ t)]
  --> ⊢ ∫ (x : ℝ), Complex.imCLM (Complex.exp (↑(t * x) * Complex.I)) ∂μ = ∫ (E : ℝ), Real.sin (t * E) ∂μ
  simp only [Complex.imCLM_apply, Complex.exp_ofReal_mul_I_im]

theorem cf_conv (t : ℝ) : cf (μ ∗ ν) t = cf μ t * cf ν t := by
  rw [cf, integral_conv (integrable_phase _ t)]
  --> ⊢ ∫ (x : ℝ), ∫ (y : ℝ), Complex.exp (↑(t * (x + y)) * Complex.I) ∂ν ∂μ = cf μ t * cf ν t
  simp only [mul_add, Complex.ofReal_add, add_mul, Complex.exp_add, integral_const_mul, integral_mul_const, cf]

theorem hasLap_cf (hx : 0 < x) : HasLap x (fun t => (cf μ t).re) (sti μ x) := by
  have h : Integrable (Function.uncurry fun t E => Real.exp (-x * t) * Real.cos (t * E))
      ((volume.restrict (Ioi 0)).prod μ) := by
    refine ((hasLap_one hx).int.comp_fst μ).mono' (Continuous.aestronglyMeasurable (by fun_prop))
      (ae_of_all _ fun p => ?_)
    --> p : ℝ × ℝ
    --> ⊢ ‖Function.uncurry (fun t E => Real.exp (-x * t) * Real.cos (t * E)) p‖ ≤ Real.exp (-x * p.1) * 1
    rw [Function.uncurry, Real.norm_eq_abs, abs_mul, Real.abs_exp]
    --> ⊢ Real.exp (-x * p.1) * |Real.cos (p.1 * p.2)| ≤ Real.exp (-x * p.1) * 1
    exact mul_le_mul_of_nonneg_left (Real.abs_cos_le_one _) (Real.exp_pos _).le
  constructor <;> simp only [cf_re, ← integral_const_mul]
  --> ⊢ Integrable (fun t => ∫ (a : ℝ), Real.exp (-x * t) * Real.cos (t * a) ∂μ) (volume.restrict (Ioi 0))
  · exact h.integral_prod_left
  --> ⊢ ∫ (t : ℝ) in Ioi 0, ∫ (a : ℝ), Real.exp (-x * t) * Real.cos (t * a) ∂μ = sti μ x
  · simp only [integral_integral_swap h, (hasLap_cos hx _).eq, sti]

theorem hasLap_memory (a b : ℝ) (hx : 0 < x) : HasLap x (memory a b (cf μ)) (mem a b μ x) := by
  refine ((hasLap_cf μ hx).conv (((hasLap_cf μ hx).const_mul a).add
    ((hasLap_cf (μ ∗ (μ ∗ μ)) hx).const_mul b))).congr (fun t => ?_) rfl
  --> t : ℝ
  --> ⊢ ∫ (s : ℝ) in 0..t, (a * (cf μ (t - s)).re + b * (cf (μ ∗ μ ∗ μ) (t - s)).re) * (cf μ s).re = memory a b (cf μ) t
  simp only [memory, cf_conv, pow_three, Complex.add_re, Complex.re_ofReal_mul]

theorem abs_memory_le (ha : 0 ≤ a) (hb : 0 ≤ b) {t : ℝ} (ht : 0 ≤ t) : |memory a b (cf μ) t| ≤ (a + b) * t := by
  refine (intervalIntegral.norm_integral_le_of_norm_le_const (E := ℝ) (C := (a * 1 + b * 1 ^ 3) * 1)
    fun s _ => ?_).trans_eq (by rw [sub_zero, abs_of_nonneg ht]; /-> ⊢ (a * 1 + b * 1 ^ 3) * 1 * t = (a + b) * t -/ ring)
  --> s : ℝ;  x✝ : s ∈ uIoc 0 t
  --> ⊢ ‖(↑a * cf μ (t - s) + ↑b * cf μ (t - s) ^ 3).re * (cf μ s).re‖ ≤ (a * 1 + b * 1 ^ 3) * 1
  rw [Real.norm_eq_abs, abs_mul]
  --> ⊢ |(↑a * cf μ (t - s) + ↑b * cf μ (t - s) ^ 3).re| * |(cf μ s).re| ≤ (a * 1 + b * 1 ^ 3) * 1
  refine mul_le_mul ((Complex.abs_re_le_norm _).trans ((norm_add_le _ _).trans ?_))
    ((Complex.abs_re_le_norm _).trans (norm_cf_le μ s)) (abs_nonneg _) (by positivity)
  --> ⊢ ‖↑a * cf μ (t - s)‖ + ‖↑b * cf μ (t - s) ^ 3‖ ≤ a * 1 + b * 1 ^ 3
  rw [norm_mul, norm_mul, norm_pow, Complex.norm_of_nonneg ha, Complex.norm_of_nonneg hb]
  --> ⊢ a * ‖cf μ (t - s)‖ + b * ‖cf μ (t - s)‖ ^ 3 ≤ a * 1 + b * 1 ^ 3
  gcongr <;> exact norm_cf_le μ _

end

end SYK.Lim

end

section -- S.LimHelly


/-! A tight sequence of probability measures on the line has a weakly convergent subsequence. -/

set_option autoImplicit false

namespace SYK.Lim

open MeasureTheory Set Filter Topology

def WeakLim (ν : ℕ → Measure ℝ) (μ : Measure ℝ) : Prop :=
  ∀ (f : ℝ → ℝ) (C : ℝ), Continuous f → (∀ E, |f E| ≤ C) →
    Tendsto (fun k => ∫ E, f E ∂ν k) atTop (𝓝 (∫ E, f E ∂μ))

theorem exists_weakLim (ν : ℕ → Measure ℝ) [∀ k, IsProbabilityMeasure (ν k)]
    (h : ∀ ε, 0 < ε → ∃ R, ∀ᶠ k in atTop, (ν k).real {E | R ≤ |E|} ≤ ε) :
    ∃ (φ : ℕ → ℕ) (μ : Measure ℝ), Tendsto φ atTop atTop ∧ IsProbabilityMeasure μ ∧
      WeakLim (fun k => ν (φ k)) μ := by
  have ht : IsTightMeasureSet (range ν) := by
    refine isTightMeasureSet_range_of_tendsto_limsup_measure_norm_gt (ENNReal.tendsto_atTop_zero.2 fun ε hε => ?_)
    --> ε : ENNReal;  hε : ε > 0  ⊢ ∃ N, ∀ n ≥ N, limsup (fun n_1 => (ν n_1) {x | n < ‖x‖}) atTop ≤ ε
    obtain ⟨δ, -, h0, hδ⟩ := ENNReal.lt_iff_exists_real_btwn.1 hε
    --> δ : ℝ;  h0 : 0 < ENNReal.ofReal δ;  hδ : ENNReal.ofReal δ < ε
    obtain ⟨R, hR⟩ := h δ (ENNReal.ofReal_pos.1 h0)
    --> R : ℝ;  hR : ∀ᶠ (k : ℕ) in atTop, (ν k).real {E | R ≤ |E|} ≤ δ
    refine ⟨R, fun r hr => limsup_le_of_le (h := hR.mono fun k hk => ?_)⟩
    --> r : ℝ;  hr : r ≥ R;  k : ℕ;  hk : (ν k).real {E | R ≤ |E|} ≤ δ  ⊢ (ν k) {x | r < ‖x‖} ≤ ε
    refine le_trans ?_ ((ENNReal.ofReal_le_ofReal hk).trans hδ.le)
    --> ⊢ (ν k) {x | r < ‖x‖} ≤ ENNReal.ofReal ((ν k).real {E | R ≤ |E|})
    rw [ofReal_measureReal]
    --> ⊢ (ν k) {x | r < ‖x‖} ≤ (ν k) {E | R ≤ |E|}
    exact measure_mono fun E hE => hr.le.trans (le_of_lt hE)
  let P (k : ℕ) : ProbabilityMeasure ℝ := ⟨ν k, inferInstance⟩
  have hc : IsCompact (closure (range P)) :=
    isCompact_closure_of_isTightMeasureSet (ht.subset (by rintro _ ⟨_, ⟨k, rfl⟩, rfl⟩; /-> k : ℕ  ⊢ ↑(P k) ∈ range ν -/ exact ⟨k, rfl⟩))
  obtain ⟨μ, -, φ, hφ, hl⟩ := hc.tendsto_subseq fun k => subset_closure (mem_range_self k)
  --> μ : ProbabilityMeasure ℝ;  φ : ℕ → ℕ;  hφ : StrictMono φ;  hl : Tendsto (P ∘ φ) atTop (𝓝 μ)
  exact ⟨φ, μ, hφ.tendsto_atTop, μ.2, fun f C hf hC =>
    ProbabilityMeasure.tendsto_iff_forall_integral_tendsto.1 hl (.ofNormedAddCommGroup f hf C hC)⟩

end SYK.Lim

end

section -- S.Limit



/-! From approximate real-time solutions to an exact solution of the Schwinger–Dyson equation. -/

set_option autoImplicit false

namespace SYK.Lim

noncomputable section

open MeasureTheory Set Filter Topology

/-! ### Two test functions -/

/-- A bounded continuous function that is positive exactly on the negative axis. -/
def negp (E : ℝ) : ℝ := min 1 (max 0 (-E))

theorem negp_nonneg (E : ℝ) : 0 ≤ negp E := le_min zero_le_one (le_max_left _ _)

theorem abs_negp_le (E : ℝ) : |negp E| ≤ 1 := (abs_of_nonneg (negp_nonneg E)).trans_le (min_le_left _ _)

theorem continuous_negp : Continuous negp := continuous_const.min (continuous_const.max continuous_neg)

/-- `π/2 - ∫ x in R⁻¹..R, E / (x² + E²)`. -/
def defect (R E : ℝ) : ℝ := Real.pi / 2 - (Real.arctan (E * R) - Real.arctan (E * R⁻¹))

theorem abs_defect_sq_le (R E : ℝ) : |defect R E ^ 2| ≤ (Real.pi / 2 + (Real.pi / 2 + Real.pi / 2)) ^ 2 := by
  have h (y : ℝ) : |Real.arctan y| ≤ Real.pi / 2 := (abs_lt.2 (Real.arctan_mem_Ioo y)).le
  rw [abs_pow]
  --> ⊢ |defect R E| ^ 2 ≤ (Real.pi / 2 + (Real.pi / 2 + Real.pi / 2)) ^ 2
  exact pow_le_pow_left₀ (abs_nonneg _) ((abs_sub _ _).trans
    (add_le_add (abs_of_pos Real.pi_div_two_pos).le ((abs_sub _ _).trans (add_le_add (h _) (h _))))) 2

theorem continuous_defect_sq (R : ℝ) : Continuous fun E => defect R E ^ 2 := by
  unfold defect
  --> ⊢ Continuous fun E => (Real.pi / 2 - (Real.arctan (E * R) - Real.arctan (E * R⁻¹))) ^ 2
  fun_prop

theorem tendsto_defect {E : ℝ} (hE : 0 < E) : Tendsto (fun R => defect R E) atTop (𝓝 0) := by
  have h1 := (Real.tendsto_arctan_atTop.mono_right nhdsWithin_le_nhds).comp (tendsto_id.const_mul_atTop hE)
  --> h1 : Tendsto (Real.arctan ∘ fun x => E * id x) atTop (𝓝 (Real.pi / 2))
  have h2 := (Real.continuous_arctan.tendsto _).comp (tendsto_inv_atTop_zero.const_mul E)
  --> h2 : Tendsto (Real.arctan ∘ fun x => E * x⁻¹) atTop (𝓝 (Real.arctan (E * 0)))
  have h := (h1.sub h2).const_sub (Real.pi / 2)
  --> h : Tendsto (fun x => Real.pi / 2 - ((Real.arctan ∘ fun x => E * id x) x - (Real.arctan ∘ fun x => E * x⁻¹) x)) atTop (𝓝 (Real.pi / 2 - (Real.pi / 2 - Real.arctan (E * 0))))
  rwa [mul_zero, Real.arctan_zero, sub_zero, sub_self] at h

theorem continuousOn_conj (E : ℝ) : ContinuousOn (fun x : ℝ => E / (x ^ 2 + E ^ 2)) (Ioi 0) :=
  continuousOn_const.div (by fun_prop) fun x (hx : 0 < x) => by positivity

theorem uIcc_inv_subset {R : ℝ} (hR : 0 < R) : uIcc R⁻¹ R ⊆ Ioi 0 :=
  ordConnected_Ioi.uIcc_subset (inv_pos.2 hR) hR

theorem integral_conj_kernel {R : ℝ} (hR : 0 < R) (E : ℝ) :
    ∫ x in R⁻¹..R, E / (x ^ 2 + E ^ 2) = Real.pi / 2 - defect R E := by
  rw [intervalIntegral.integral_eq_sub_of_hasDerivAt (f := fun x => -Real.arctan (E * x⁻¹)) (fun x hx => ?_)
    ((continuousOn_conj E).mono (uIcc_inv_subset hR)).intervalIntegrable]
  --> ⊢ -Real.arctan (E * R⁻¹) - -Real.arctan (E * R⁻¹⁻¹) = Real.pi / 2 - defect R E
  · rw [defect, inv_inv, sub_sub_cancel, neg_sub_neg]
  --> x : ℝ;  hx : x ∈ uIcc R⁻¹ R  ⊢ HasDerivAt (fun x => -Real.arctan (E * x⁻¹)) (E / (x ^ 2 + E ^ 2)) x
  · have h : 0 < x := uIcc_inv_subset hR hx
    refine ((hasDerivAt_inv h.ne').const_mul E).arctan.neg.congr_deriv ?_
    --> ⊢ -(1 / (1 + (E * x⁻¹) ^ 2) * (E * -(x ^ 2)⁻¹)) = E / (x ^ 2 + E ^ 2)
    field_simp

/-! ### The spectral measure of an approximate solution -/

/-- `ApproxData` in terms of the spectral measure `ν`, the odd part `-S` of the cross correlation,
and the Laplace transform `F` of `S`. -/
structure Approx (T δ e : ℝ) (ν : Measure ℝ) (S F : ℝ → ℝ) : Prop where
  prob : IsProbabilityMeasure ν
  ground : ∫ E, negp E ∂ν ≤ δ + δ
  dyson : ∀ t, |t| ≤ T → |(cf ν t).re - 1 + ∫ r in (0 : ℝ)..t, memory 4 96 (cf ν) r| ≤ δ
  cross : ∀ t, |t| ≤ T → |S t - memory 2 24 (cf ν) t| ≤ δ
  bdd : ∀ t, |S t| ≤ 11
  lap : ∀ x, 0 < x → HasLap x S (F x)
  cont : ContinuousOn F (Ioi 0)
  energy : ∀ R, 0 < R → |(∫ x in R⁻¹..R, F x) - e * Real.pi| ≤ Real.pi / 2 * δ + 11 * √(∫ E, defect R E ^ 2 ∂ν)

section Finite

variable {ι : Type} [Fintype ι] {E : ι → ℝ} {z u : ι → ℂ} {T δ e : ℝ}

def spec (E : ι → ℝ) (u : ι → ℂ) : Measure ℝ := ∑ p, ENNReal.ofReal (‖u p‖ ^ 2) • Measure.dirac (E p)

theorem integral_spec {G : Type} [NormedAddCommGroup G] [NormedSpace ℝ G] [CompleteSpace G] (f : ℝ → G) :
    ∫ y, f y ∂spec E u = ∑ p, ‖u p‖ ^ 2 • f (E p) := by
  rw [spec, integral_finsetSum_measure fun p _ => (integrable_dirac enorm_lt_top).smul_measure ENNReal.ofReal_ne_top]
  --> ⊢ ∑ i, ∫ (a : ℝ), f a ∂ENNReal.ofReal (‖u i‖ ^ 2) • Measure.dirac (E i) = ∑ p, ‖u p‖ ^ 2 • f (E p)
  simp only [integral_smul_measure, integral_dirac, ENNReal.toReal_ofReal (sq_nonneg _)]

theorem cf_spec : cf (spec E u) = trigSum E u u := by
  ext t
  --> t : ℝ  ⊢ cf (spec E u) t = trigSum E u u t
  simp only [cf, integral_spec, trigSum, Complex.conj_mul', Complex.real_smul, Complex.ofReal_mul, Complex.ofReal_pow]

theorem prob_spec (h : ApproxData T δ e E z u) : IsProbabilityMeasure (spec E u) := by
  constructor
  --> ⊢ (spec E u) univ = 1
  simp only [spec, Measure.finsetSum_apply, Measure.smul_apply, measure_univ, smul_eq_mul, mul_one]
  --> ⊢ ∑ x, ENNReal.ofReal (‖u x‖ ^ 2) = 1
  rw [← ENNReal.ofReal_sum_of_nonneg fun p _ => sq_nonneg _, h.unit, ENNReal.ofReal_one]

theorem ground_spec (h : ApproxData T δ e E z u) : ∫ y, negp y ∂spec E u ≤ δ + δ := by
  have hδ : 0 ≤ δ := (abs_nonneg _).trans h.energy
  refine le_trans ?_ (add_le_add h.ground (one_mul δ).le)
  --> ⊢ ∫ (y : ℝ), negp y ∂spec E u ≤ ∑ p with E p ≤ -δ, ‖u p‖ ^ 2 + 1 * δ
  rw [integral_spec, ← h.unit, Finset.sum_mul, Finset.sum_filter, ← Finset.sum_add_distrib]
  --> ⊢ ∑ p, ‖u p‖ ^ 2 • negp (E p) ≤ ∑ x, ((if E x ≤ -δ then ‖u x‖ ^ 2 else 0) + ‖u x‖ ^ 2 * δ)
  refine Finset.sum_le_sum fun p _ => ?_
  --> p : ι;  x✝ : p ∈ Finset.univ
  --> ⊢ ‖u p‖ ^ 2 • negp (E p) ≤ (if E p ≤ -δ then ‖u p‖ ^ 2 else 0) + ‖u p‖ ^ 2 * δ
  split_ifs with hp
  --> hp : E p ≤ -δ  ⊢ ‖u p‖ ^ 2 • negp (E p) ≤ ‖u p‖ ^ 2 + ‖u p‖ ^ 2 * δ
  · exact le_add_of_le_of_nonneg (mul_le_of_le_one_right (sq_nonneg _) (min_le_left _ _)) (by positivity)
  --> hp : ¬E p ≤ -δ  ⊢ ‖u p‖ ^ 2 • negp (E p) ≤ 0 + ‖u p‖ ^ 2 * δ
  · rw [zero_add]
    --> ⊢ ‖u p‖ ^ 2 • negp (E p) ≤ ‖u p‖ ^ 2 * δ
    exact mul_le_mul_of_nonneg_left (min_le_of_right_le (max_le hδ (neg_le.1 (le_of_not_ge hp)))) (sq_nonneg _)

theorem cauchy_spec (h : ApproxData T δ e E z u) (f : ℝ → ℝ) :
    |∑ p, (starRingEnd ℂ (z p) * u p).im * f (E p)| ≤ 11 * √(∫ y, f y ^ 2 ∂spec E u) :=
  calc _ ≤ ∑ p, ‖z p‖ * (‖u p‖ * |f (E p)|) := by
        refine (Finset.abs_sum_le_sum_abs _ _).trans (Finset.sum_le_sum fun p _ => ?_)
        --> p : ι;  x✝ : p ∈ Finset.univ
        --> ⊢ |((starRingEnd ℂ) (z p) * u p).im * f (E p)| ≤ ‖z p‖ * (‖u p‖ * |f (E p)|)
        rw [abs_mul, ← mul_assoc, ← Complex.norm_conj, ← norm_mul]
        --> ⊢ |((starRingEnd ℂ) (z p) * u p).im| * |f (E p)| ≤ ‖(starRingEnd ℂ) (z p) * u p‖ * |f (E p)|
        exact mul_le_mul_of_nonneg_right (Complex.abs_im_le_norm _) (abs_nonneg _)
    _ ≤ _ := by
        refine (Real.sum_mul_le_sqrt_mul_sqrt _ _ _).trans ?_
        --> ⊢ √(∑ i, ‖z i‖ ^ 2) * √(∑ i, (‖u i‖ * |f (E i)|) ^ 2) ≤ 11 * √(∫ (y : ℝ), f y ^ 2 ∂spec E u)
        simp only [integral_spec, mul_pow, sq_abs, smul_eq_mul]
        --> ⊢ √(∑ i, ‖z i‖ ^ 2) * √(∑ x, ‖u x‖ ^ 2 * f (E x) ^ 2) ≤ 11 * √(∑ x, ‖u x‖ ^ 2 * f (E x) ^ 2)
        exact mul_le_mul_of_nonneg_right
          (Real.sqrt_le_iff.2 ⟨by norm_num, h.bounded.trans (by norm_num)⟩) (Real.sqrt_nonneg _)

theorem cross_spec (h : ApproxData T δ e E z u) (t : ℝ) (ht : |t| ≤ T) :
    |∑ p, (starRingEnd ℂ (z p) * u p).im * Real.sin (t * E p) - memory 2 24 (cf (spec E u)) t| ≤ δ := by
  have h1 := h.cross t ht
  --> h1 : |(trigSum E z u t).re + memory 2 24 (trigSum E u u) t| ≤ δ
  have h2 := h.cross (-t) ((abs_neg t).trans_le ht)
  --> h2 : |(trigSum E z u (-t)).re + memory 2 24 (trigSum E u u) (-t)| ≤ δ
  have h3 : (trigSum E z u (-t)).re - (trigSum E z u t).re =
      2 * ∑ p, (starRingEnd ℂ (z p) * u p).im * Real.sin (t * E p) := by
    simp only [trigSum, Complex.re_sum, ← Finset.sum_sub_distrib, Finset.mul_sum]
    --> ⊢ ∑ x, (((starRingEnd ℂ) (z x) * u x * Complex.exp (↑(-t) * ↑(E x) * Complex.I)).re - ((starRingEnd ℂ) (z x) * u x * Complex.exp (↑t * ↑(E x) * Complex.I)).re) = ∑ i, 2 * (((starRingEnd ℂ) (z i) * u i).im * Real.sin (t * E i))
    refine Finset.sum_congr rfl fun p _ => ?_
    --> p : ι;  x✝ : p ∈ Finset.univ
    --> ⊢ ((starRingEnd ℂ) (z p) * u p * Complex.exp (↑(-t) * ↑(E p) * Complex.I)).re - ((starRingEnd ℂ) (z p) * u p * Complex.exp (↑t * ↑(E p) * Complex.I)).re = 2 * (((starRingEnd ℂ) (z p) * u p).im * Real.sin (t * E p))
    generalize starRingEnd ℂ (z p) * u p = c
    --> c : ℂ  ⊢ (c * …).re - (c * …).re = 2 * (c.im * Real.sin (t * E p))
    simp only [← Complex.ofReal_mul, Complex.mul_re, Complex.exp_ofReal_mul_I_re, Complex.exp_ofReal_mul_I_im,
      neg_mul, Real.cos_neg, Real.sin_neg]
    --> ⊢ c.re * Real.cos (t * E p) - c.im * -Real.sin (t * E p) - (c.re * Real.cos (t * E p) - c.im * Real.sin (t * E p)) = 2 * (c.im * Real.sin (t * E p))
    ring
  rw [← cf_spec] at h1 h2
  --> h1 : |(trigSum E z u t).re + memory 2 24 (cf (spec E u)) t| ≤ δ
  --> h2 : |(trigSum E z u (-t)).re + memory 2 24 (cf (spec E u)) (-t)| ≤ δ
  rw [memory_neg] at h2
  --> h2 : |(trigSum E z u (-t)).re + -memory 2 24 (cf (spec E u)) t| ≤ δ
  rw [abs_le] at h1 h2 ⊢
  --> h1 : -δ ≤ … ∧ (trigSum E z u t).re + memory 2 24 (cf (spec E u)) t ≤ δ
  --> h2 : -δ ≤ … ∧ (trigSum E z u (-t)).re + -memory 2 24 (cf (spec E u)) t ≤ δ
  --> ⊢ -δ ≤ … ∧ ∑ p, ((starRingEnd ℂ) (z p) * u p).im * Real.sin (t * E p) - memory 2 24 (cf (spec E u)) t ≤ δ
  exact ⟨by linarith only [h1.2, h2.1, h3], by linarith only [h1.1, h2.2, h3]⟩

theorem exists_approx (h : ApproxSol T δ e) : ∃ ν S F, Approx T δ e ν S F := by
  obtain ⟨ι, _, E, z, u, h⟩ := h
  --> ι : Type;  w✝ : Fintype ι;  E : ι → ℝ;  z u : ι → ℂ;  h : ApproxData T δ e E z u
  refine ⟨spec E u, _, fun x => ∑ p, (starRingEnd ℂ (z p) * u p).im * (E p / (x ^ 2 + E p ^ 2)),
    prob_spec h, ground_spec h, by rw [cf_spec]; exact h.dyson, cross_spec h, fun t => ?_,
    fun x hx => HasLap.sum fun p => (hasLap_sin hx _).const_mul _,
    continuousOn_finsetSum _ fun p _ => continuousOn_const.mul (continuousOn_conj _), fun R hR => ?_⟩
  --> t : ℝ  ⊢ |∑ p, ((starRingEnd ℂ) (z p) * u p).im * Real.sin (t * E p)| ≤ 11
  · refine (cauchy_spec h fun y => Real.sin (t * y)).trans
      (mul_le_of_le_one_right (by norm_num) (Real.sqrt_le_one.2 ?_))
    --> ⊢ ∫ (y : ℝ), Real.sin (t * y) ^ 2 ∂spec E u ≤ 1
    rw [integral_spec, ← h.unit]
    --> ⊢ ∑ p, ‖u p‖ ^ 2 • Real.sin (t * E p) ^ 2 ≤ ∑ p, ‖u p‖ ^ 2
    exact Finset.sum_le_sum fun p _ => mul_le_of_le_one_right (sq_nonneg _) (Real.sin_sq_le_one _)
  --> R : ℝ;  hR : 0 < R
  --> ⊢ |(∫ (x : ℝ) in R⁻¹..R, ∑ p, ((starRingEnd ℂ) (z p) * u p).im * (E p / (x ^ 2 + E p ^ 2))) - e * Real.pi| ≤ Real.pi / 2 * δ + 11 * √(∫ (E : ℝ), defect R E ^ 2 ∂spec E u)
  · refine le_trans ?_ (add_le_add (mul_le_mul (abs_of_pos Real.pi_div_two_pos).le h.energy (abs_nonneg _)
      Real.pi_div_two_pos.le) (cauchy_spec h (defect R)))
    --> ⊢ … ≤ |Real.pi / 2| * |(trigSum E z u 0).im - 2 * e| + |∑ p, ((starRingEnd ℂ) (z p) * u p).im * defect R (E p)|
    rw [← abs_mul, intervalIntegral.integral_finsetSum fun p _ =>
      ((continuousOn_conj _).mono (uIcc_inv_subset hR)).intervalIntegrable.const_mul _]
    --> ⊢ |(∑ i, ∫ (x : ℝ) in R⁻¹..R, ((starRingEnd ℂ) (z i) * u i).im * (E i / (x ^ 2 + E i ^ 2))) - e * Real.pi| ≤ |Real.pi / 2 * ((trigSum E z u 0).im - 2 * e)| + …
    refine (congrArg abs ?_).trans_le (abs_sub _ _)
    --> ⊢ (∑ i, ∫ (x : ℝ) in R⁻¹..R, ((starRingEnd ℂ) (z i) * u i).im * (E i / (x ^ 2 + E i ^ 2))) - e * Real.pi = Real.pi / 2 * ((trigSum E z u 0).im - 2 * e) - ∑ p, ((starRingEnd ℂ) (z p) * u p).im * defect R (E p)
    simp only [intervalIntegral.integral_const_mul, integral_conj_kernel hR, mul_sub, Finset.sum_sub_distrib,
      ← Finset.sum_mul, trigSum, Complex.ofReal_zero, zero_mul, Complex.exp_zero, mul_one, Complex.im_sum]
    --> ⊢ (∑ i, ((starRingEnd ℂ) (z i) * u i).im) * (Real.pi / 2) - ∑ x, ((starRingEnd ℂ) (z x) * u x).im * defect R (E x) - e * Real.pi = Real.pi / 2 * ∑ i, ((starRingEnd ℂ) (z i) * u i).im - Real.pi / 2 * (2 * e) - …
    ring

end Finite

/-! ### General facts about measures -/

section Measure

variable {μ : Measure ℝ} {ν : ℕ → Measure ℝ} {x : ℝ}

theorem measurable_sti [SFinite μ] : Measurable (sti μ) :=
  (StronglyMeasurable.integral_prod_right (f := fun x E : ℝ => x / (x ^ 2 + E ^ 2))
    (Measurable.stronglyMeasurable (by fun_prop))).measurable

variable [IsProbabilityMeasure μ] [∀ k, IsProbabilityMeasure (ν k)]

theorem measurable_mem (a b : ℝ) : Measurable (mem a b μ) :=
  measurable_sti.mul ((measurable_sti.const_mul a).add (measurable_sti.const_mul b))

theorem markov {f : ℝ → ℝ} {c : ℝ} {s : Set ℝ} (hf : Integrable f μ) (h0 : ∀ E, 0 ≤ f E) (hc : 0 < c)
    (hs : ∀ E ∈ s, c⁻¹ ≤ f E) : μ.real s ≤ c * ∫ E, f E ∂μ :=
  (measureReal_mono hs).trans ((inv_mul_le_iff₀ hc).1 (mul_meas_ge_le_integral_of_nonneg (ae_of_all _ h0) hf _))

theorem tail_le (hx : 0 < x) : μ.real {E | x ≤ |E|} ≤ 2 * x * (x⁻¹ - sti μ x) := by
  have hi := integrable_of_bdd μ (continuous_kernel hx) (abs_kernel_le hx)
  --> hi : Integrable (fun E => x / (x ^ 2 + E ^ 2)) μ
  refine (markov (c := 2 * x) ((integrable_const x⁻¹).sub hi)
    (fun E => sub_nonneg.2 (le_of_abs_le (abs_kernel_le hx E))) (by positivity) fun E hE => ?_).trans_eq ?_
  --> E : ℝ;  hE : E ∈ {E | x ≤ |E|}  ⊢ (2 * x)⁻¹ ≤ ((fun x_1 => x⁻¹) - fun E => x / (x ^ 2 + E ^ 2)) E
  · calc (2 * x)⁻¹ = x⁻¹ - x / (x ^ 2 + x ^ 2) := by field_simp; /-> ⊢ 1 + 1 = 2 * (1 + 1 - 1) -/ norm_num
      _ ≤ x⁻¹ - x / (x ^ 2 + |E| ^ 2) := by gcongr; /-> ⊢ x ≤ |E| -/ exact hE
      _ = _ := by rw [sq_abs]; /-> ⊢ x⁻¹ - x / (x ^ 2 + E ^ 2) = ((fun x_1 => x⁻¹) - fun E => x / (x ^ 2 + E ^ 2)) E -/ rfl
  --> ⊢ 2 * x * ∫ (E : ℝ), ((fun x_1 => x⁻¹) - fun E => x / (x ^ 2 + E ^ 2)) E ∂μ = 2 * x * (x⁻¹ - sti μ x)
  · rw [integral_sub' (integrable_const _) hi, integral_const, probReal_univ, one_smul, sti]

theorem no_atom (h : ∀ x, 0 < x → sti μ x ≤ 1) : ∀ᵐ E ∂μ, E ≠ 0 := by
  rw [ae_iff, ← measureReal_eq_zero_iff]
  --> ⊢ μ.real {a | ¬a ≠ 0} = 0
  refine le_antisymm (le_of_forall_gt_imp_ge_of_dense fun x hx => ?_) measureReal_nonneg
  --> x : ℝ;  hx : 0 < x  ⊢ μ.real {a | ¬a ≠ 0} ≤ x
  refine (markov (integrable_of_bdd μ (continuous_kernel hx) (abs_kernel_le hx)) (fun E => by positivity) hx
    fun E hE => ?_).trans (mul_le_of_le_one_right hx.le (h x hx))
  --> E : ℝ;  hE : E ∈ {a | ¬a ≠ 0}  ⊢ x⁻¹ ≤ x / (x ^ 2 + E ^ 2)
  rw [not_not.1 hE, sq, sq, mul_zero, add_zero, div_self_mul_self']

theorem WeakLim.tendsto_cf (h : WeakLim ν μ) (t : ℝ) : Tendsto (fun k => cf (ν k) t) atTop (𝓝 (cf μ t)) := by
  have h1 := h (fun E => Real.cos (t * E)) 1 (by fun_prop) fun E => Real.abs_cos_le_one _
  --> h1 : Tendsto (fun k => ∫ (E : ℝ), Real.cos (t * E) ∂ν k) atTop (𝓝 (∫ (E : ℝ), Real.cos (t * E) ∂μ))
  have h2 := h (fun E => Real.sin (t * E)) 1 (by fun_prop) fun E => Real.abs_sin_le_one _
  --> h2 : Tendsto (fun k => ∫ (E : ℝ), Real.sin (t * E) ∂ν k) atTop (𝓝 (∫ (E : ℝ), Real.sin (t * E) ∂μ))
  simpa only [← cf_re, ← cf_im, Complex.re_add_im] using h1.ofReal.add (h2.ofReal.mul_const Complex.I)

theorem tendsto_sti (h : ∀ t, Tendsto (fun k => cf (ν k) t) atTop (𝓝 (cf μ t))) (hx : 0 < x) :
    Tendsto (fun k => sti (ν k) x) atTop (𝓝 (sti μ x)) :=
  HasLap.tendsto (fun k => hasLap_cf (ν k) hx) (hasLap_cf μ hx) (hasLap_one hx)
    (fun _ t _ => (Complex.abs_re_le_norm _).trans (norm_cf_le _ t))
    fun t => (Complex.continuous_re.tendsto _).comp (h t)

theorem WeakLim.tendsto_mem (h : WeakLim ν μ) (a b : ℝ) (hx : 0 < x) :
    Tendsto (fun k => mem a b (ν k) x) atTop (𝓝 (mem a b μ x)) := by
  have h1 := tendsto_sti h.tendsto_cf hx
  --> h1 : Tendsto (fun k => sti (ν k) x) atTop (𝓝 (sti μ x))
  refine h1.mul ((h1.const_mul a).add ((tendsto_sti (fun t => ?_) hx).const_mul b))
  --> t : ℝ  ⊢ Tendsto (fun k => cf (ν k ∗ ν k ∗ ν k) t) atTop (𝓝 (cf (μ ∗ μ ∗ μ) t))
  simp only [cf_conv, ← pow_three]
  --> ⊢ Tendsto (fun k => cf (ν k) t ^ 3) atTop (𝓝 (cf μ t ^ 3))
  exact (h.tendsto_cf t).pow 3

theorem tendsto_integral_defect (h : ∀ᵐ E ∂μ, 0 < E) :
    Tendsto (fun R => 11 * √(∫ E, defect R E ^ 2 ∂μ)) atTop (𝓝 0) := by
  have := (tendsto_integral_filter_of_dominated_convergence _
    (.of_forall fun R => (continuous_defect_sq R).aestronglyMeasurable)
    (.of_forall fun R => ae_of_all μ (abs_defect_sq_le R)) (integrable_const _)
    (h.mono fun E hE => (tendsto_defect hE).pow 2)).sqrt.const_mul 11
  --> this : Tendsto (fun x => 11 * √(∫ (a : ℝ), defect x a ^ 2 ∂μ)) atTop (𝓝 (11 * √(∫ (a : ℝ), 0 ^ 2 ∂μ)))
  rwa [sq, mul_zero, integral_zero, Real.sqrt_zero, mul_zero] at this

theorem integral_mem_eq {a b c : ℝ} (ha : 0 ≤ a) (hb : 0 ≤ b)
    (h : Tendsto (fun R => ∫ x in R⁻¹..R, mem a b μ x) atTop (𝓝 c)) : ∫ x in Ioi 0, mem a b μ x = c := by
  have hR := Real.tendsto_exp_atTop
  --> hR : Tendsto Real.exp atTop atTop
  have h0 (y : ℝ) := inv_pos.2 (Real.exp_pos y)
  --> h0 : ∀ (y : ℝ), 0 < (Real.exp y)⁻¹
  have hs (y : ℝ) : Ioc (Real.exp y)⁻¹ (Real.exp y) ⊆ Ioi 0 := fun x hx => (h0 y).trans hx.1
  have hc : AECover (volume.restrict (Ioi 0)) atTop fun y => Ioc (Real.exp y)⁻¹ (Real.exp y) :=
    (aecover_Ioi_of_Ioi hR.inv_tendsto_atTop).inter (aecover_Iic hR)
  refine hc.integral_eq_of_tendsto_of_nonneg_ae c
    (ae_restrict_of_forall_mem measurableSet_Ioi fun x hx => mem_nonneg μ ha hb hx) (fun y => ?_)
    ((h.comp hR).congr' ((eventually_ge_atTop 0).mono fun y hy => ?_))
  --> y : ℝ  ⊢ IntegrableOn (mem a b μ) (Ioc (Real.exp y)⁻¹ (Real.exp y)) (volume.restrict (Ioi 0))
  · refine (IntegrableOn.of_bound measure_Ioc_lt_top (measurable_mem a b).aestronglyMeasurable
      ((a + b) / (Real.exp y)⁻¹ ^ 2) (ae_restrict_of_forall_mem measurableSet_Ioc fun x hx => ?_))
    --> x : ℝ;  hx : x ∈ Ioc (Real.exp y)⁻¹ (Real.exp y)  ⊢ ‖mem a b μ x‖ ≤ (a + b) / (Real.exp y)⁻¹ ^ 2
    rw [Real.norm_of_nonneg (mem_nonneg μ ha hb (hs y hx))]
    --> ⊢ mem a b μ x ≤ (a + b) / (Real.exp y)⁻¹ ^ 2
    refine (mem_le μ ha hb (hs y hx)).trans ?_
    --> ⊢ (a + b) / x ^ 2 ≤ (a + b) / (Real.exp y)⁻¹ ^ 2
    gcongr
    --> ⊢ (Real.exp y)⁻¹ ≤ x
    exact hx.1.le
  --> y : ℝ;  hy : 0 ≤ y
  --> ⊢ ((fun R => ∫ (x : ℝ) in R⁻¹..R, mem a b μ x) ∘ Real.exp) y = (fun n => ∫ (x : ℝ) in Ioc (Real.exp n)⁻¹ (Real.exp n), mem a b μ x ∂volume.restrict (Ioi 0)) y
  · have h1 := Real.one_le_exp hy
    --> h1 : 1 ≤ Real.exp y
    simp only [Measure.restrict_restrict_of_subset (hs y)]
    --> ⊢ … = ∫ (x : ℝ) in Ioc (Real.exp y)⁻¹ (Real.exp y), mem a b μ x
    exact intervalIntegral.integral_of_le ((inv_le_one_of_one_le₀ h1).trans h1)

end Measure

/-! ### Passing to the limit -/

structure Seq (T δ : ℕ → ℝ) (e : ℝ) (ν : ℕ → Measure ℝ) (S F : ℕ → ℝ → ℝ) : Prop where
  time : Tendsto T atTop atTop
  error : Tendsto δ atTop (𝓝 0)
  approx : ∀ k, Approx (T k) (δ k) e (ν k) (S k) (F k)

theorem Approx.norm_le {T δ e x : ℝ} {ν : Measure ℝ} {S F : ℝ → ℝ} (h : Approx T δ e ν S F) (hx : 0 < x) :
    ‖F x‖ ≤ 11 * x⁻¹ := by
  rw [← (h.lap x hx).eq, ← (hasLap_const hx 11).eq]
  --> ⊢ ‖∫ (t : ℝ) in Ioi 0, Real.exp (-x * t) * S t‖ ≤ ∫ (t : ℝ) in Ioi 0, Real.exp (-x * t) * 11
  refine norm_integral_le_of_norm_le (hasLap_const hx 11).int (ae_of_all _ fun t => ?_)
  --> t : ℝ  ⊢ ‖Real.exp (-x * t) * S t‖ ≤ Real.exp (-x * t) * 11
  rw [Real.norm_eq_abs, abs_mul, Real.abs_exp]
  --> ⊢ Real.exp (-x * t) * |S t| ≤ Real.exp (-x * t) * 11
  exact mul_le_mul_of_nonneg_left (h.bdd t) (Real.exp_pos _).le

variable {T δ : ℕ → ℝ} {e x : ℝ} {μ : Measure ℝ} {ν : ℕ → Measure ℝ} {S F : ℕ → ℝ → ℝ}

theorem Seq.tendsto_zero (h : Seq T δ e ν S F) {f : ℕ → ℝ → ℝ} (hf : ∀ k t, |t| ≤ T k → |f k t| ≤ δ k) (t : ℝ) :
    Tendsto (fun k => f k t) atTop (𝓝 0) :=
  squeeze_zero_norm' ((h.time.eventually_ge_atTop |t|).mono fun k => hf k t) h.error

variable [∀ k, IsProbabilityMeasure (ν k)]

theorem Seq.tendsto_dyson (h : Seq T δ e ν S F) (hx : 0 < x) :
    Tendsto (fun k => sti (ν k) x - x⁻¹ + mem 4 96 (ν k) x * x⁻¹) atTop (𝓝 0) := by
  refine HasLap.tendsto
    (fun k => ((hasLap_cf (ν k) hx).sub (hasLap_one hx)).add ((hasLap_memory (ν k) 4 96 hx).integral hx))
    (hasLap_zero x) ((hasLap_const hx (1 + |1|)).add (((hasLap_id hx).const_mul (4 + 96)).integral hx))
    (fun k t ht => (abs_add_le _ _).trans (add_le_add ?_ ?_)) (h.tendsto_zero fun k => (h.approx k).dyson)
  --> k : ℕ;  t : ℝ;  ht : 0 < t  ⊢ |(cf (ν k) t).re - 1| ≤ 1 + |1|
  · exact (abs_sub _ _).trans (add_le_add ((Complex.abs_re_le_norm _).trans (norm_cf_le _ t)) le_rfl)
  --> k : ℕ;  t : ℝ;  ht : 0 < t
  --> ⊢ |∫ (s : ℝ) in 0..t, memory 4 96 (cf (ν k)) s| ≤ ∫ (s : ℝ) in 0..t, (4 + 96) * s
  · exact intervalIntegral.norm_integral_le_of_norm_le (E := ℝ) ht.le
      (ae_of_all _ fun r hr => abs_memory_le _ (by norm_num) (by norm_num) hr.1.le)
      (Continuous.intervalIntegrable (by fun_prop) _ _)

theorem Seq.tight (h : Seq T δ e ν S F) (ε : ℝ) (hε : 0 < ε) :
    ∃ R, ∀ᶠ k in atTop, (ν k).real {E | R ≤ |E|} ≤ ε := by
  obtain ⟨R, hR, hRε⟩ : ∃ R : ℝ, 0 < R ∧ 202 / R ^ 2 ≤ ε := ((eventually_gt_atTop 0).and
    ((tendsto_const_nhds.div_atTop (tendsto_pow_atTop two_ne_zero)).eventually_le_const hε)).exists
  refine ⟨R, ((h.tendsto_dyson hR).eventually_const_le (u := -(1 / R ^ 2 * R⁻¹))
    (neg_neg_of_pos (by positivity))).mono fun k hk => (tail_le hR).trans (le_trans ?_ hRε)⟩
  --> k : ℕ;  hk : -(1 / R ^ 2 * R⁻¹) ≤ sti (ν k) R - R⁻¹ + mem 4 96 (ν k) R * R⁻¹
  --> ⊢ 2 * R * (R⁻¹ - sti (ν k) R) ≤ 202 / R ^ 2
  have := mul_le_mul_of_nonneg_right (mem_le (a := 4) (b := 96) (ν k) (by norm_num) (by norm_num) hR)
    (inv_pos.2 hR).le
  --> this : mem 4 96 (ν k) R * R⁻¹ ≤ (4 + 96) / R ^ 2 * R⁻¹
  calc _ ≤ 2 * R * (1 / R ^ 2 * R⁻¹ + (4 + 96) / R ^ 2 * R⁻¹) :=
        mul_le_mul_of_nonneg_left (by linarith only [hk, this]) (by positivity)
    _ = _ := by field_simp; /-> ⊢ 2 * (1 + (4 + 96)) = 202 -/ norm_num

variable [IsProbabilityMeasure μ]

theorem Seq.dyson (h : Seq T δ e ν S F) (hμ : WeakLim ν μ) (hx : 0 < x) :
    sti μ x * (x + (4 * sti μ x + 96 * sti (μ ∗ (μ ∗ μ)) x)) = 1 := by
  have := tendsto_nhds_unique (h.tendsto_dyson hx)
    (((tendsto_sti hμ.tendsto_cf hx).sub_const _).add ((hμ.tendsto_mem 4 96 hx).mul_const _))
  --> this : 0 = sti μ x - x⁻¹ + mem 4 96 μ x * x⁻¹
  rw [mul_add, ← mem]
  --> ⊢ sti μ x * x + mem 4 96 μ x = 1
  linear_combination (-x) * this + (1 - mem 4 96 μ x) * mul_inv_cancel₀ hx.ne'

theorem Seq.pos (h : Seq T δ e ν S F) (hμ : WeakLim ν μ) : ∀ᵐ E ∂μ, 0 < E := by
  have h1 := le_of_tendsto_of_tendsto' (hμ _ _ continuous_negp abs_negp_le) (h.error.add h.error)
    fun k => (h.approx k).ground
  --> h1 : ∫ (E : ℝ), negp E ∂μ ≤ 0 + 0
  have h2 := (integral_eq_zero_iff_of_nonneg negp_nonneg (integrable_of_bdd μ continuous_negp abs_negp_le)).1
    ((h1.trans_eq (add_zero 0)).antisymm (integral_nonneg negp_nonneg))
  --> h2 : negp =ᵐ[μ] 0
  have h3 (x : ℝ) (hx : 0 < x) : sti μ x ≤ 1 := by
    refine le_of_not_gt fun h4 => (h.dyson hμ hx).not_gt (one_lt_mul_of_lt_of_le h4 ?_)
    --> h4 : 1 < sti μ x  ⊢ 1 ≤ x + (4 * sti μ x + 96 * sti (μ ∗ μ ∗ μ) x)
    linarith only [hx, h4, sti_nonneg (μ ∗ (μ ∗ μ)) hx]
  filter_upwards [h2, no_atom h3] with E hE h0
  --> E : ℝ;  hE : negp E = 0 E;  h0 : E ≠ 0
  exact h0.lt_or_gt.resolve_left fun h4 => hE.not_gt (lt_min one_pos (lt_max_of_lt_right (neg_pos.2 h4)))

theorem Seq.tendsto_cross (h : Seq T δ e ν S F) (hμ : WeakLim ν μ) (hx : 0 < x) :
    Tendsto (fun k => F k x) atTop (𝓝 (mem 2 24 μ x)) := by
  have := HasLap.tendsto (fun k => ((h.approx k).lap x hx).sub (hasLap_memory (ν k) 2 24 hx))
    (hasLap_zero x) ((hasLap_const hx 11).add ((hasLap_id hx).const_mul (2 + 24)))
    (fun k t ht => (abs_sub _ _).trans
      (add_le_add ((h.approx k).bdd t) (abs_memory_le _ (by norm_num) (by norm_num) ht.le)))
    (h.tendsto_zero fun k => (h.approx k).cross)
  --> this : Tendsto (fun k => F k x - mem 2 24 (ν k) x) atTop (𝓝 0)
  simpa only [sub_add_cancel, zero_add] using this.add (hμ.tendsto_mem 2 24 hx)

theorem Seq.energy_le (h : Seq T δ e ν S F) (hμ : WeakLim ν μ) {R : ℝ} (hR : 0 < R) :
    |(∫ x in R⁻¹..R, mem 2 24 μ x) - e * Real.pi| ≤ 11 * √(∫ E, defect R E ^ 2 ∂μ) := by
  have hs := uIoc_subset_uIcc.trans (uIcc_inv_subset hR)
  --> hs : uIoc R⁻¹ R ⊆ Ioi 0
  have h1 : Tendsto (fun k => ∫ x in R⁻¹..R, F k x) atTop (𝓝 (∫ x in R⁻¹..R, mem 2 24 μ x)) :=
    intervalIntegral.tendsto_integral_filter_of_dominated_convergence (fun x => 11 * x⁻¹)
      (.of_forall fun k => ((h.approx k).cont.mono hs).aestronglyMeasurable measurableSet_uIoc)
      (.of_forall fun k => ae_of_all _ fun x hx => (h.approx k).norm_le (hs hx))
      (continuousOn_const.mul (continuousOn_id.inv₀ fun x hx => ne_of_gt (uIcc_inv_subset hR hx))).intervalIntegrable
      (ae_of_all _ fun x hx => h.tendsto_cross hμ (hs hx))
  have := le_of_tendsto_of_tendsto' (h1.sub_const _).abs
    ((h.error.const_mul _).add ((hμ _ _ (continuous_defect_sq R) (abs_defect_sq_le R)).sqrt.const_mul _))
    fun k => (h.approx k).energy R hR
  --> this : |(∫ (x : ℝ) in R⁻¹..R, mem 2 24 μ x) - e * Real.pi| ≤ Real.pi / 2 * 0 + 11 * √(∫ (E : ℝ), defect R E ^ 2 ∂μ)
  rwa [mul_zero, zero_add] at this

theorem Seq.sdData (h : Seq T δ e ν S F) (hμ : WeakLim ν μ) : SDData e μ := by
  refine ⟨inferInstance, h.pos hμ, fun x => h.dyson hμ,
    eq_div_of_mul_eq Real.pi_ne_zero (integral_mem_eq (by norm_num) (by norm_num) ?_).symm⟩
  --> ⊢ Tendsto (fun R => ∫ (x : ℝ) in R⁻¹..R, mem 2 24 μ x) atTop (𝓝 (e * Real.pi))
  exact tendsto_sub_nhds_zero_iff.1 (squeeze_zero_norm'
    ((eventually_gt_atTop 0).mono fun R => h.energy_le hμ) (tendsto_integral_defect (h.pos hμ)))

end

end SYK.Lim

namespace SYK

open Filter

theorem isSD_of_approx {e : ℝ} (h : ∀ T δ : ℝ, 0 < T → 0 < δ → ApproxSol T δ e) : IsSD e := by
  choose ν S F hν using fun k : ℕ => Lim.exists_approx (h (k + 1) (k + 1)⁻¹ (by positivity) (by positivity))
  --> ν : ℕ → MeasureTheory.Measure ℝ;  S F : ℕ → ℝ → ℝ
  --> hν : ∀ (k : ℕ), Lim.Approx (↑k + 1) (↑k + 1)⁻¹ e (ν k) (S k) (F k)
  have (k : ℕ) := (hν k).prob
  --> this : ∀ (k : ℕ), MeasureTheory.IsProbabilityMeasure (ν k)
  have hT := tendsto_atTop_add_const_right atTop (1 : ℝ) tendsto_natCast_atTop_atTop
  --> hT : Tendsto (fun x => ↑x + 1) atTop atTop
  have hδ := hT.inv_tendsto_atTop
  --> hδ : Tendsto (fun x => ↑x + 1)⁻¹ atTop (nhds 0)
  obtain ⟨φ, μ, hφ, _, hμ⟩ := Lim.exists_weakLim ν (Lim.Seq.tight ⟨hT, hδ, hν⟩)
  --> φ : ℕ → ℕ;  μ : MeasureTheory.Measure ℝ;  hφ : Tendsto φ atTop atTop
  --> left✝ : MeasureTheory.IsProbabilityMeasure μ;  hμ : Lim.WeakLim (fun k => ν (φ k)) μ
  exact ⟨μ, Lim.Seq.sdData ⟨hT.comp hφ, hδ.comp hφ, fun k => hν (φ k)⟩ hμ⟩

end SYK

end

section -- S.VarPair


/-! Parseval's identity for the Laplace and Stieltjes transforms of measures on `(0, ∞)`. -/

set_option autoImplicit false

namespace SYK.Var

open MeasureTheory Set Filter Topology

/-- The integral of `f` over `(0, ∞)` is `a`. -/
structure HasInt (f : ℝ → ℝ) (a : ℝ) : Prop where
  int : Integrable f (volume.restrict (Ioi 0))
  eq : ∫ x in Ioi 0, f x = a

variable {a b c x E F : ℝ} {f g g' m m' : ℝ → ℝ}

protected theorem HasInt.congr (h : HasInt f a) (hf : ∀ x, f x = g x) (ha : a = b) : HasInt g b :=
  ha ▸ funext hf ▸ h

protected theorem HasInt.add (hf : HasInt f a) (hg : HasInt g b) : HasInt (fun x => f x + g x) (a + b) :=
  ⟨hf.int.add hg.int, by rw [integral_add hf.int hg.int, hf.eq, hg.eq]⟩

protected theorem HasInt.sub (hf : HasInt f a) (hg : HasInt g b) : HasInt (fun x => f x - g x) (a - b) :=
  ⟨hf.int.sub hg.int, by rw [integral_sub hf.int hg.int, hf.eq, hg.eq]⟩

protected theorem HasInt.const_mul (hf : HasInt f a) (c : ℝ) : HasInt (fun x => c * f x) (c * a) :=
  ⟨hf.int.const_mul c, by rw [integral_const_mul, hf.eq]⟩

protected theorem HasInt.scale (hf : HasInt f a) (hc : 0 < c) : HasInt (fun x => f (c * x)) (c⁻¹ * a) :=
  ⟨(integrableOn_Ioi_comp_mul_left_iff f 0 hc).2 (by rw [mul_zero]; /-> ⊢ IntegrableOn f (Ioi 0) volume -/ exact hf.int),
    by rw [integral_comp_mul_left_Ioi f 0 hc, mul_zero, hf.eq, smul_eq_mul]⟩

protected theorem HasInt.le (hf : HasInt f a) (hg : HasInt g b) (h : ∀ x, 0 < x → f x ≤ g x) : a ≤ b := by
  rw [← hf.eq, ← hg.eq]
  --> ⊢ ∫ (x : ℝ) in Ioi 0, f x ≤ ∫ (x : ℝ) in Ioi 0, g x
  exact integral_mono_ae hf.int hg.int (ae_restrict_of_forall_mem measurableSet_Ioi h)

/-- Measurable and nonnegative on `(0, ∞)`. -/
structure Pos (f : ℝ → ℝ) : Prop where
  meas : AEStronglyMeasurable f (volume.restrict (Ioi 0))
  nonneg : ∀ x, 0 < x → 0 ≤ f x

theorem Pos.ae (hf : Pos f) : 0 ≤ᵐ[volume.restrict (Ioi 0)] f :=
  ae_restrict_of_forall_mem measurableSet_Ioi hf.nonneg

protected theorem Pos.mul (hf : Pos f) (hg : Pos g) : Pos fun x => f x * g x :=
  ⟨hf.meas.mul hg.meas, fun x hx => mul_nonneg (hf.nonneg x hx) (hg.nonneg x hx)⟩

protected theorem Pos.pow (hf : Pos f) (k : ℕ) : Pos fun x => f x ^ k :=
  ⟨hf.meas.pow k, fun x hx => pow_nonneg (hf.nonneg x hx) k⟩

theorem Pos.hasInt (hf : Pos f) (hg : HasInt g b) (h : ∀ x, 0 < x → f x ≤ g x) : ∃ a, HasInt f a :=
  ⟨_, hg.int.mono' hf.meas (ae_restrict_of_forall_mem measurableSet_Ioi fun x hx =>
    (Real.norm_of_nonneg (hf.nonneg x hx)).trans_le (h x hx)), rfl⟩

theorem HasInt.lintegral (hf : HasInt f a) (h : ∀ x, 0 < x → 0 ≤ f x) :
    ∫⁻ x in Ioi 0, ENNReal.ofReal (f x) = ENNReal.ofReal a := by
  rw [← hf.eq, ofReal_integral_eq_lintegral_ofReal hf.int (ae_restrict_of_forall_mem measurableSet_Ioi h)]

theorem HasInt.transfer (h : HasInt f a) (hf : Pos f) (hg : Pos g) (hc : 0 ≤ c)
    (e : ∫⁻ x in Ioi 0, ENNReal.ofReal (g x) = ENNReal.ofReal c * ∫⁻ x in Ioi 0, ENNReal.ofReal (f x)) :
    HasInt g (c * a) := by
  rw [h.lintegral hf.nonneg, ← ENNReal.ofReal_mul hc] at e
  --> e : ∫⁻ (x : ℝ) in Ioi 0, ENNReal.ofReal (g x) = ENNReal.ofReal (c * a)
  refine ⟨⟨hg.meas, (hasFiniteIntegral_iff_ofReal hg.ae).2 (e.trans_lt ENNReal.ofReal_lt_top)⟩, ?_⟩
  --> ⊢ ∫ (x : ℝ) in Ioi 0, g x = c * a
  rw [integral_eq_lintegral_of_nonneg_ae hg.ae hg.meas, e,
    ENNReal.toReal_ofReal (mul_nonneg hc ((integral_nonneg_of_ae hf.ae).trans_eq h.eq))]

theorem hasInt_deriv (hc : ContinuousAt g 0) (hd : ∀ x, 0 < x → HasDerivAt g (f x) x)
    (h0 : ∀ x, 0 < x → 0 ≤ f x) (hl : Tendsto g atTop (𝓝 a)) : HasInt f (a - g 0) :=
  ⟨integrableOn_Ioi_deriv_of_nonneg hc.continuousWithinAt hd h0 hl,
    integral_Ioi_of_hasDerivAt_of_nonneg hc.continuousWithinAt hd h0 hl⟩

/-! ### Parseval's identity for point masses -/

theorem hasInt_exp (hE : 0 < E) : HasInt (fun τ => Real.exp (-(E * τ))) E⁻¹ :=
  HasInt.congr ⟨(Lim.hasLap_one hE).int, (Lim.hasLap_one hE).eq⟩ (fun τ => by rw [mul_one, neg_mul]) rfl

theorem hasDerivAt_arctan_div (hE : 0 < E) (x : ℝ) :
    HasDerivAt (fun x => Real.arctan (x / E)) (E / (x ^ 2 + E ^ 2)) x :=
  ((hasDerivAt_id' x).div_const E).arctan.congr_deriv (by field_simp; /-> ⊢ x ^ 2 + E ^ 2 = E ^ 2 + x ^ 2 -/ ring)

theorem tendsto_arctan_div (hE : 0 < E) : Tendsto (fun x => Real.arctan (x / E)) atTop (𝓝 (Real.pi / 2)) :=
  (Real.tendsto_arctan_atTop.mono_right nhdsWithin_le_nhds).comp (tendsto_id.atTop_div_const hE)

theorem hasInt_kernel (hE : 0 < E) (hF : 0 < F) :
    HasInt (fun x => x / (x ^ 2 + E ^ 2) * (x / (x ^ 2 + F ^ 2))) (Real.pi / 2 * (E + F)⁻¹) := by
  obtain ⟨Φ, hΦ⟩ : ∃ Φ : ℝ → ℝ, ∀ y, HasDerivAt Φ (1 + ((E - F) * y) ^ 2)⁻¹ y := by
    have : Continuous fun y : ℝ => (1 + ((E - F) * y) ^ 2)⁻¹ := .inv₀ (by fun_prop) fun y => by positivity
    exact ⟨_, fun y => (this.integral_hasStrictDerivAt 0 y).hasDerivAt⟩
  have h1 (x : ℝ) : HasDerivAt (fun x => Φ (x / (x * x + E * F)))
      ((E * F - x ^ 2) / ((x ^ 2 + E ^ 2) * (x ^ 2 + F ^ 2))) x := by
    have h := hasDerivAt_id' x
    --> h : HasDerivAt (fun x => x) 1 x
    refine ((hΦ _).comp x (h.fun_div ((h.fun_mul h).add_const (E * F)) (by rw [← sq]; positivity))).congr_deriv ?_
    --> ⊢ (1 + ((E - F) * (x / (x * x + E * F))) ^ 2)⁻¹ * ((1 * (x * x + E * F) - x * (1 * x + x * 1)) / (x * x + E * F) ^ 2) = (E * F - x ^ 2) / ((x ^ 2 + E ^ 2) * (x ^ 2 + F ^ 2))
    rw [← sq]
    --> ⊢ (1 + ((E - F) * (x / (x ^ 2 + E * F))) ^ 2)⁻¹ * ((1 * (x ^ 2 + E * F) - x * (1 * x + x * 1)) / (x ^ 2 + E * F) ^ 2) = …
    field_simp
    --> ⊢ (x ^ 2 + E * F - x ^ 2 * (1 + 1)) * (x ^ 2 + E ^ 2) * (x ^ 2 + F ^ 2) = ((x ^ 2 + E * F) ^ 2 + (E - F) ^ 2 * x ^ 2) * (E * F - x ^ 2)
    ring
  have h2 : Tendsto (fun x => x / (x * x + E * F)) atTop (𝓝 0) := by
    refine squeeze_zero_norm' ((eventually_gt_atTop 0).mono fun x hx => ?_) tendsto_inv_atTop_zero
    --> x : ℝ;  hx : 0 < x  ⊢ ‖x / (x * x + E * F)‖ ≤ x⁻¹
    rw [← sq, ← Real.sq_sqrt (mul_pos hE hF).le]
    --> ⊢ ‖x / (x ^ 2 + √(E * F) ^ 2)‖ ≤ x⁻¹
    exact Lim.abs_kernel_le hx _
  have h3 (x : ℝ) := ((((hasDerivAt_arctan_div hE x).fun_add (hasDerivAt_arctan_div hF x)).div_const
    (E + F)).fun_sub (h1 x)).div_const 2
  --> h3 : ∀ (x : ℝ), HasDerivAt (fun x => ((Real.arctan (x / E) + Real.arctan (x / F)) / (E + F) - Φ (x / (x * x + E * F))) / 2) (((E / (x ^ 2 + E ^ 2) + F / (x ^ 2 + F ^ 2)) / (E + F) - (E * F - x ^ 2) / ((x ^ 2 + E ^ 2) * (x ^ 2 + F ^ 2))) / 2) x
  refine (hasInt_deriv (h3 0).continuousAt (fun x _ => (h3 x).congr_deriv ?_) (fun x hx => ?_)
    (((((tendsto_arctan_div hE).add (tendsto_arctan_div hF)).div_const (E + F)).sub
      ((hΦ 0).continuousAt.tendsto.comp h2)).div_const 2)).congr (fun _ => rfl) ?_
  --> x : ℝ;  x✝ : 0 < x
  --> ⊢ ((E / (x ^ 2 + E ^ 2) + F / (x ^ 2 + F ^ 2)) / (E + F) - (E * F - x ^ 2) / ((x ^ 2 + E ^ 2) * (x ^ 2 + F ^ 2))) / 2 = …
  · field_simp
    --> ⊢ E * (x ^ 2 + F ^ 2) + (x ^ 2 + E ^ 2) * F - (E + F) * (E * F - x ^ 2) = x ^ 2 * (E + F) * 2
    ring
  --> x : ℝ;  hx : 0 < x  ⊢ 0 ≤ x / (x ^ 2 + E ^ 2) * (x / (x ^ 2 + F ^ 2))
  · positivity
  --> ⊢ ((Real.pi / 2 + Real.pi / 2) / (E + F) - Φ 0) / 2 - ((Real.arctan (0 / E) + Real.arctan (0 / F)) / (E + F) - Φ (0 / (0 * 0 + E * F))) / 2 = Real.pi / 2 * (E + F)⁻¹
  · simp only [zero_div, Real.arctan_zero]
    --> ⊢ ((Real.pi / 2 + Real.pi / 2) / (E + F) - Φ 0) / 2 - ((0 + 0) / (E + F) - Φ 0) / 2 = Real.pi / 2 * (E + F)⁻¹
    ring

/-! ### Parseval's identity for measures -/

variable {μ ν : Measure ℝ}

theorem tonelli [SFinite μ] [SFinite ν] {k : ℝ → ℝ → ℝ} (hk : Measurable (Function.uncurry k))
    (h0 : ∀ x E, 0 < x → 0 ≤ k x E) (hμ : ∀ x, 0 < x → Integrable (k x) μ) (hν : ∀ x, 0 < x → Integrable (k x) ν)
    (hf : ∀ x, 0 < x → ∫ E, k x E ∂μ = f x) (hg : ∀ x, 0 < x → ∫ E, k x E ∂ν = g x) :
    ∫⁻ x in Ioi 0, ENNReal.ofReal (f x * g x) =
      ∫⁻ p, (∫⁻ x in Ioi 0, ENNReal.ofReal (k x p.1 * k x p.2)) ∂μ.prod ν := by
  refine (setLIntegral_congr_fun measurableSet_Ioi fun x hx => ?_).trans
    (lintegral_lintegral_swap (Measurable.aemeasurable (by fun_prop)))
  --> x : ℝ;  hx : x ∈ Ioi 0
  --> ⊢ ENNReal.ofReal (f x * g x) = ∫⁻ (y : ℝ × ℝ), ENNReal.ofReal (k x y.1 * k x y.2) ∂μ.prod ν
  rw [← hf x hx, ← hg x hx, ← integral_prod_mul]
  --> ⊢ ENNReal.ofReal (∫ (z : ℝ × ℝ), k x z.1 * k x z.2 ∂μ.prod ν) = …
  exact ofReal_integral_eq_lintegral_ofReal ((hμ x hx).mul_prod (hν x hx))
    (ae_of_all _ fun p => mul_nonneg (h0 _ _ hx) (h0 _ _ hx))

theorem ae_prod_pos (hμ : ∀ᵐ E ∂μ, 0 < E) (hν : ∀ᵐ E ∂ν, 0 < E) : ∀ᵐ p ∂μ.prod ν, 0 < p.1 ∧ 0 < p.2 :=
  (Measure.quasiMeasurePreserving_fst.ae hμ).and (Measure.quasiMeasurePreserving_snd.ae hν)

theorem ae_conv_pos (hμ : ∀ᵐ E ∂μ, 0 < E) (hν : ∀ᵐ E ∂ν, 0 < E) : ∀ᵐ E ∂μ ∗ ν, 0 < E :=
  (ae_map_iff measurable_add.aemeasurable measurableSet_Ioi).2
    ((ae_prod_pos hμ hν).mono fun _ h => add_pos h.1 h.2)

theorem lap_conv [SFinite μ] [SFinite ν] (τ : ℝ) : lap (μ ∗ ν) τ = lap μ τ * lap ν τ := by
  rw [lap, Measure.conv, integral_map measurable_add.aemeasurable (Continuous.aestronglyMeasurable (by fun_prop)),
    lap, lap, ← integral_prod_mul]
  --> ⊢ ∫ (x : ℝ × ℝ), Real.exp (-((x.1 + x.2) * τ)) ∂μ.prod ν = ∫ (z : ℝ × ℝ), Real.exp (-(z.1 * τ)) * Real.exp (-(z.2 * τ)) ∂μ.prod ν
  simp only [add_mul, neg_add, Real.exp_add]

theorem integrable_lap [IsFiniteMeasure μ] (h : ∀ᵐ E ∂μ, 0 < E) (τ : ℝ) (hτ : 0 < τ) :
    Integrable (fun E => Real.exp (-(E * τ))) μ :=
  (integrable_const 1).mono' (Continuous.aestronglyMeasurable (by fun_prop)) (h.mono fun _ hE =>
    (Real.abs_exp _).trans_le (Real.exp_le_one_iff.2 (neg_nonpos.2 (mul_pos hE hτ).le)))

theorem integrable_sti [IsFiniteMeasure μ] (x : ℝ) (hx : 0 < x) : Integrable (fun E => x / (x ^ 2 + E ^ 2)) μ :=
  (integrable_const _).mono' (Lim.continuous_kernel hx).aestronglyMeasurable (ae_of_all _ (Lim.abs_kernel_le hx))

/-- `m` and `g` are the two transforms of one finite measure on `(0, ∞)`. -/
def Pair (m g : ℝ → ℝ) : Prop :=
  ∃ μ : Measure ℝ, IsFiniteMeasure μ ∧ (∀ᵐ E ∂μ, 0 < E) ∧ (∀ τ, 0 < τ → lap μ τ = m τ) ∧ ∀ x, 0 < x → sti μ x = g x

theorem pair_of_measure [IsFiniteMeasure μ] (h : ∀ᵐ E ∂μ, 0 < E) : Pair (lap μ) (sti μ) :=
  ⟨μ, inferInstance, h, fun _ _ => rfl, fun _ _ => rfl⟩

theorem pair_dirac (hE : 0 < E) : Pair (fun τ => Real.exp (-(E * τ))) fun x => x / (x ^ 2 + E ^ 2) :=
  ⟨.dirac E, inferInstance, (ae_dirac_iff measurableSet_Ioi).2 hE, fun _ _ => integral_dirac _ _,
    fun _ _ => integral_dirac _ _⟩

protected theorem Pair.add (h : Pair m g) (h' : Pair m' g') : Pair (fun τ => m τ + m' τ) fun x => g x + g' x := by
  obtain ⟨μ, _, hμ, hm, hg⟩ := h
  --> μ : Measure ℝ;  left✝ : IsFiniteMeasure μ;  hμ : ∀ᵐ (E : ℝ) ∂μ, 0 < E
  --> hm : ∀ (τ : ℝ), 0 < τ → lap μ τ = m τ;  hg : ∀ (x : ℝ), 0 < x → sti μ x = g x
  obtain ⟨ν, _, hν, hm', hg'⟩ := h'
  --> ν : Measure ℝ;  left✝ : IsFiniteMeasure ν;  hν : ∀ᵐ (E : ℝ) ∂ν, 0 < E
  --> hm' : ∀ (τ : ℝ), 0 < τ → lap ν τ = m' τ;  hg' : ∀ (x : ℝ), 0 < x → sti ν x = g' x
  exact ⟨μ + ν, inferInstance, ae_add_measure_iff.2 ⟨hμ, hν⟩,
    fun τ hτ => (integral_add_measure (integrable_lap hμ τ hτ) (integrable_lap hν τ hτ)).trans
      (congrArg₂ _ (hm τ hτ) (hm' τ hτ)),
    fun x hx => (integral_add_measure (integrable_sti x hx) (integrable_sti x hx)).trans
      (congrArg₂ _ (hg x hx) (hg' x hx))⟩

protected theorem Pair.const_mul (h : Pair m g) (hc : 0 ≤ c) : Pair (fun τ => c * m τ) fun x => c * g x := by
  obtain ⟨μ, _, hμ, hm, hg⟩ := h
  --> μ : Measure ℝ;  left✝ : IsFiniteMeasure μ;  hμ : ∀ᵐ (E : ℝ) ∂μ, 0 < E
  --> hm : ∀ (τ : ℝ), 0 < τ → lap μ τ = m τ;  hg : ∀ (x : ℝ), 0 < x → sti μ x = g x
  refine ⟨ENNReal.ofReal c • μ, μ.smul_finite ENNReal.ofReal_ne_top, Measure.ae_smul_measure hμ _,
    fun τ hτ => ?_, fun x hx => ?_⟩
  --> τ : ℝ;  hτ : 0 < τ  ⊢ lap (ENNReal.ofReal c • μ) τ = (fun τ => c * m τ) τ
  · simp only [← hm τ hτ, lap, integral_smul_measure, ENNReal.toReal_ofReal hc, smul_eq_mul]
  --> x : ℝ;  hx : 0 < x  ⊢ sti (ENNReal.ofReal c • μ) x = (fun x => c * g x) x
  · simp only [← hg x hx, sti, integral_smul_measure, ENNReal.toReal_ofReal hc, smul_eq_mul]

protected theorem Pair.scale (h : Pair m g) (hc : 0 < c) : Pair (fun τ => m (c * τ)) fun x => c⁻¹ * g (c⁻¹ * x) := by
  obtain ⟨μ, _, hμ, hm, hg⟩ := h
  --> μ : Measure ℝ;  left✝ : IsFiniteMeasure μ;  hμ : ∀ᵐ (E : ℝ) ∂μ, 0 < E
  --> hm : ∀ (τ : ℝ), 0 < τ → lap μ τ = m τ;  hg : ∀ (x : ℝ), 0 < x → sti μ x = g x
  have h : AEMeasurable (· * c) μ := (measurable_mul_const c).aemeasurable
  refine ⟨μ.map (· * c), inferInstance, (ae_map_iff h measurableSet_Ioi).2 (hμ.mono fun _ hE => mul_pos hE hc),
    fun τ hτ => ?_, fun x hx => ?_⟩
  --> τ : ℝ;  hτ : 0 < τ  ⊢ lap (Measure.map (fun x => x * c) μ) τ = (fun τ => m (c * τ)) τ
  · rw [lap, integral_map h (Continuous.aestronglyMeasurable (by fun_prop))]
    --> ⊢ ∫ (x : ℝ), Real.exp (-(x * c * τ)) ∂μ = (fun τ => m (c * τ)) τ
    simp only [← hm _ (mul_pos hc hτ), lap, mul_assoc]
  --> x : ℝ;  hx : 0 < x  ⊢ sti (Measure.map (fun x => x * c) μ) x = (fun x => c⁻¹ * g (c⁻¹ * x)) x
  · rw [sti, integral_map h (Lim.continuous_kernel hx).aestronglyMeasurable]
    --> ⊢ ∫ (x_1 : ℝ), x / (x ^ 2 + (x_1 * c) ^ 2) ∂μ = (fun x => c⁻¹ * g (c⁻¹ * x)) x
    simp only [← hg _ (mul_pos (inv_pos.2 hc) hx), sti, ← integral_const_mul]
    --> ⊢ ∫ (x_1 : ℝ), x / (x ^ 2 + (x_1 * c) ^ 2) ∂μ = ∫ (a : ℝ), c⁻¹ * (c⁻¹ * x / ((c⁻¹ * x) ^ 2 + a ^ 2)) ∂μ
    exact congrArg _ (funext fun E => by field_simp)

theorem pair_sum {N : ℕ} {E w : ℕ → ℝ} (hE : ∀ j, j < N → 0 < E j) (hw : ∀ j, j < N → 0 ≤ w j) :
    Pair (expSum N E w) (ratSum N E w) := by
  unfold expSum ratSum
  --> ⊢ Pair (fun τ => ∑ j ∈ Finset.range N, w j * Real.exp (-(E j * τ))) fun x => ∑ j ∈ Finset.range N, w j * (x / (x ^ 2 + E j ^ 2))
  induction N with
  --> hE : ∀ j < 0, 0 < E j;  hw : ∀ j < 0, 0 ≤ w j
  --> ⊢ Pair (fun τ => ∑ j ∈ Finset.range 0, w j * Real.exp (-(E j * τ))) fun x => ∑ j ∈ Finset.range 0, w j * (x / (x ^ 2 + E j ^ 2))
  | zero => simpa only [Finset.sum_range_zero, zero_mul] using (pair_dirac one_pos).const_mul le_rfl
  | succ N ih =>
    --> ih : (∀ j < N, 0 < E j) → (∀ j < N, 0 ≤ w j) → Pair (fun τ => ∑ j ∈ Finset.range N, w j * Real.exp (-(E j * τ))) fun x => ∑ j ∈ Finset.range N, w j * (x / (x ^ 2 + E j ^ 2))
    --> hE : ∀ j < N + 1, 0 < E j;  hw : ∀ j < N + 1, 0 ≤ w j
    --> ⊢ Pair (fun τ => ∑ j ∈ Finset.range (N + 1), w j * Real.exp (-(E j * τ))) fun x => ∑ j ∈ Finset.range (N + 1), w j * (x / (x ^ 2 + E j ^ 2))
    rw [Nat.forall_lt_succ_right] at hE hw
    --> hE : (∀ m < N, 0 < E m) ∧ 0 < E N;  hw : (∀ m < N, 0 ≤ w m) ∧ 0 ≤ w N
    simp only [Finset.sum_range_succ]
    --> ⊢ Pair (fun τ => ∑ j ∈ Finset.range N, w j * Real.exp (-(E j * τ)) + w N * Real.exp (-(E N * τ))) fun x => ∑ j ∈ Finset.range N, w j * (x / (x ^ 2 + E j ^ 2)) + w N * (x / (x ^ 2 + E N ^ 2))
    exact (ih hE.1 hw.1).add ((pair_dirac hE.2).const_mul hw.2)

theorem pos_integral [SFinite μ] {k : ℝ → ℝ → ℝ} (hf : ∀ x, 0 < x → ∫ E, k x E ∂μ = f x)
    (hk : Measurable (Function.uncurry k)) (h0 : ∀ x E, 0 < x → 0 ≤ k x E) : Pos f :=
  ⟨hk.stronglyMeasurable.integral_prod_right.aestronglyMeasurable.congr
    (ae_restrict_of_forall_mem measurableSet_Ioi hf),
    fun x hx => (integral_nonneg fun E => h0 x E hx).trans_eq (hf x hx)⟩

theorem Pair.left (h : Pair m g) : Pos m := by
  obtain ⟨μ, _, hμ, hm, hg⟩ := h
  --> μ : Measure ℝ;  left✝ : IsFiniteMeasure μ;  hμ : ∀ᵐ (E : ℝ) ∂μ, 0 < E
  --> hm : ∀ (τ : ℝ), 0 < τ → lap μ τ = m τ;  hg : ∀ (x : ℝ), 0 < x → sti μ x = g x
  exact pos_integral hm (by fun_prop) fun _ _ _ => (Real.exp_pos _).le

theorem Pair.right (h : Pair m g) : Pos g := by
  obtain ⟨μ, _, hμ, hm, hg⟩ := h
  --> μ : Measure ℝ;  left✝ : IsFiniteMeasure μ;  hμ : ∀ᵐ (E : ℝ) ∂μ, 0 < E
  --> hm : ∀ (τ : ℝ), 0 < τ → lap μ τ = m τ;  hg : ∀ (x : ℝ), 0 < x → sti μ x = g x
  exact pos_integral hg (by fun_prop) fun _ _ _ => by positivity

theorem Pair.hasInt_mul (h : Pair m g) (hf : HasInt f a) : ∃ b, HasInt (fun τ => m τ * f τ) b := by
  have ⟨μ, _, hμ, hm, hg⟩ := h
  --> μ : Measure ℝ;  left✝ : IsFiniteMeasure μ;  hμ : ∀ᵐ (E : ℝ) ∂μ, 0 < E
  --> hm : ∀ (τ : ℝ), 0 < τ → lap μ τ = m τ;  hg : ∀ (x : ℝ), 0 < x → sti μ x = g x
  refine ⟨_, hf.int.bdd_mul (c := 1 * μ.real univ) h.left.meas
    (ae_restrict_of_forall_mem measurableSet_Ioi fun τ hτ => ?_), rfl⟩
  --> τ : ℝ;  hτ : τ ∈ Ioi 0  ⊢ ‖m τ‖ ≤ 1 * μ.real univ
  rw [← hm τ hτ]
  --> ⊢ ‖lap μ τ‖ ≤ 1 * μ.real univ
  exact norm_integral_le_of_norm_le_const (hμ.mono fun _ hE =>
    (Real.abs_exp _).trans_le (Real.exp_le_one_iff.2 (neg_nonpos.2 (mul_pos hE hτ).le)))

theorem Pair.parseval (h : Pair m g) (h' : Pair m' g') : ∫⁻ x in Ioi 0, ENNReal.ofReal (g x * g' x) =
    ENNReal.ofReal (Real.pi / 2) * ∫⁻ τ in Ioi 0, ENNReal.ofReal (m τ * m' τ) := by
  obtain ⟨μ, _, hμ, hm, hg⟩ := h
  --> μ : Measure ℝ;  left✝ : IsFiniteMeasure μ;  hμ : ∀ᵐ (E : ℝ) ∂μ, 0 < E
  --> hm : ∀ (τ : ℝ), 0 < τ → lap μ τ = m τ;  hg : ∀ (x : ℝ), 0 < x → sti μ x = g x
  obtain ⟨ν, _, hν, hm', hg'⟩ := h'
  --> ν : Measure ℝ;  left✝ : IsFiniteMeasure ν;  hν : ∀ᵐ (E : ℝ) ∂ν, 0 < E
  --> hm' : ∀ (τ : ℝ), 0 < τ → lap ν τ = m' τ;  hg' : ∀ (x : ℝ), 0 < x → sti ν x = g' x
  rw [tonelli (by fun_prop) (fun _ _ _ => by positivity) integrable_sti integrable_sti hg hg',
    tonelli (by fun_prop) (fun _ _ _ => (Real.exp_pos _).le) (integrable_lap hμ) (integrable_lap hν) hm hm',
    ← lintegral_const_mul' _ _ ENNReal.ofReal_ne_top]
  --> ⊢ ∫⁻ (p : ℝ × ℝ), ∫⁻ (x : ℝ) in Ioi 0, ENNReal.ofReal (x / (x ^ 2 + p.1 ^ 2) * (x / (x ^ 2 + p.2 ^ 2))) ∂μ.prod ν = ∫⁻ (a : ℝ × ℝ), ENNReal.ofReal (Real.pi / 2) * ∫⁻ (x : ℝ) in Ioi 0, ENNReal.ofReal (Real.exp (-(a.1 * x)) * Real.exp (-(a.2 * x))) ∂μ.prod ν
  refine lintegral_congr_ae ((ae_prod_pos hμ hν).mono fun p hp => ?_)
  --> p : ℝ × ℝ;  hp : 0 < p.1 ∧ 0 < p.2  ⊢ (fun p => …) p = (fun a => …) p
  simp only [← Real.exp_add, ← neg_add, ← add_mul]
  --> ⊢ … = ENNReal.ofReal (Real.pi / 2) * ∫⁻ (x : ℝ) in Ioi 0, ENNReal.ofReal (Real.exp (-((p.1 + p.2) * x)))
  rw [(hasInt_kernel hp.1 hp.2).lintegral fun _ _ => by positivity,
    (hasInt_exp (add_pos hp.1 hp.2)).lintegral fun _ _ => (Real.exp_pos _).le,
    ENNReal.ofReal_mul Real.pi_div_two_pos.le]

theorem Pair.to_right (h : Pair m g) (h' : Pair m' g') (ha : HasInt (fun τ => m τ * m' τ) a) :
    HasInt (fun x => g x * g' x) (Real.pi / 2 * a) :=
  ha.transfer (h.left.mul h'.left) (h.right.mul h'.right) Real.pi_div_two_pos.le (h.parseval h')

theorem Pair.to_left (h : Pair m g) (h' : Pair m' g') (ha : HasInt (fun x => g x * g' x) a) :
    HasInt (fun τ => m τ * m' τ) ((Real.pi / 2)⁻¹ * a) := by
  have h0 := (inv_pos.2 Real.pi_div_two_pos).le
  --> h0 : 0 ≤ (Real.pi / 2)⁻¹
  refine ha.transfer (h.right.mul h'.right) (h.left.mul h'.left) h0 ?_
  --> ⊢ ∫⁻ (x : ℝ) in Ioi 0, ENNReal.ofReal (m x * m' x) = ENNReal.ofReal (Real.pi / 2)⁻¹ * ∫⁻ (x : ℝ) in Ioi 0, ENNReal.ofReal (g x * g' x)
  rw [h.parseval h', ← mul_assoc, ← ENNReal.ofReal_mul h0, inv_mul_cancel₀ Real.pi_div_two_pos.ne',
    ENNReal.ofReal_one, one_mul]

end SYK.Var

end

section -- S.Variational


/-! The energy of a solution of the Schwinger–Dyson equation is a saddle value. -/

set_option autoImplicit false

namespace SYK.Var

open MeasureTheory Set Filter Topology

variable {e A B C L L' : ℝ} {m m' g g' s s' σ' : ℝ → ℝ}

/-! ### Pointwise inequalities -/

theorem loW_sub_le_upW {x s g : ℝ} (hx : 0 < x) (hs : 0 ≤ s) (hg : 0 < g) : loW x s - s * g ≤ upW x g := by
  have h := Real.log_le_sub_one_of_pos (x := (1 + s / x) * (x * g)) (by positivity)
  --> h : Real.log ((1 + s / x) * (x * g)) ≤ (1 + s / x) * (x * g) - 1
  rw [Real.log_mul (by positivity) (by positivity), one_add_mul, ← mul_assoc, div_mul_cancel₀ _ hx.ne'] at h
  --> h : Real.log (1 + s / x) + Real.log (x * g) ≤ x * g + s * g - 1
  rw [loW, upW]
  --> ⊢ Real.log (1 + s / x) - s * g ≤ x * g - 1 - Real.log (x * g)
  linarith only [h]

theorem loW_sub_loW_le {x s s' g : ℝ} (hx : 0 < x) (hs : 0 ≤ s) (hs' : 0 ≤ s') (h : g * (x + s) = 1) :
    loW x s' - loW x s ≤ g * s' - g * s := by
  rw [loW, loW, ← Real.log_div (by positivity) (by positivity), eq_inv_of_mul_eq_one_left h]
  --> ⊢ Real.log ((1 + s' / x) / (1 + s / x)) ≤ (x + s)⁻¹ * s' - (x + s)⁻¹ * s
  refine (Real.log_le_sub_one_of_pos (by positivity)).trans_eq ?_
  --> ⊢ (1 + s' / x) / (1 + s / x) - 1 = (x + s)⁻¹ * s' - (x + s)⁻¹ * s
  field_simp
  --> ⊢ x + s' - (x + s) = s' - s
  ring

theorem upT_tangent (a b : ℝ) : upT a + (a + 24 * a ^ 3) * (b - a) + (b - a) ^ 2 / 2 ≤ upT b := by
  have h : 0 ≤ (b - a) ^ 2 * ((b + a) ^ 2 + 2 * a ^ 2) := by positivity
  rw [upT, upT]
  --> ⊢ a ^ 2 / 2 + 6 * a ^ 4 + (a + 24 * a ^ 3) * (b - a) + (b - a) ^ 2 / 2 ≤ b ^ 2 / 2 + 6 * b ^ 4
  linear_combination 6 * h

theorem loT_le (a b σ : ℝ) : loT a σ ≤ upT b - 1 / 4 * (b * σ) := by
  have h := upT_tangent a b
  --> h : upT a + (a + 24 * a ^ 3) * (b - a) + (b - a) ^ 2 / 2 ≤ upT b
  rw [loT, ← upT]
  --> ⊢ upT a - σ * a / 4 - (a + 24 * a ^ 3 - σ / 4) ^ 2 / 2 ≤ upT b - 1 / 4 * (b * σ)
  linear_combination h + sq_nonneg (b - a + (a + 24 * a ^ 3 - σ / 4)) / 2

/-! ### Integrability -/

theorem log_le_majorant {y : ℝ} (hy : 0 < y) :
    Real.log (1 + 100 / y ^ 2 / y ^ 2) ≤ 800 * (1 / (2 * y) / (1 + y) ^ 2) := by
  rcases le_total y 1 with h | h
  --> h : y ≤ 1
  · calc _ = Real.log (1 / 1 ^ 4 + 100 / y ^ 4) := congrArg _ (by ring)
      _ ≤ Real.log (156 / y ^ 4 + 100 / y ^ 4) := by gcongr; /-> ⊢ 1 ≤ 156 -/ norm_num
      _ = Real.log ((4 / y) ^ 4) := congrArg _ (by ring)
      _ ≤ 25 * (4 / y) := by
        rw [Real.log_pow]
        --> ⊢ ↑4 * Real.log (4 / y) ≤ 25 * (4 / y)
        exact mul_le_mul_of_nonneg (by norm_num) (Real.log_le_self (by positivity)) (by norm_num) (by positivity)
      _ = 800 * (1 / (2 * y) / (1 + 1) ^ 2) := by ring
      _ ≤ _ := by gcongr
  --> h : 1 ≤ y
  · calc _ ≤ _ := Real.log_le_sub_one_of_pos (by positivity)
      _ = 800 * (1 / (2 * y ^ 2) / (y + y) ^ 2) := by ring
      _ ≤ _ := by gcongr; /-> ⊢ y ≤ y ^ 2 -/ exact le_self_pow₀ h two_ne_zero

/-- Mathlib's `Real.hasDerivAt_sqrt` depends on the theory of `ContDiff`, which is slow to replay. -/
theorem hasDerivAt_sqrt {x : ℝ} (hx : 0 < x) : HasDerivAt Real.sqrt (1 / (2 * √x)) x := by
  have h := hasDerivAt_id' √x
  --> h : HasDerivAt (fun x => x) 1 √x
  refine ((h.fun_mul h).of_local_left_inverse Real.continuous_sqrt.continuousAt (by positivity)
    ((eventually_gt_nhds hx).mono fun y hy => Real.mul_self_sqrt hy.le)).congr_deriv ?_
  --> ⊢ (1 * √x + √x * 1)⁻¹ = 1 / (2 * √x)
  rw [one_mul, mul_one, two_mul, one_div]

theorem hasInt_loW (hs : Pos s) (h : ∀ x, 0 < x → s x ≤ 100 / x) : ∃ L, HasInt (fun x => loW x (s x)) L := by
  have h1 : Pos fun x => loW x (s x) :=
    ⟨((hs.meas.aemeasurable.div aemeasurable_id).const_add 1).log.aestronglyMeasurable,
      fun x hx => Real.log_nonneg (le_add_of_nonneg_right (div_nonneg (hs.nonneg x hx) hx.le))⟩
  have h2 := hasInt_deriv (f := fun x => 1 / (2 * √x) / (1 + √x) ^ 2) (g := fun x => -(1 + √x)⁻¹)
    (ContinuousAt.inv₀ (by fun_prop) (by positivity)).neg
    (fun x hx => (((hasDerivAt_sqrt hx).const_add 1).inv (by positivity)).neg.congr_deriv
      (by rw [neg_div, neg_neg]))
    (fun x _ => by positivity) (tendsto_atTop_add_const_left _ 1 Real.tendsto_sqrt_atTop).inv_tendsto_atTop.neg
  --> h2 : HasInt (fun x => 1 / (2 * √x) / (1 + √x) ^ 2) (-0 - -(1 + √0)⁻¹)
  refine h1.hasInt (h2.const_mul 800) fun x hx => le_trans ?_ (log_le_majorant (Real.sqrt_pos.2 hx))
  --> x : ℝ;  hx : 0 < x  ⊢ loW x (s x) ≤ Real.log (1 + 100 / √x ^ 2 / √x ^ 2)
  have := hs.nonneg x hx
  --> this : 0 ≤ s x
  rw [Real.sq_sqrt hx.le, loW]
  --> ⊢ Real.log (1 + s x / x) ≤ Real.log (1 + 100 / x / x)
  gcongr
  --> ⊢ s x ≤ 100 / x
  exact h x hx

theorem hasInt_expSum {N : ℕ} {E w : ℕ → ℝ} (h : Trial N E w) : ∃ a, HasInt (expSum N E w) a :=
  ⟨_, integrable_finsetSum _ fun j hj => (hasInt_exp (h.pos j (Finset.mem_range.1 hj))).int.const_mul _, rfl⟩

/-- A solution of the Schwinger–Dyson equation, and its three basic integrals. -/
structure Sol (m g s : ℝ → ℝ) (A B L : ℝ) : Prop where
  green : Pair m g
  sigma : Pair (fun τ => 4 * m τ + 96 * m τ ^ 3) s
  dyson : ∀ x, 0 < x → g x * (x + s x) = 1
  two : HasInt (fun τ => m τ * m τ) A
  four : HasInt (fun τ => m τ * m τ ^ 3) B
  log : HasInt (fun x => loW x (s x)) L

theorem exists_sol (h : IsSD e) : ∃ m g s A B L, Sol m g s A B L ∧ e = A + 12 * B := by
  obtain ⟨μ, _, hμ, hd, he⟩ := h
  --> μ : Measure ℝ;  prob✝ : IsProbabilityMeasure μ;  hμ : ∀ᵐ (E : ℝ) ∂μ, 0 < E
  --> hd : ∀ (x : ℝ), 0 < x → sti μ x * (x + (4 * sti μ x + 96 * sti (μ ∗ μ ∗ μ) x)) = 1
  --> he : e = (∫ (x : ℝ) in Ioi 0, sti μ x * (2 * sti μ x + 24 * sti (μ ∗ μ ∗ μ) x)) / Real.pi
  have h1 := pair_of_measure hμ
  --> h1 : Pair (lap μ) (sti μ)
  have h3 : Pair (fun τ => lap μ τ ^ 3) (sti (μ ∗ (μ ∗ μ))) := by
    simp only [pow_three, ← lap_conv]
    --> ⊢ Pair (fun τ => lap (μ ∗ μ ∗ μ) τ) (sti (μ ∗ μ ∗ μ))
    exact pair_of_measure (ae_conv_pos hμ (ae_conv_pos hμ hμ))
  have hs := (h1.const_mul (c := 4) (by norm_num)).add (h3.const_mul (c := 96) (by norm_num))
  --> hs : Pair (fun τ => 4 * lap μ τ + 96 * lap μ τ ^ 3) fun x => 4 * sti μ x + 96 * sti (μ ∗ μ ∗ μ) x
  obtain ⟨L, hL⟩ := hasInt_loW hs.right fun x hx => by
    --> x : ℝ;  hx : 0 < x  ⊢ 4 * sti μ x + 96 * sti (μ ∗ μ ∗ μ) x ≤ 100 / x
    linear_combination 4 * Lim.sti_le μ hx + 96 * Lim.sti_le (μ ∗ (μ ∗ μ)) hx
  --> L : ℝ;  hL : HasInt (fun x => loW x (4 * sti μ x + 96 * sti (μ ∗ μ ∗ μ) x)) L
  obtain ⟨C, hC⟩ := (h1.right.mul hs.right).hasInt hL fun x hx => by
    --> x : ℝ;  hx : 0 < x
    --> ⊢ sti μ x * (4 * sti μ x + 96 * sti (μ ∗ μ ∗ μ) x) ≤ loW x (4 * sti μ x + 96 * sti (μ ∗ μ ∗ μ) x)
    have := loW_sub_loW_le hx (hs.right.nonneg x hx) le_rfl (hd x hx)
    --> this : loW x 0 - loW x (4 * sti μ x + 96 * sti (μ ∗ μ ∗ μ) x) ≤ sti μ x * 0 - sti μ x * (4 * sti μ x + 96 * sti (μ ∗ μ ∗ μ) x)
    rwa [loW, zero_div, add_zero, Real.log_one, mul_zero, sub_le_sub_iff_left] at this
  --> C : ℝ;  hC : HasInt (fun x => sti μ x * (4 * sti μ x + 96 * sti (μ ∗ μ ∗ μ) x)) C
  have p1 := h1.left.mul h1.left
  --> p1 : Pos fun x => lap μ x * lap μ x
  have p3 := h1.left.mul h3.left
  --> p3 : Pos fun x => lap μ x * lap μ x ^ 3
  obtain ⟨A, hA⟩ := p1.hasInt (h1.to_left hs hC) fun τ hτ => by
    --> τ : ℝ;  hτ : 0 < τ  ⊢ lap μ τ * lap μ τ ≤ lap μ τ * (4 * lap μ τ + 96 * lap μ τ ^ 3)
    linear_combination 3 * p1.nonneg τ hτ + 96 * p3.nonneg τ hτ
  --> A : ℝ;  hA : HasInt (fun x => lap μ x * lap μ x) A
  obtain ⟨B, hB⟩ := p3.hasInt (h1.to_left hs hC) fun τ hτ => by
    --> τ : ℝ;  hτ : 0 < τ  ⊢ lap μ τ * lap μ τ ^ 3 ≤ lap μ τ * (4 * lap μ τ + 96 * lap μ τ ^ 3)
    linear_combination 4 * p1.nonneg τ hτ + 95 * p3.nonneg τ hτ
  --> B : ℝ;  hB : HasInt (fun x => lap μ x * lap μ x ^ 3) B
  refine ⟨_, _, _, A, B, L, ⟨h1, hs, hd, hA, hB, hL⟩, he.trans (div_eq_of_eq_mul Real.pi_ne_zero (HasInt.eq ?_))⟩
  --> ⊢ HasInt (fun x => sti μ x * (2 * sti μ x + 24 * sti (μ ∗ μ ∗ μ) x)) ((A + 12 * B) * Real.pi)
  exact (((h1.to_right h1 hA).const_mul 2).add ((h1.to_right h3 hB).const_mul 24)).congr
    (fun x => by ring) (by ring)

/-! ### The virial identity -/

theorem Sol.tangent (h : Sol m g s A B L) (h' : Pair σ' s') (hL : HasInt (fun x => loW x (s' x)) L')
    (hC : HasInt (fun τ => m τ * σ' τ) C) : L' - L ≤ Real.pi / 2 * C - Real.pi / 2 * (4 * A + 96 * B) :=
  (hL.sub h.log).le ((h.green.to_right h' hC).sub (h.green.to_right h.sigma
    (((h.two.const_mul 4).add (h.four.const_mul 96)).congr (fun τ => by ring) rfl)))
    fun x hx => loW_sub_loW_le hx (h.sigma.right.nonneg x hx) (h'.right.nonneg x hx) (h.dyson x hx)

theorem Sol.dilate (h : Sol m g s A B L) {c : ℝ} (hc : 0 < c) :
    (c - 1) * L ≤ (c - 1) * (Real.pi * (A * (c + 2) + 12 * B * (c + 4))) := by
  have h' := (h.sigma.scale hc).const_mul (sq_nonneg c)
  --> h' : Pair (fun τ => c ^ 2 * (4 * m (c * τ) + 96 * m (c * τ) ^ 3)) fun x => c ^ 2 * (c⁻¹ * s (c⁻¹ * x))
  have hY := ((((h.two.scale hc).add h.two).const_mul 2).add
    ((((h.four.scale hc).const_mul 3).add h.four).const_mul 24)).const_mul (c ^ 2)
  --> hY : HasInt (fun x => c ^ 2 * (2 * (m (c * x) * m (c * x) + m x * m x) + 24 * (3 * (m (c * x) * m (c * x) ^ 3) + m x * m x ^ 3))) (c ^ 2 * (2 * (c⁻¹ * A + A) + 24 * (3 * (c⁻¹ * B) + B)))
  have young (a b : ℝ) : a * (c ^ 2 * (4 * b + 96 * b ^ 3)) ≤
      c ^ 2 * (2 * (b * b + a * a) + 24 * (3 * (b * b ^ 3) + a * a ^ 3)) := by
    have : 0 ≤ c ^ 2 * (a - b) ^ 2 * (2 + 24 * ((a + b) ^ 2 + 2 * b ^ 2)) := by positivity
    linear_combination this
  obtain ⟨C, hC⟩ := (h.green.left.mul h'.left).hasInt hY fun τ _ => young _ _
  --> C : ℝ;  hC : HasInt (fun x => m x * (c ^ 2 * (4 * m (c * x) + 96 * m (c * x) ^ 3))) C
  have h1 := mul_le_mul_of_nonneg_left (hC.le hY fun τ _ => young _ _) Real.pi_div_two_pos.le
  --> h1 : Real.pi / 2 * C ≤ Real.pi / 2 * (c ^ 2 * (2 * (c⁻¹ * A + A) + 24 * (3 * (c⁻¹ * B) + B)))
  have h2 := h.tangent h' ((h.log.scale (inv_pos.2 hc)).congr (b := c * L)
    (fun x => congrArg (fun y => Real.log (1 + y)) (by field_simp)) (by rw [inv_inv])) hC
  --> h2 : c * L - L ≤ Real.pi / 2 * C - Real.pi / 2 * (4 * A + 96 * B)
  linear_combination h1 + h2 + Real.pi * c * (A + 36 * B) * mul_inv_cancel₀ hc.ne'

theorem Sol.virial (h : Sol m g s A B L) : L = Real.pi * (A * (1 + 2) + 12 * B * (1 + 4)) := by
  have hP : Continuous fun c : ℝ => Real.pi * (A * (c + 2) + 12 * B * (c + 4)) := by fun_prop
  refine le_antisymm (ge_of_tendsto (x := 𝓝[>] 1) hP.continuousWithinAt ?_)
    (le_of_tendsto (x := 𝓝[<] 1) hP.continuousWithinAt ?_)
  --> ⊢ ∀ᶠ (c : ℝ) in 𝓝[>] 1, L ≤ Real.pi * (A * (c + 2) + 12 * B * (c + 4))
  · filter_upwards [self_mem_nhdsWithin] with c hc
    --> c : ℝ;  hc : c ∈ Ioi 1
    exact le_of_mul_le_mul_left (h.dilate (one_pos.trans hc)) (sub_pos.2 hc)
  --> ⊢ ∀ᶠ (c : ℝ) in 𝓝[<] 1, Real.pi * (A * (c + 2) + 12 * B * (c + 4)) ≤ L
  · filter_upwards [Ioo_mem_nhdsLT one_pos] with c hc
    --> c : ℝ;  hc : c ∈ Ioo 0 1
    exact (mul_le_mul_left_of_neg (sub_neg.2 hc.2)).1 (h.dilate hc.1)

theorem Sol.hasInt_upT (h : Sol m g s A B L) : HasInt (fun τ => upT (m τ)) (1 / 2 * A + 6 * B) :=
  ((h.two.const_mul (1 / 2)).add (h.four.const_mul 6)).congr (fun τ => by rw [upT]; ring) rfl

/-! ### The two bounds -/

theorem Sol.upper (h : Sol m g s A B L) (h' : Pair m' g') (hi : ∃ a, HasInt m' a) (h0 : ∀ x, 0 < x → 0 < g' x)
    {W T : ℝ} (hW : HasInt (fun x => upW x (g' x)) W) (hT : HasInt (fun τ => upT (m' τ)) T) :
    A + 12 * B ≤ W / (2 * Real.pi) + T := by
  obtain ⟨C, hC⟩ := h.sigma.hasInt_mul hi.choose_spec
  --> C : ℝ;  hC : HasInt (fun τ => (4 * m τ + 96 * m τ ^ 3) * m' τ) C
  have h1 := (h.log.sub (h.sigma.to_right h' hC)).le hW
    fun x hx => loW_sub_le_upW hx (h.sigma.right.nonneg x hx) (h0 x hx)
  --> h1 : L - Real.pi / 2 * C ≤ W
  have h2 := (((h.hasInt_upT.add (hC.const_mul (1 / 4))).sub h.two).sub (h.four.const_mul 24)).le hT
    fun τ _ => by linear_combination upT_tangent (m τ) (m' τ) + sq_nonneg (m' τ - m τ) / 2
  --> h2 : 1 / 2 * A + 6 * B + 1 / 4 * C - A - 24 * B ≤ T
  rw [← sub_le_iff_le_add, le_div_iff₀ Real.two_pi_pos]
  --> ⊢ (A + 12 * B - T) * (2 * Real.pi) ≤ W
  linear_combination h1 + mul_le_mul_of_nonneg_left h2 Real.two_pi_pos.le - h.virial

theorem Sol.lower (h : Sol m g s A B L) (h' : Pair σ' s') (hi : ∃ a, HasInt σ' a) {W T : ℝ}
    (hW : HasInt (fun x => loW x (s' x)) W) (hT : HasInt (fun τ => loT (m' τ) (σ' τ)) T) :
    W / (2 * Real.pi) + T ≤ A + 12 * B := by
  obtain ⟨C, hC⟩ := h.green.hasInt_mul hi.choose_spec
  --> C : ℝ;  hC : HasInt (fun τ => m τ * σ' τ) C
  have h1 := h.tangent h' hW hC
  --> h1 : W - L ≤ Real.pi / 2 * C - Real.pi / 2 * (4 * A + 96 * B)
  have h2 := hT.le (h.hasInt_upT.sub (hC.const_mul (1 / 4))) fun τ _ => loT_le _ _ _
  --> h2 : T ≤ 1 / 2 * A + 6 * B - 1 / 4 * C
  rw [← le_sub_iff_add_le, div_le_iff₀ Real.two_pi_pos]
  --> ⊢ W ≤ (A + 12 * B - T) * (2 * Real.pi)
  linear_combination h1 + mul_le_mul_of_nonneg_left h2 Real.two_pi_pos.le + h.virial

theorem ratSum_pos {N : ℕ} {E w : ℕ → ℝ} (hw : Trial N E w) (h1 : ∑ j ∈ Finset.range N, w j = 1) (x : ℝ)
    (hx : 0 < x) : 0 < ratSum N E w x := by
  obtain ⟨j, hj, h⟩ := Finset.exists_ne_zero_of_sum_ne_zero (h1.trans_ne one_ne_zero)
  --> j : ℕ;  hj : j ∈ Finset.range N;  h : w j ≠ 0
  have h0 (j : ℕ) (hj : j ∈ Finset.range N) := hw.nonneg j (Finset.mem_range.1 hj)
  --> h0 : ∀ j ∈ Finset.range N, 0 ≤ w j
  exact Finset.sum_pos' (fun j hj => mul_nonneg (h0 j hj) (by positivity))
    ⟨j, hj, mul_pos ((h0 j hj).lt_of_ne' h) (by positivity)⟩

end SYK.Var

namespace SYK

open MeasureTheory

theorem IsSD.le_upperFun {e : ℝ} (h : IsSD e) {N : ℕ} {E w : ℕ → ℝ} (hw : Trial N E w)
    (h1 : ∑ j ∈ Finset.range N, w j = 1)
    (hW : IntegrableOn (fun x => upW x (ratSum N E w x)) (Set.Ioi 0))
    (hT : IntegrableOn (fun τ => upT (expSum N E w τ)) (Set.Ioi 0)) : e ≤ upperFun N E w := by
  obtain ⟨m, g, s, A, B, L, hs, rfl⟩ := Var.exists_sol h
  --> m g s : ℝ → ℝ;  A B L : ℝ;  hs : Var.Sol m g s A B L;  h : IsSD (A + 12 * B)
  --> ⊢ A + 12 * B ≤ upperFun N E w
  exact hs.upper (Var.pair_sum hw.pos hw.nonneg) (Var.hasInt_expSum hw) (Var.ratSum_pos hw h1) ⟨hW, rfl⟩ ⟨hT, rfl⟩

theorem IsSD.lowerFun_le {e : ℝ} (h : IsSD e) {N : ℕ} {E w v : ℕ → ℝ} (hw : Trial N E w)
    (hv : Trial N E v)
    (hW : IntegrableOn (fun x => loW x (ratSum N E v x)) (Set.Ioi 0))
    (hT : IntegrableOn (fun τ => loT (expSum N E w τ) (expSum N E v τ)) (Set.Ioi 0)) :
    lowerFun N E w v ≤ e := by
  obtain ⟨m, g, s, A, B, L, hs, rfl⟩ := Var.exists_sol h
  --> m g s : ℝ → ℝ;  A B L : ℝ;  hs : Var.Sol m g s A B L;  h : IsSD (A + 12 * B)
  --> ⊢ lowerFun N E w v ≤ A + 12 * B
  exact hs.lower (Var.pair_sum hv.pos hv.nonneg) (Var.hasInt_expSum hv) ⟨hW, rfl⟩ ⟨hT, rfl⟩

end SYK

end

section -- S.QuadTrap


/-! The trapezoid rule in `log x`, for functions that are analytic and decaying in a sector.
The only complex analysis used is Cauchy's theorem on a rectangle. -/

set_option autoImplicit false

namespace SYK.Quad

noncomputable section

open MeasureTheory Complex

/-- The integral across the strip `|re z| ≤ 1/2` at height `y`. -/
def row (G : ℂ → ℂ) (y : ℝ) : ℂ := ∫ x in (-2⁻¹ : ℝ)..2⁻¹, G (x + y * I)

/-- The failure of periodicity at height `y`. -/
def jump (G : ℂ → ℂ) (y : ℝ) : ℂ := G ((2⁻¹ : ℝ) + y * I) - G ((-2⁻¹ : ℝ) + y * I)

theorem re_pt (x y : ℝ) : ((x : ℂ) + y * I).re = x := by simp

theorem im_pt (x y : ℝ) : ((x : ℂ) + y * I).im = y := by simp

theorem abs_le_of_mem {a b y A : ℝ} (ha : |a| ≤ A) (hb : |b| ≤ A) (hy : y ∈ Set.uIcc a b) : |y| ≤ A :=
  abs_le.2 (Set.uIcc_subset_Icc (abs_le.1 ha) (abs_le.1 hb) hy)

theorem row_shift {G : ℂ → ℂ} {a b δ : ℝ} (ha : |a| ≤ 126) (hb : |b| ≤ 126) (h0 : ContinuousAt G 0)
    (hd : ∀ z : ℂ, z ≠ 0 → |z.re| ≤ 2⁻¹ → |z.im| ≤ 126 → DifferentiableAt ℂ G z)
    (hδ : ∀ y, |y| ≤ 126 → ‖jump G y‖ ≤ δ) : ‖row G a - row G b‖ ≤ δ * 252 := by
  have h1 : |(2⁻¹ : ℝ)| ≤ 2⁻¹ := (abs_of_pos (by norm_num)).le
  have h2 : |(-2⁻¹ : ℝ)| ≤ 2⁻¹ := by rwa [abs_neg]
  have hc : ∀ z : ℂ, |z.re| ≤ 2⁻¹ → |z.im| ≤ 126 → ContinuousAt G z := fun z hr hi => by
    --> z : ℂ;  hr : |z.re| ≤ 2⁻¹;  hi : |z.im| ≤ 126  ⊢ ContinuousAt G z
    rcases eq_or_ne z 0 with rfl | hz
    --> hr : |re 0| ≤ 2⁻¹;  hi : |im 0| ≤ 126  ⊢ ContinuousAt G 0
    · exact h0
    --> hz : z ≠ 0
    · exact (hd z hz hr hi).continuousAt
  have hi : ∀ x : ℝ, |x| ≤ 2⁻¹ → IntervalIntegrable (fun y : ℝ => G (x + y * I)) volume a b := fun x hx =>
    ContinuousOn.intervalIntegrable fun y hy => (ContinuousAt.comp (f := fun y : ℝ => x + y * I)
      (hc _ (by rwa [re_pt]) (by rw [im_pt]; exact abs_le_of_mem ha hb hy)) (by fun_prop)).continuousWithinAt
  have h := integral_boundary_rect_eq_zero_of_differentiable_on_off_countable G ⟨-2⁻¹, a⟩ ⟨2⁻¹, b⟩ {0}
    (Set.countable_singleton _)
    (fun z hz => (hc z (abs_le_of_mem h2 h1 hz.1) (abs_le_of_mem ha hb hz.2)).continuousWithinAt)
    (fun z hz => hd z hz.2 (abs_le_of_mem h2 h1 (Set.Ioo_subset_Icc_self hz.1.1))
      (abs_le_of_mem ha hb (Set.Ioo_subset_Icc_self hz.1.2)))
  have e : row G a - row G b = -I * ∫ y in a..b, jump G y := by
    unfold row jump
    --> ⊢ (∫ (x : ℝ) in -2⁻¹..2⁻¹, G (↑x + ↑a * I)) - ∫ (x : ℝ) in -2⁻¹..2⁻¹, G (↑x + ↑b * I) = -I * ∫ (y : ℝ) in a..b, G (↑2⁻¹ + ↑y * I) - G (↑(-2⁻¹) + ↑y * I)
    rw [intervalIntegral.integral_sub (hi _ h1) (hi _ h2)]
    --> ⊢ … = -I * ((∫ (x : ℝ) in a..b, G (↑2⁻¹ + ↑x * I)) - ∫ (x : ℝ) in a..b, G (↑(-2⁻¹) + ↑x * I))
    simp only [smul_eq_mul] at h
    --> h : (((∫ (x : ℝ) in -2⁻¹..2⁻¹, G (↑x + ↑a * I)) - ∫ (x : ℝ) in -2⁻¹..2⁻¹, G (↑x + ↑b * I)) + I * ∫ (y : ℝ) in a..b, G (↑2⁻¹ + ↑y * I)) - I * ∫ (y : ℝ) in a..b, G (↑(-2⁻¹) + ↑y * I) = 0
    linear_combination h
  rw [e, norm_mul, norm_neg, norm_I, one_mul]
  --> ⊢ ‖∫ (y : ℝ) in a..b, jump G y‖ ≤ δ * 252
  refine (intervalIntegral.norm_integral_le_of_norm_le_const fun y hy =>
    hδ y (abs_le_of_mem ha hb (Set.uIoc_subset_uIcc hy))).trans ?_
  --> ⊢ δ * |b - a| ≤ δ * 252
  exact mul_le_mul_of_nonneg_left (by linarith [abs_sub b a]) ((norm_nonneg _).trans (hδ a ha))

theorem norm_row_le {G : ℂ → ℂ} {y C : ℝ} (h : ∀ z : ℂ, z.im = y → ‖G z‖ ≤ C) : ‖row G y‖ ≤ C :=
  (intervalIntegral.norm_integral_le_of_norm_le_const fun x _ => h _ (im_pt x y)).trans (by norm_num)

theorem row_integrable {G : ℂ → ℂ} {y : ℝ} (h : ∀ z : ℂ, |z.re| ≤ 2⁻¹ → z.im = y → DifferentiableAt ℂ G z) :
    IntervalIntegrable (fun x : ℝ => G (x + y * I)) volume (-2⁻¹) 2⁻¹ :=
  ContinuousOn.intervalIntegrable fun x hx => (ContinuousAt.comp (f := fun x : ℝ => x + y * I)
    (h _ (by rw [re_pt]; exact abs_le_of_mem (by norm_num) (by norm_num) hx) (im_pt x y)).continuousAt
    (by fun_prop)).continuousWithinAt

def qq (z : ℂ) : ℂ := exp (z * (2 * Real.pi * I))

theorem norm_qq (z : ℂ) : ‖qq z‖ = Real.exp (-(z.im * (2 * Real.pi))) := by simp [qq, norm_exp]

theorem qq_ne_one {z : ℂ} (h0 : z ≠ 0) (h : |z.re| ≤ 2⁻¹) : 1 - qq z ≠ 0 := fun e => by
  --> ⊢ False
  obtain ⟨n, hn⟩ := exp_eq_one_iff.1 (sub_eq_zero.1 e).symm
  --> n : ℤ;  hn : z * (2 * ↑Real.pi * I) = ↑n * (2 * ↑Real.pi * I)
  obtain rfl := mul_right_cancel₀ two_pi_I_ne_zero hn
  --> h0 : ↑n ≠ 0;  h : |(↑n).re| ≤ 2⁻¹;  e : 1 - qq ↑n = 0
  --> hn : ↑n * (2 * ↑Real.pi * I) = ↑n * (2 * ↑Real.pi * I)
  have : |(n : ℝ)| < 1 := h.trans_lt (by norm_num)
  exact h0 (Int.cast_eq_zero.2 (Int.abs_lt_one_iff.1 (mod_cast this)))

theorem qq_side (y : ℝ) :
    ∃ r : ℝ, 1 ≤ r ∧ 1 - qq ((2⁻¹ : ℝ) + y * I) = r ∧ 1 - qq ((-2⁻¹ : ℝ) + y * I) = r := by
  refine ⟨1 + Real.exp (-(y * (2 * Real.pi))), le_add_of_nonneg_right (Real.exp_pos _).le, ?_, ?_⟩
  --> ⊢ 1 - qq (↑2⁻¹ + ↑y * I) = ↑(1 + Real.exp (-(y * (2 * Real.pi))))
  · rw [qq, sub_eq_add_neg, ← exp_sub_pi_mul_I]
    --> ⊢ 1 + cexp ((↑2⁻¹ + ↑y * I) * (2 * ↑Real.pi * I) - ↑Real.pi * I) = ↑(1 + Real.exp (-(y * (2 * Real.pi))))
    push_cast
    --> ⊢ 1 + cexp ((2⁻¹ + ↑y * I) * (2 * ↑Real.pi * I) - ↑Real.pi * I) = 1 + cexp (-(↑y * (2 * ↑Real.pi)))
    congr 2
    --> ⊢ (2⁻¹ + ↑y * I) * (2 * ↑Real.pi * I) - ↑Real.pi * I = -(↑y * (2 * ↑Real.pi))
    linear_combination y * 2 * Real.pi * I_sq
  --> ⊢ 1 - qq (↑(-2⁻¹) + ↑y * I) = ↑(1 + Real.exp (-(y * (2 * Real.pi))))
  · rw [qq, sub_eq_add_neg, ← exp_add_pi_mul_I]
    --> ⊢ 1 + cexp ((↑(-2⁻¹) + ↑y * I) * (2 * ↑Real.pi * I) + ↑Real.pi * I) = ↑(1 + Real.exp (-(y * (2 * Real.pi))))
    push_cast
    --> ⊢ 1 + cexp ((-2⁻¹ + ↑y * I) * (2 * ↑Real.pi * I) + ↑Real.pi * I) = 1 + cexp (-(↑y * (2 * ↑Real.pi)))
    congr 2
    --> ⊢ (-2⁻¹ + ↑y * I) * (2 * ↑Real.pi * I) + ↑Real.pi * I = -(↑y * (2 * ↑Real.pi))
    linear_combination y * 2 * Real.pi * I_sq

theorem hasDerivAt_qq (z : ℂ) : HasDerivAt (fun z => 1 - qq z) (-(qq z * (2 * Real.pi * I))) z :=
  (hasDerivAt_mul_const _).cexp.const_sub 1

theorem exists_quot {F : ℂ → ℂ} (hd : DifferentiableAt ℂ F 0) (h0 : F 0 = 0) :
    ∃ G : ℂ → ℂ, ContinuousAt G 0 ∧ ∀ z, z ≠ 0 → G z = F z / (1 - qq z) := by
  refine ⟨_, (continuousAt_dslope_same.2 hd).div
    (continuousAt_dslope_same.2 (hasDerivAt_qq 0).differentiableAt) ?_, fun z hz => ?_⟩
  --> ⊢ dslope (fun z => 1 - qq z) 0 0 ≠ 0
  · rw [dslope_same, (hasDerivAt_qq 0).deriv]
    --> ⊢ -(qq 0 * (2 * ↑Real.pi * I)) ≠ 0
    exact neg_ne_zero.2 (mul_ne_zero (exp_ne_zero _) two_pi_I_ne_zero)
  --> z : ℂ;  hz : z ≠ 0  ⊢ (dslope F 0 / dslope (fun z => 1 - qq z) 0) z = F z / (1 - qq z)
  · have : qq 0 = 1 := by simp [qq]
    simp only [Pi.div_apply, dslope_of_ne _ hz, slope_def_field, h0, this, sub_self, sub_zero]
    --> ⊢ F z / z / ((1 - qq z) / z) = F z / (1 - qq z)
    exact div_div_div_cancel_right₀ hz _ _

/-- Our unit of error. -/
def tiny : ℝ := Real.exp (-772)

theorem tiny_pos : 0 < tiny := Real.exp_pos _

set_option exponentiation.threshold 1000 in
theorem tiny_le : 10 ^ 24 * tiny ≤ 1 / 10 ^ 310 := by
  have h : (2.71 : ℝ) ^ 772 ≤ Real.exp 1 ^ 772 :=
    pow_le_pow_left₀ (by norm_num) (by linarith [Real.exp_one_gt_d9]) _
  rw [Real.exp_one_pow, Nat.cast_ofNat] at h
  --> h : 2.71 ^ 772 ≤ Real.exp 772
  rw [tiny, Real.exp_neg, mul_inv_le_iff₀ (Real.exp_pos _)]
  --> ⊢ 10 ^ 24 ≤ 1 / 10 ^ 310 * Real.exp 772
  exact le_trans (by norm_num) (mul_le_mul_of_nonneg_left h (by positivity))

/-- An almost periodic function on a wide strip has mean almost equal to its value at `0`. -/
theorem row_zero {F : ℂ → ℂ} {M δ : ℝ} (hd : ∀ z : ℂ, |z.im| ≤ 126 → DifferentiableAt ℂ F z) (h0 : F 0 = 0)
    (hM : ∀ z : ℂ, |z.im| ≤ 126 → ‖F z‖ ≤ M) (hδ : ∀ y, |y| ≤ 126 → ‖jump F y‖ ≤ δ) :
    ‖row F 0‖ ≤ 504 * δ + M * tiny / 100000 := by
  have a0 : |(0 : ℝ)| ≤ 126 := by norm_num
  have a1 : |(126 : ℝ)| ≤ 126 := by norm_num
  have a2 : |(-126 : ℝ)| ≤ 126 := by norm_num
  have hM0 : 0 ≤ M := (norm_nonneg _).trans (hM 0 a0)
  obtain ⟨G, hG0, hG⟩ := exists_quot (hd 0 a0) h0
  --> G : ℂ → ℂ;  hG0 : ContinuousAt G 0;  hG : ∀ (z : ℂ), z ≠ 0 → G z = F z / (1 - qq z)
  have hne : ∀ {z : ℂ} {y : ℝ}, z.im = y → y ≠ 0 → z ≠ 0 := fun h hy e => hy (by rw [← h, e, zero_im])
  have hGd : ∀ z : ℂ, z ≠ 0 → |z.re| ≤ 2⁻¹ → |z.im| ≤ 126 → DifferentiableAt ℂ G z := fun z hz hr hi =>
    ((hd z hi).div (hasDerivAt_qq z).differentiableAt (qq_ne_one hz hr)).congr_of_eventuallyEq
      ((eventually_ne_nhds hz).mono hG)
  have h1 := row_shift a0 a1 (hd 0 a0).continuousAt (fun z _ _ => hd z) hδ
  --> h1 : ‖row F 0 - row F 126‖ ≤ δ * 252
  have h2 := row_shift (δ := δ) a1 a2 hG0 hGd fun y hy => by
    --> y : ℝ;  hy : |y| ≤ 126  ⊢ ‖jump G y‖ ≤ δ
    obtain ⟨r, hr, e1, e2⟩ := qq_side y
    --> r : ℝ;  hr : 1 ≤ r;  e1 : 1 - qq (↑2⁻¹ + ↑y * I) = ↑r;  e2 : 1 - qq (↑(-2⁻¹) + ↑y * I) = ↑r
    have : ∀ x : ℝ, x ≠ 0 → (x : ℂ) + y * I ≠ 0 := fun x hx e => hx (by rw [← re_pt x y, e, zero_re])
    rw [jump, hG _ (this _ (by norm_num)), hG _ (this _ (by norm_num)), e1, e2, ← sub_div, norm_div, norm_real]
    --> ⊢ ‖F (↑2⁻¹ + ↑y * I) - F (↑(-2⁻¹) + ↑y * I)‖ / ‖r‖ ≤ δ
    exact (div_le_self (norm_nonneg _) (hr.trans (le_abs_self r))).trans (hδ y hy)
  --> h2 : ‖row G 126 - row G (-126)‖ ≤ δ * 252
  obtain ⟨R, hR⟩ : ∃ R, Real.exp (126 * (2 * Real.pi)) = R := ⟨_, rfl⟩
  have hR1 : 100 ≤ R := by linarith [Real.add_one_le_exp (126 * (2 * Real.pi)), Real.two_le_pi]
  have hR2 : 2 ^ 19 ≤ tiny * R := by
    refine (pow_le_pow_left₀ (b := Real.exp 1) (by norm_num) (by linarith [Real.add_one_le_exp 1]) _).trans ?_
    --> ⊢ Real.exp 1 ^ 19 ≤ tiny * R
    rw [Real.exp_one_pow, ← hR, tiny, ← Real.exp_add, Real.exp_le_exp, Nat.cast_ofNat]
    --> ⊢ 19 ≤ -772 + 126 * (2 * Real.pi)
    linarith [Real.pi_gt_d2]
  have key : ∀ z q : ℂ, |z.im| ≤ 126 → ‖q‖ = R → ‖F z / (1 - q)‖ ≤ M * (tiny / 200000) := fun z q hz hq => by
    --> z q : ℂ;  hz : |z.im| ≤ 126;  hq : ‖q‖ = R  ⊢ ‖F z / (1 - q)‖ ≤ M * (tiny / 200000)
    have : 0.99 * R ≤ ‖1 - q‖ := by linarith [norm_sub_norm_le q 1, norm_sub_rev q 1, norm_one (α := ℂ)]
    rw [norm_div, div_eq_mul_inv]
    --> ⊢ ‖F z‖ * ‖1 - q‖⁻¹ ≤ M * (tiny / 200000)
    refine mul_le_mul (hM z hz) ?_ (by positivity) hM0
    --> ⊢ ‖1 - q‖⁻¹ ≤ tiny / 200000
    rw [inv_le_iff_one_le_mul₀ (by linarith)]
    --> ⊢ 1 ≤ tiny / 200000 * ‖1 - q‖
    linarith [mul_le_mul_of_nonneg_left this tiny_pos.le]
  have h3 : ‖row G (-126)‖ ≤ M * (tiny / 200000) := norm_row_le fun z hz => by
    --> z : ℂ;  hz : z.im = -126  ⊢ ‖G z‖ ≤ M * (tiny / 200000)
    rw [hG z (hne hz (by norm_num))]
    --> ⊢ ‖F z / (1 - qq z)‖ ≤ M * (tiny / 200000)
    exact key z _ (hz ▸ a2) (by rw [norm_qq, hz, neg_mul, neg_neg, hR])
  have h4 : ‖row F 126 - row G 126‖ ≤ M * (tiny / 200000) := by
    rw [row, row, ← intervalIntegral.integral_sub (row_integrable fun z _ hz => hd z (by rwa [hz]))
      (row_integrable fun z hr hz => hGd z (hne hz (by norm_num)) hr (by rwa [hz]))]
    --> ⊢ ‖∫ (x : ℝ) in -2⁻¹..2⁻¹, F (↑x + ↑126 * I) - G (↑x + ↑126 * I)‖ ≤ M * (tiny / 200000)
    refine norm_row_le (G := fun z => F z - G z) fun z hz => ?_
    --> z : ℂ;  hz : z.im = 126  ⊢ ‖F z - G z‖ ≤ M * (tiny / 200000)
    have hq : ‖(qq z)⁻¹‖ = R := by rw [norm_inv, norm_qq, hz, Real.exp_neg, inv_inv, hR]
    have q0 : qq z ≠ 0 := exp_ne_zero _
    have q1 : qq z ≠ 1 := fun e => by rw [e, inv_one, norm_one] at hq; /-> hq : 1 = R;  e : qq z = 1  ⊢ False -/ linarith
    have q2 := sub_ne_zero.2 q1
    --> q2 : qq z - 1 ≠ 0
    have q3 := sub_ne_zero.2 q1.symm
    --> q3 : 1 - qq z ≠ 0
    refine le_trans (le_of_eq (congrArg _ ?_)) (key z _ (by rwa [hz]) hq)
    --> ⊢ F z - G z = F z / (1 - (qq z)⁻¹)
    rw [hG z (hne hz (by norm_num))]
    --> ⊢ F z - F z / (1 - qq z) = F z / (1 - (qq z)⁻¹)
    field_simp
    --> ⊢ F z * (1 - qq z - 1) * (qq z - 1) = F z * qq z * (1 - qq z)
    ring
  linarith [norm_sub_norm_le (row F 0) (row F 126), norm_sub_norm_le (row F 126) (row G 126),
    norm_sub_norm_le (row G 126) (row G (-126))]

/-- The trapezoid rule with step `1`. -/
theorem trap_strip {f : ℂ → ℂ} {C : ℝ} {K : ℕ} (hK : (K : ℝ) = 131072)
    (hd : ∀ z : ℂ, |z.im| ≤ 126 → DifferentiableAt ℂ f z) (hC : ∀ z : ℂ, |z.im| ≤ 126 → ‖f z‖ ≤ C)
    (hs : ∀ z : ℂ, |z.im| ≤ 126 → 65535 ≤ |z.re - 65536| → ‖f z‖ ≤ C * tiny) :
    ‖(∫ x in (-2⁻¹ : ℝ)..-2⁻¹ + K, f x) - ∑ k ∈ Finset.range K, f k‖ ≤ 1011 * (C * tiny) := by
  have hr : ∀ x : ℝ, |(x : ℂ).im| ≤ 126 := fun x => by norm_num
  have hk : ∀ {z : ℂ} (k : ℕ), |z.im| ≤ 126 → |(z + k).im| ≤ 126 := fun k h => by simpa using h
  have hc : Continuous fun x : ℝ => f x :=
    continuous_iff_continuousAt.2 fun x => (hd x (hr x)).continuousAt.comp continuous_ofReal.continuousAt
  have h := row_zero (F := fun z => ∑ k ∈ Finset.range K, (f (z + k) - f k)) (M := K * (C + C))
    (δ := C * tiny + C * tiny)
    (fun z hz => DifferentiableAt.fun_sum fun k _ =>
      (differentiableAt_comp_add_const.2 (hd _ (hk k hz))).sub_const _)
    (by simp only [zero_add, sub_self, Finset.sum_const_zero])
    (fun z hz => (norm_sum_le_of_le _ fun k _ => norm_sub_le_of_le (hC _ (hk k hz)) (hC _ (hr k))).trans
      (by rw [Finset.sum_const, Finset.card_range, nsmul_eq_mul]))
    (fun y hy => by
      --> y : ℝ;  hy : |y| ≤ 126
      --> ⊢ ‖jump (fun z => ∑ k ∈ Finset.range K, (f (z + ↑k) - f ↑k)) y‖ ≤ C * tiny + C * tiny
      have e := Finset.sum_range_sub (fun k : ℕ => f ((-2⁻¹ : ℝ) + y * I + k)) K
      --> e : ∑ i ∈ Finset.range K, (f (↑(-2⁻¹) + ↑y * I + ↑(i + 1)) - f (↑(-2⁻¹) + ↑y * I + ↑i)) = f (↑(-2⁻¹) + ↑y * I + ↑K) - f (↑(-2⁻¹) + ↑y * I + ↑0)
      rw [jump, ← Finset.sum_sub_distrib, Eq.trans (Finset.sum_congr rfl fun k _ => ?_) e]
      --> ⊢ ‖f (↑(-2⁻¹) + ↑y * I + ↑K) - f (↑(-2⁻¹) + ↑y * I + ↑0)‖ ≤ C * tiny + C * tiny
      · refine norm_sub_le_of_le (hs _ (hk _ (by rwa [im_pt])) ?_) (hs _ (hk _ (by rwa [im_pt])) ?_) <;>
          rw [add_re, re_pt, natCast_re] <;> norm_num [hK]
      --> k : ℕ;  x✝ : k ∈ Finset.range K
      --> ⊢ f (↑2⁻¹ + ↑y * I + ↑k) - f ↑k - (f (↑(-2⁻¹) + ↑y * I + ↑k) - f ↑k) = f (↑(-2⁻¹) + ↑y * I + ↑(k + 1)) - f (↑(-2⁻¹) + ↑y * I + ↑k)
      · rw [sub_sub_sub_cancel_right]
        --> ⊢ f (↑2⁻¹ + ↑y * I + ↑k) - f (↑(-2⁻¹) + ↑y * I + ↑k) = …
        congr 2
        --> ⊢ ↑2⁻¹ + ↑y * I + ↑k = ↑(-2⁻¹) + ↑y * I + ↑(k + 1)
        push_cast
        --> ⊢ 2⁻¹ + ↑y * I + ↑k = -2⁻¹ + ↑y * I + (↑k + 1)
        ring)
  --> h : ‖row (fun z => ∑ k ∈ Finset.range K, (f (z + ↑k) - f ↑k)) 0‖ ≤ 504 * (C * tiny + C * tiny) + ↑K * (C + C) * tiny / 100000
  refine le_trans (le_of_eq (congrArg _ ?_)) (h.trans ?_)
  --> ⊢ … = row (fun z => ∑ k ∈ Finset.range K, (f (z + ↑k) - f ↑k)) 0
  · have e := intervalIntegral.sum_integral_adjacent_intervals (a := fun k => -2⁻¹ + k) (n := K) (μ := volume)
      fun k _ => hc.intervalIntegrable _ _
    --> e : ∑ k ∈ Finset.range K, ∫ (x : ℝ) in -2⁻¹ + ↑k..-2⁻¹ + ↑(k + 1), f ↑x = ∫ (x : ℝ) in -2⁻¹ + ↑0..-2⁻¹ + ↑K, f ↑x
    rw [Nat.cast_zero, add_zero] at e
    --> e : ∑ k ∈ Finset.range K, ∫ (x : ℝ) in -2⁻¹ + ↑k..-2⁻¹ + ↑(k + 1), f ↑x = ∫ (x : ℝ) in -2⁻¹..-2⁻¹ + ↑K, f ↑x
    have hi : ∀ k : ℕ, IntervalIntegrable (fun x : ℝ => f (x + k : ℝ)) volume (-2⁻¹) 2⁻¹ := fun k =>
      (hc.comp (continuous_add_const _)).intervalIntegrable _ _
    have e' : ∀ (x : ℝ) (k : ℕ), (x : ℂ) + (0 : ℝ) * I + k = (x + k : ℝ) := fun x k => by simp
    simp only [row, e']
    --> ⊢ … = ∫ (x : ℝ) in -2⁻¹..2⁻¹, ∑ x_1 ∈ Finset.range K, (f ↑(x + ↑x_1) - f ↑x_1)
    rw [← e, ← Finset.sum_sub_distrib,
      intervalIntegral.integral_finsetSum fun k _ => (hi k).sub intervalIntegrable_const]
    --> ⊢ ∑ x ∈ Finset.range K, ((∫ (x : ℝ) in -2⁻¹ + ↑x..-2⁻¹ + ↑(x + 1), f ↑x) - f ↑x) = ∑ i ∈ Finset.range K, ∫ (x : ℝ) in -2⁻¹..2⁻¹, f ↑(x + ↑i) - f ↑i
    refine Finset.sum_congr rfl fun k _ => ?_
    --> k : ℕ;  x✝ : k ∈ Finset.range K
    --> ⊢ (∫ (x : ℝ) in -2⁻¹ + ↑k..-2⁻¹ + ↑(k + 1), f ↑x) - f ↑k = ∫ (x : ℝ) in -2⁻¹..2⁻¹, f ↑(x + ↑k) - f ↑k
    rw [intervalIntegral.integral_sub (hi k) intervalIntegrable_const,
      intervalIntegral.integral_comp_add_right (fun x : ℝ => f x), intervalIntegral.integral_const,
      show (-2⁻¹ : ℝ) + (k + 1 : ℕ) = 2⁻¹ + k by push_cast; /-> ⊢ -2⁻¹ + (↑k + 1) = 2⁻¹ + ↑k -/ ring]
    --> ⊢ (∫ (x : ℝ) in -2⁻¹ + ↑k..2⁻¹ + ↑k, f ↑x) - f ↑k = (∫ (x : ℝ) in -2⁻¹ + ↑k..2⁻¹ + ↑k, f ↑x) - (2⁻¹ - -2⁻¹) • f ↑k
    norm_num
  --> ⊢ 504 * (C * tiny + C * tiny) + ↑K * (C + C) * tiny / 100000 ≤ 1011 * (C * tiny)
  · rw [hK]
    --> ⊢ 504 * (C * tiny + C * tiny) + 131072 * (C + C) * tiny / 100000 ≤ 1011 * (C * tiny)
    linarith [mul_nonneg ((norm_nonneg _).trans (hC _ (hr 0))) tiny_pos.le]

/-- A sector that contains `|arg x| ≤ 3/2`. -/
def Sector (x : ℂ) : Prop := ‖x‖ < 20 * x.re

theorem Sector.re_pos {x : ℂ} (h : Sector x) : 0 < x.re := by linarith [norm_nonneg x, show _ < _ from h]

theorem Sector.norm_pos {x : ℂ} (h : Sector x) : 0 < ‖x‖ := h.re_pos.trans_le (re_le_norm x)

theorem Sector.ne_zero {x : ℂ} (h : Sector x) : x ≠ 0 := norm_pos_iff.1 h.norm_pos

theorem sector_ofReal {x : ℝ} (h : 0 < x) : Sector x := by
  rw [Sector, norm_real, Real.norm_of_nonneg h.le, ofReal_re]
  --> ⊢ x < 20 * x
  linarith

theorem sector_exp {z : ℂ} (h : |z.im| ≤ 3 / 2) : Sector (exp z) := by
  have d : ∀ {x y a b : ℝ}, a ≤ Real.cos x → y = 2 * x → 0 ≤ a → b ≤ 2 * a ^ 2 - 1 → b ≤ Real.cos y :=
    fun h e ha hb => by rw [e, Real.cos_two_mul]; /-> x✝ y✝ a✝ b✝ : ℝ;  h : a✝ ≤ Real.cos x✝;  e : y✝ = 2 * x✝;  ha : 0 ≤ a✝;  hb : b✝ ≤ 2 * a✝ ^ 2 - 1  ⊢ b✝ ≤ 2 * Real.cos x✝ ^ 2 - 1 -/ linarith [pow_le_pow_left₀ ha h 2]
  have h1 : 0.728 ≤ Real.cos (3 / 4) :=
    d (Real.one_sub_sq_div_two_le_cos (x := 3 / 8)) (by norm_num) (by norm_num) (by norm_num)
  have h2 : 0.059 ≤ Real.cos (3 / 2) := d h1 (by norm_num) (by norm_num) (by norm_num)
  have h3 := Real.cos_le_cos_of_nonneg_of_le_pi (abs_nonneg _) (by linarith [Real.two_le_pi]) h
  --> h3 : Real.cos (3 / 2) ≤ Real.cos |z.im|
  rw [Real.cos_abs] at h3
  --> h3 : Real.cos (3 / 2) ≤ Real.cos z.im
  rw [Sector, norm_exp, exp_re]
  --> ⊢ Real.exp z.re < 20 * (Real.exp z.re * Real.cos z.im)
  linarith [mul_le_mul_of_nonneg_left (h2.trans h3) (Real.exp_pos z.re).le, Real.exp_pos z.re]

/-- The required decay of `x * f x` at `0` and `∞`. -/
def decay (r : ℝ) : ℝ := Real.exp (-(0.99 * |Real.log r|))

/-- The integrands that we can handle. -/
def Good (f : ℝ → ℝ) : Prop :=
  ∃ F : ℂ → ℂ, (∀ x : ℝ, f x = (F x).re) ∧
    ∀ x, Sector x → DifferentiableAt ℂ F x ∧ ‖x‖ * ‖F x‖ ≤ 10 ^ 22 * decay ‖x‖

theorem Good.continuousOn {f : ℝ → ℝ} (h : Good f) : ContinuousOn f (Set.Ioi 0) := fun x hx => by
  --> ⊢ ContinuousWithinAt f (Set.Ioi 0) x
  obtain ⟨F, e, h⟩ := h
  --> F : ℂ → ℂ;  e : ∀ (x : ℝ), f x = (F ↑x).re
  --> h : ∀ (x : ℂ), Sector x → DifferentiableAt ℂ F x ∧ ‖x‖ * ‖F x‖ ≤ 10 ^ 22 * decay ‖x‖
  rw [funext e]
  --> ⊢ ContinuousWithinAt (fun x => (F ↑x).re) (Set.Ioi 0) x
  exact (continuous_re.continuousAt.comp
    ((h x (sector_ofReal hx)).1.continuousAt.comp continuous_ofReal.continuousAt)).continuousWithinAt

theorem Good.tail {f : ℝ → ℝ} (h : Good f) {s : ℝ} (hs : |s + 1| = 0.99) {S : Set ℝ} (hm : MeasurableSet S)
    (hS : S ⊆ Set.Ioi 0) (hi : IntegrableOn (fun x : ℝ => x ^ s) S) :
    IntegrableOn f S ∧ |∫ x in S, f x| ≤ 10 ^ 22 * ∫ x in S, x ^ s := by
  have hb : ∀ᵐ x ∂volume.restrict S, ‖f x‖ ≤ 10 ^ 22 * x ^ s := ae_restrict_of_forall_mem hm fun x hx => by
    --> x : ℝ;  hx : x ∈ S  ⊢ ‖f x‖ ≤ 10 ^ 22 * x ^ s
    have hx : 0 < x := hS hx
    obtain ⟨F, e, h⟩ := h
    --> F : ℂ → ℂ;  e : ∀ (x : ℝ), f x = (F ↑x).re
    --> h : ∀ (x : ℂ), Sector x → DifferentiableAt ℂ F x ∧ ‖x‖ * ‖F x‖ ≤ 10 ^ 22 * decay ‖x‖
    have h1 := (h x (sector_ofReal hx)).2
    --> h1 : ‖↑x‖ * ‖F ↑x‖ ≤ 10 ^ 22 * decay ‖↑x‖
    rw [norm_real, Real.norm_of_nonneg hx.le] at h1
    --> h1 : x * ‖F ↑x‖ ≤ 10 ^ 22 * decay x
    have h2 : decay x ≤ x ^ s * x := by
      rw [← Real.rpow_add_one hx.ne', Real.rpow_def_of_pos hx, decay, Real.exp_le_exp, ← hs, mul_comm, ← abs_mul]
      --> ⊢ -|Real.log x * (s + 1)| ≤ Real.log x * (s + 1)
      exact neg_abs_le _
    rw [e]
    --> ⊢ ‖(F ↑x).re‖ ≤ 10 ^ 22 * x ^ s
    exact (abs_re_le_norm _).trans (le_of_mul_le_mul_left (by linarith) hx)
  rw [← integral_const_mul]
  --> ⊢ IntegrableOn f S volume ∧ |∫ (x : ℝ) in S, f x| ≤ ∫ (a : ℝ) in S, 10 ^ 22 * a ^ s
  exact ⟨(hi.const_mul _).mono' ((h.continuousOn.mono hS).aestronglyMeasurable hm) hb,
    norm_integral_le_of_norm_le (hi.const_mul _) hb⟩

def grid (u : ℝ) : ℝ := Real.exp ((u - 65536) / 84)

theorem grid_pos (u : ℝ) : 0 < grid u := Real.exp_pos _

theorem Good.middle {f : ℝ → ℝ} (h : Good f) {K : ℕ} (hK : (K : ℝ) = 131072) :
    |(∫ x in grid (-2⁻¹)..grid (-2⁻¹ + K), f x) - trap K f| ≤ 13 * (10 ^ 22 * tiny) := by
  have hg : Continuous grid := by unfold grid; /-> ⊢ Continuous fun u => Real.exp ((u - 65536) / 84) -/ fun_prop
  rw [← intervalIntegral.integral_comp_mul_deriv' (f := grid) (f' := fun u => grid u * (1 / 84))
    (fun u _ => (((hasDerivAt_id' u).sub_const _).div_const _).exp) (by fun_prop)
    (h.continuousOn.mono (Set.image_subset_iff.2 fun u _ => grid_pos u))]
  --> ⊢ |(∫ (x : ℝ) in -2⁻¹..-2⁻¹ + ↑K, (f ∘ grid) x * (grid x * (1 / 84))) - trap K f| ≤ 13 * (10 ^ 22 * tiny)
  obtain ⟨F, e, h⟩ := h
  --> F : ℂ → ℂ;  e : ∀ (x : ℝ), f x = (F ↑x).re
  --> h : ∀ (x : ℂ), Sector x → DifferentiableAt ℂ F x ∧ ‖x‖ * ‖F x‖ ≤ 10 ^ 22 * decay ‖x‖
  obtain ⟨p, hp⟩ : ∃ p : ℂ → ℂ, p = fun z => exp ((z - 65536) / 84) := ⟨_, rfl⟩
  have hS : ∀ z : ℂ, |z.im| ≤ 126 → Sector (p z) := fun z hz => hp ▸ sector_exp (by
    --> z : ℂ;  hz : |z.im| ≤ 126  ⊢ |((z - 65536) / 84).im| ≤ 3 / 2
    rw [div_ofNat_im, sub_im, im_ofNat, sub_zero, abs_div, Nat.abs_ofNat]; /-> ⊢ |z.im| / 84 ≤ 3 / 2 -/ linarith)
  have hpd : Differentiable ℂ p := by rw [hp]; /-> ⊢ Differentiable ℂ fun z => cexp ((z - 65536) / 84) -/ fun_prop
  have hd : ∀ z : ℂ, |z.im| ≤ 126 → DifferentiableAt ℂ (fun z => p z * F (p z)) z := fun z hz =>
    (hpd z).mul ((h _ (hS z hz)).1.comp z (hpd z))
  have hb : ∀ (z : ℂ) (t : ℝ), |z.im| ≤ 126 → -(0.99 * (|z.re - 65536| / 84)) ≤ t →
      ‖p z * F (p z)‖ ≤ 10 ^ 22 * Real.exp t := fun z t hz ht => by
    --> z : ℂ;  t : ℝ;  hz : |z.im| ≤ 126;  ht : -(0.99 * (|z.re - 65536| / 84)) ≤ t
    --> ⊢ ‖p z * F (p z)‖ ≤ 10 ^ 22 * Real.exp t
    refine (norm_mul_le _ _).trans ((h _ (hS z hz)).2.trans (mul_le_mul_of_nonneg_left ?_ (by norm_num)))
    --> ⊢ decay ‖p z‖ ≤ Real.exp t
    rwa [hp, decay, norm_exp, Real.log_exp, Real.exp_le_exp, div_ofNat_re, sub_re, re_ofNat, abs_div,
      Nat.abs_ofNat]
  have H := (abs_re_le_norm _).trans (trap_strip (C := 10 ^ 22) hK hd
    (fun z hz => (hb z 0 hz (neg_nonpos.2 (by positivity))).trans (by rw [Real.exp_zero, mul_one]))
    (fun z hz hr => hb z _ hz (by linarith)))
  --> H : |((∫ (x : ℝ) in -2⁻¹..-2⁻¹ + ↑K, p ↑x * F (p ↑x)) - ∑ k ∈ Finset.range K, p ↑k * F (p ↑k)).re| ≤ 1011 * (10 ^ 22 * tiny)
  have hc : Continuous fun x : ℝ => p x * F (p x) := continuous_iff_continuousAt.2 fun x =>
    (hd x (by norm_num)).continuousAt.comp continuous_ofReal.continuousAt
  have e1 : ∀ u : ℝ, (p u * F (p u)).re = grid u * f (grid u) := fun u => by
    --> u : ℝ  ⊢ (p ↑u * F (p ↑u)).re = grid u * f (grid u)
    rw [show p u = grid u by rw [hp, grid]; push_cast; rfl, re_ofReal_mul, e]
  have e2 : ∀ k : ℕ, (p k * F (p k)).re = node k * f (node k) := fun k => e1 k
  have e3 := reCLM.intervalIntegral_comp_comm (hc.intervalIntegrable (μ := volume) (-2⁻¹) (-2⁻¹ + K))
  --> e3 : ∫ (x : ℝ) in -2⁻¹..-2⁻¹ + ↑K, reCLM (p ↑x * F (p ↑x)) = reCLM (∫ (x : ℝ) in -2⁻¹..-2⁻¹ + ↑K, p ↑x * F (p ↑x))
  simp only [reCLM_apply, e1] at e3
  --> e3 : ∫ (x : ℝ) in -2⁻¹..-2⁻¹ + ↑K, grid x * f (grid x) = (∫ (x : ℝ) in -2⁻¹..-2⁻¹ + ↑K, p ↑x * F (p ↑x)).re
  simp only [sub_re, ← e3, re_sum, e2] at H
  --> H : |(∫ (x : ℝ) in -2⁻¹..-2⁻¹ + ↑K, grid x * f (grid x)) - ∑ x ∈ Finset.range K, node x * f (node x)| ≤ 1011 * (10 ^ 22 * tiny)
  have e4 : ∀ u, (f ∘ grid) u * (grid u * (1 / 84)) = grid u * f (grid u) / 84 := fun u => by
    --> u : ℝ  ⊢ (f ∘ grid) u * (grid u * (1 / 84)) = grid u * f (grid u) / 84
    rw [Function.comp_apply]; /-> ⊢ f (grid u) * (grid u * (1 / 84)) = grid u * f (grid u) / 84 -/ ring
  simp only [e4]
  --> ⊢ |(∫ (x : ℝ) in -2⁻¹..-2⁻¹ + ↑K, grid x * f (grid x) / 84) - trap K f| ≤ 13 * (10 ^ 22 * tiny)
  rw [intervalIntegral.integral_div, trap, ← sub_div, abs_div, Nat.abs_ofNat]
  --> ⊢ |(∫ (x : ℝ) in -2⁻¹..-2⁻¹ + ↑K, grid x * f (grid x)) - ∑ k ∈ Finset.range K, node k * f (node k)| / 84 ≤ 13 * (10 ^ 22 * tiny)
  linarith [tiny_pos]

theorem Good.quad {f : ℝ → ℝ} (h : Good f) {K : ℕ} (hK : (K : ℝ) = 131072) :
    IntegrableOn f (Set.Ioi 0) ∧ |(∫ x in Set.Ioi 0, f x) - trap K f| ≤ 16 * (10 ^ 22 * tiny) := by
  have hr := fun u => h.tail (s := -1.99) (by norm_num) measurableSet_Ioi (Set.Ioi_subset_Ioi (grid_pos u).le)
    (integrableOn_Ioi_rpow_of_lt (by norm_num) (grid_pos u))
  --> hr : ∀ (u : ℝ), IntegrableOn f (Set.Ioi (grid u)) volume ∧ |∫ (x : ℝ) in Set.Ioi (grid u), f x| ≤ 10 ^ 22 * ∫ (x : ℝ) in Set.Ioi (grid u), x ^ (-1.99)
  obtain ⟨hi, h1⟩ := h.tail (s := -0.01) (by norm_num) measurableSet_Ioc Set.Ioc_subset_Ioi_self
    (intervalIntegral.intervalIntegrable_rpow' (b := grid (-2⁻¹)) (by norm_num)).1
  --> hi : IntegrableOn f (Set.Ioc 0 (grid (-2⁻¹))) volume
  --> h1 : |∫ (x : ℝ) in Set.Ioc 0 (grid (-2⁻¹)), f x| ≤ 10 ^ 22 * ∫ (x : ℝ) in Set.Ioc 0 (grid (-2⁻¹)), x ^ (-1e-2)
  have hI := hi.union (hr (-2⁻¹)).1
  --> hI : IntegrableOn f (Set.Ioc 0 (grid (-2⁻¹)) ∪ Set.Ioi (grid (-2⁻¹))) volume
  rw [Set.Ioc_union_Ioi_eq_Ioi (grid_pos _).le] at hI
  --> hI : IntegrableOn f (Set.Ioi 0) volume
  refine ⟨hI, ?_⟩
  --> ⊢ |(∫ (x : ℝ) in Set.Ioi 0, f x) - trap K f| ≤ 16 * (10 ^ 22 * tiny)
  have h2 := h.middle hK
  --> h2 : |(∫ (x : ℝ) in grid (-2⁻¹)..grid (-2⁻¹ + ↑K), f x) - trap K f| ≤ 13 * (10 ^ 22 * tiny)
  have h3 := (hr (-2⁻¹ + K)).2
  --> h3 : |∫ (x : ℝ) in Set.Ioi (grid (-2⁻¹ + ↑K)), f x| ≤ 10 ^ 22 * ∫ (x : ℝ) in Set.Ioi (grid (-2⁻¹ + ↑K)), x ^ (-1.99)
  simp only [← intervalIntegral.integral_of_le (grid_pos _).le] at h1
  --> h1 : |∫ (x : ℝ) in 0..grid (-2⁻¹), f x| ≤ 10 ^ 22 * ∫ (x : ℝ) in 0..grid (-2⁻¹), x ^ (-1e-2)
  rw [integral_rpow (.inl (by norm_num)), Real.zero_rpow (by norm_num)] at h1
  --> h1 : |∫ (x : ℝ) in 0..grid (-2⁻¹), f x| ≤ 10 ^ 22 * ((grid (-2⁻¹) ^ (-1e-2 + 1) - 0) / (-1e-2 + 1))
  rw [integral_Ioi_rpow_of_lt (by norm_num) (grid_pos _)] at h3
  --> h3 : |∫ (x : ℝ) in Set.Ioi (grid (-2⁻¹ + ↑K)), f x| ≤ 10 ^ 22 * (-grid (-2⁻¹ + ↑K) ^ (-1.99 + 1) / (-1.99 + 1))
  have ht : ∀ u s : ℝ, (u - 65536) / 84 * s ≤ -772 → grid u ^ s ≤ tiny := fun u s h => by
    --> u s : ℝ;  h : (u - 65536) / 84 * s ≤ -772  ⊢ grid u ^ s ≤ tiny
    rwa [grid, ← Real.exp_mul, tiny, Real.exp_le_exp]
  have h4 := ht (-2⁻¹) (-0.01 + 1) (by norm_num)
  --> h4 : grid (-2⁻¹) ^ (-1e-2 + 1) ≤ tiny
  have h5 := ht (-2⁻¹ + K) (-1.99 + 1) (by norm_num [hK])
  --> h5 : grid (-2⁻¹ + ↑K) ^ (-1.99 + 1) ≤ tiny
  rw [← intervalIntegral.integral_interval_add_Ioi hI (hr (-2⁻¹)).1,
    ← intervalIntegral.integral_interval_add_Ioi (hr (-2⁻¹)).1 (hr (-2⁻¹ + K)).1]
  --> ⊢ |(∫ (x : ℝ) in 0..grid (-2⁻¹), f x) + ((∫ (x : ℝ) in grid (-2⁻¹)..grid (-2⁻¹ + ↑K), f x) + ∫ (x : ℝ) in Set.Ioi (grid (-2⁻¹ + ↑K)), f x ∂volume) - trap K f| ≤ 16 * (10 ^ 22 * tiny)
  generalize grid _ ^ (_ : ℝ) = A at h4 h1
  --> A : ℝ;  h4 : A ≤ tiny;  h1 : |∫ (x : ℝ) in 0..grid (-2⁻¹), f x| ≤ 10 ^ 22 * ((A - 0) / (-1e-2 + 1))
  generalize grid _ ^ (_ : ℝ) = B at h5 h3
  --> B : ℝ;  h5 : B ≤ tiny
  --> h3 : |∫ (x : ℝ) in Set.Ioi (grid (-2⁻¹ + ↑K)), f x| ≤ 10 ^ 22 * (-B / (-1.99 + 1))
  rw [add_sub_assoc, add_sub_right_comm]
  --> ⊢ |(∫ (x : ℝ) in 0..grid (-2⁻¹), f x) + (… - trap K f + …)| ≤ 16 * (10 ^ 22 * tiny)
  refine (norm_add_le_of_le (E := ℝ) h1 (norm_add_le_of_le (E := ℝ) h2 h3)).trans ?_
  --> ⊢ 10 ^ 22 * ((A - 0) / (-1e-2 + 1)) + (13 * (10 ^ 22 * tiny) + 10 ^ 22 * (-B / (-1.99 + 1))) ≤ 16 * (10 ^ 22 * tiny)
  rw [show (-0.01 + 1 : ℝ) = 99 / 100 by norm_num, show (-1.99 + 1 : ℝ) = -(99 / 100) by norm_num]
  --> ⊢ 10 ^ 22 * ((A - 0) / (99 / 100)) + (13 * (10 ^ 22 * tiny) + 10 ^ 22 * (-B / -(99 / 100))) ≤ 16 * (10 ^ 22 * tiny)
  linarith [tiny_pos]

theorem Good.pair {f g : ℝ → ℝ} (hf : Good f) (hg : Good g) {K : ℕ} (hK : K = 131072) :
    IntegrableOn f (Set.Ioi 0) ∧ IntegrableOn g (Set.Ioi 0) ∧
    |(∫ x in Set.Ioi 0, f x) / (2 * Real.pi) + (∫ x in Set.Ioi 0, g x) -
      (trap K f / (2 * Real.pi) + trap K g)| ≤ 1 / 10 ^ 310 := by
  have hK : (K : ℝ) = 131072 := by rw [hK, Nat.cast_ofNat]
  obtain ⟨i1, h1⟩ := hf.quad hK
  --> i1 : IntegrableOn f (Set.Ioi 0) volume
  --> h1 : |(∫ (x : ℝ) in Set.Ioi 0, f x) - trap K f| ≤ 16 * (10 ^ 22 * tiny)
  obtain ⟨i2, h2⟩ := hg.quad hK
  --> i2 : IntegrableOn g (Set.Ioi 0) volume
  --> h2 : |(∫ (x : ℝ) in Set.Ioi 0, g x) - trap K g| ≤ 16 * (10 ^ 22 * tiny)
  refine ⟨i1, i2, le_trans ?_ tiny_le⟩
  --> ⊢ … ≤ 10 ^ 24 * tiny
  rw [add_sub_add_comm, ← sub_div]
  --> ⊢ |((∫ (x : ℝ) in Set.Ioi 0, f x) - trap K f) / (2 * Real.pi) + ((∫ (x : ℝ) in Set.Ioi 0, g x) - trap K g)| ≤ 10 ^ 24 * tiny
  refine (abs_add_le _ _).trans ?_
  --> ⊢ |…| + |(∫ (x : ℝ) in Set.Ioi 0, g x) - trap K g| ≤ 10 ^ 24 * tiny
  rw [abs_div, abs_of_pos Real.two_pi_pos]
  --> ⊢ |(∫ (x : ℝ) in Set.Ioi 0, f x) - trap K f| / (2 * Real.pi) + … ≤ 10 ^ 24 * tiny
  linarith [(div_le_self (b := 2 * Real.pi) (abs_nonneg _) (by linarith [Real.two_le_pi])).trans h1, tiny_pos]

end

end SYK.Quad

end

section -- S.Quad


/-! The trapezoid rule in `log x` is accurate to 310 digits on the four integrands. -/

set_option autoImplicit false

namespace SYK

open MeasureTheory

namespace Quad

noncomputable section

open Complex

variable {N : ℕ} {E w v : ℕ → ℝ} {x y : ℂ} {r : ℝ}

theorem le_decay {y : ℝ} (hr : 0 < r) (hy : 0 ≤ y) (h : (1 + r ^ 2) * y ≤ 10 ^ 20 * (1 + |Real.log r|)) :
    r * y ≤ 10 ^ 22 * decay r := by
  have h1 : r * Real.exp |Real.log r| ≤ 1 + r ^ 2 := by
    rcases abs_choice (Real.log r) with e | e
    --> e : |Real.log r| = Real.log r
    · rw [e, Real.exp_log hr]; /-> ⊢ r * r ≤ 1 + r ^ 2 -/ linarith
    --> e : |Real.log r| = -Real.log r
    · rw [e, Real.exp_neg, Real.exp_log hr, mul_inv_cancel₀ hr.ne']; /-> ⊢ 1 ≤ 1 + r ^ 2 -/ linarith [sq_nonneg r]
  have h2 := Real.add_one_le_exp (-(0.99 * |Real.log r|) + |Real.log r|)
  --> h2 : -(0.99 * |Real.log r|) + |Real.log r| + 1 ≤ Real.exp (-(0.99 * |Real.log r|) + |Real.log r|)
  rw [Real.exp_add, ← decay] at h2
  --> h2 : -(0.99 * |Real.log r|) + |Real.log r| + 1 ≤ decay r * Real.exp |Real.log r|
  refine le_of_mul_le_mul_right ?_ (Real.exp_pos |Real.log r|)
  --> ⊢ r * y * Real.exp |Real.log r| ≤ 10 ^ 22 * decay r * Real.exp |Real.log r|
  linarith [mul_le_mul_of_nonneg_right h1 hy]

theorem norm_wsum_le (hw : Trial N E w) {f : ℕ → ℂ} {B : ℕ → ℝ} (h : ∀ j, j < N → ‖f j‖ ≤ B j) :
    ‖∑ j ∈ Finset.range N, w j * f j‖ ≤ ∑ j ∈ Finset.range N, w j * B j :=
  norm_sum_le_of_le _ fun j hj =>
    norm_mul_le_of_le (Complex.norm_of_nonneg (hw.nonneg j (Finset.mem_range.1 hj))).le
      (h j (Finset.mem_range.1 hj))

theorem norm_wsum_le_const (hw : Trial N E w) {f : ℕ → ℂ} {B : ℝ} (hB : 0 ≤ B) (h : ∀ j, j < N → ‖f j‖ ≤ B) :
    ‖∑ j ∈ Finset.range N, w j * f j‖ ≤ 101 * B :=
  (norm_wsum_le hw h).trans (by rw [← Finset.sum_mul]; /-> ⊢ (∑ i ∈ Finset.range N, w i) * B ≤ 101 * B -/ exact mul_le_mul_of_nonneg_right hw.mass hB)

/-! ### The integrals over time -/

def cexpSum (N : ℕ) (E w : ℕ → ℝ) (x : ℂ) : ℂ := ∑ j ∈ Finset.range N, w j * exp (-(E j * x))

theorem cexpSum_ofReal (x : ℝ) : cexpSum N E w x = expSum N E w x := by
  rw [cexpSum, expSum]; push_cast; /-> ⊢ ∑ j ∈ Finset.range N, ↑(w j) * cexp (-(↑(E j) * ↑x)) = ∑ j ∈ Finset.range N, ↑(w j) * cexp (-(↑(E j) * ↑x)) -/ rfl

theorem differentiable_cexpSum (N : ℕ) (E w : ℕ → ℝ) : Differentiable ℂ (cexpSum N E w) :=
  Differentiable.fun_sum fun _ _ => (differentiable_id.const_mul _).neg.cexp.const_mul _

theorem norm_cexpSum_le (hw : Trial N E w) (hx : Sector x) : ‖cexpSum N E w x‖ ≤ min 101 (40000 / ‖x‖) := by
  have hr := hx.norm_pos
  --> hr : 0 < ‖x‖
  refine le_min ((norm_wsum_le_const hw zero_le_one fun j hj => ?_).trans (mul_one _).le)
    ((norm_wsum_le hw (B := fun j => (E j * (‖x‖ / 20))⁻¹) fun j hj => ?_).trans ?_)
  --> j : ℕ;  hj : j < N  ⊢ ‖cexp (-(↑(E j) * x))‖ ≤ 1
  · rw [norm_exp, neg_re, re_ofReal_mul, Real.exp_le_one_iff, neg_nonpos]
    --> ⊢ 0 ≤ E j * x.re
    exact (mul_pos (hw.pos j hj) hx.re_pos).le
  --> j : ℕ;  hj : j < N  ⊢ ‖cexp (-(↑(E j) * x))‖ ≤ (E j * (‖x‖ / 20))⁻¹
  · have hE := hw.pos j hj
    --> hE : 0 < E j
    rw [norm_exp, neg_re, re_ofReal_mul, Real.exp_neg]
    --> ⊢ (Real.exp (E j * x.re))⁻¹ ≤ (E j * (‖x‖ / 20))⁻¹
    refine inv_anti₀ (by positivity) ?_
    --> ⊢ E j * (‖x‖ / 20) ≤ Real.exp (E j * x.re)
    linarith [Real.add_one_le_exp (E j * x.re), mul_lt_mul_of_pos_left hx hE]
  --> ⊢ ∑ j ∈ Finset.range N, w j * (E j * (‖x‖ / 20))⁻¹ ≤ 40000 / ‖x‖
  · simp only [mul_inv, ← mul_assoc, ← div_eq_mul_inv (w _), ← Finset.sum_mul]
    --> ⊢ (∑ i ∈ Finset.range N, w i / E i) * (‖x‖ / 20)⁻¹ ≤ 40000 / ‖x‖
    exact (mul_le_mul_of_nonneg_right hw.inv (by positivity)).trans (le_of_eq (by ring))

theorem le_decay_of_sq {y : ℝ} (hr : 0 < r) (hy : 0 ≤ y) (h : y ≤ 4 * 10 ^ 10 * min 101 (40000 / r) ^ 2) :
    r * y ≤ 10 ^ 22 * decay r := by
  have h0 : 0 ≤ min 101 (40000 / r) := by positivity
  have h1 := pow_le_pow_left₀ h0 (min_le_left _ _) 2
  --> h1 : min 101 (40000 / r) ^ 2 ≤ 101 ^ 2
  have h2 := pow_le_pow_left₀ (mul_nonneg h0 hr.le) ((le_div_iff₀ hr).1 (min_le_right _ _)) 2
  --> h2 : (min 101 (40000 / r) * r) ^ 2 ≤ 40000 ^ 2
  generalize min 101 (40000 / r) = B at *
  --> B : ℝ;  h : y ≤ 4 * 10 ^ 10 * B ^ 2;  h0 : 0 ≤ B;  h1 : B ^ 2 ≤ 101 ^ 2;  h2 : (B * r) ^ 2 ≤ 40000 ^ 2
  exact le_decay hr hy (by linarith [mul_le_mul_of_nonneg_left h (sq_nonneg r), abs_nonneg (Real.log r)])

theorem norm_pow_le_of_le {B : ℝ} (h : ‖x‖ ≤ B) (n : ℕ) : ‖x ^ n‖ ≤ B ^ n := by
  rw [norm_pow]; /-> ⊢ ‖x‖ ^ n ≤ B ^ n -/ exact pow_le_pow_left₀ (norm_nonneg _) h n

theorem norm_div_le_of_le {B : ℝ} (h : ‖x‖ ≤ B) (n : ℕ) [n.AtLeastTwo] : ‖x / ofNat(n)‖ ≤ B / ofNat(n) := by
  rw [norm_div, Complex.norm_ofNat]; /-> ⊢ ‖x‖ / OfNat.ofNat n ≤ B / OfNat.ofNat n -/ exact div_le_div_of_nonneg_right h (Nat.ofNat_nonneg _)

theorem norm_upT_le {B : ℝ} (h : ‖x‖ ≤ B) (hB : B ≤ 101) : ‖x ^ 2 / 2 + 6 * x ^ 4‖ ≤ 10 ^ 5 * B ^ 2 := by
  refine (norm_add_le_of_le (norm_div_le_of_le (norm_pow_le_of_le h 2) 2)
    (norm_mul_le_of_le (Complex.norm_ofNat 6).le (norm_pow_le_of_le h 4))).trans ?_
  --> ⊢ B ^ 2 / OfNat.ofNat 2 + OfNat.ofNat 6 * B ^ 4 ≤ 10 ^ 5 * B ^ 2
  linarith [mul_le_mul_of_nonneg_left (pow_le_pow_left₀ ((norm_nonneg _).trans h) hB 2) (sq_nonneg B),
    sq_nonneg B]

theorem norm_loT_le {B : ℝ} (h : ‖x‖ ≤ B) (hy : ‖y‖ ≤ B) (hB : B ≤ 101) :
    ‖x ^ 2 / 2 + 6 * x ^ 4 - y * x / 4 - (x + 24 * x ^ 3 - y / 4) ^ 2 / 2‖ ≤ 4 * 10 ^ 10 * B ^ 2 := by
  have h0 := (norm_nonneg _).trans h
  --> h0 : 0 ≤ B
  have h1 : ‖x + 24 * x ^ 3 - y / 4‖ ≤ 250000 * B := by
    refine (norm_sub_le_of_le (norm_add_le_of_le h
      (norm_mul_le_of_le (Complex.norm_ofNat 24).le (norm_pow_le_of_le h 3))) (norm_div_le_of_le hy 4)).trans ?_
    --> ⊢ B + OfNat.ofNat 24 * B ^ 3 + B / OfNat.ofNat 4 ≤ 250000 * B
    linarith [mul_le_mul_of_nonneg_left (pow_le_pow_left₀ h0 hB 2) h0]
  refine (norm_sub_le_of_le (norm_sub_le_of_le (norm_upT_le h hB) (norm_div_le_of_le (norm_mul_le_of_le hy h) 4))
    (norm_div_le_of_le (norm_pow_le_of_le h1 2) 2)).trans ?_
  --> ⊢ 10 ^ 5 * B ^ 2 + B * B / OfNat.ofNat 4 + (250000 * B) ^ 2 / OfNat.ofNat 2 ≤ 4 * 10 ^ 10 * B ^ 2
  linarith [sq_nonneg B]

theorem good_upT (hw : Trial N E w) : Good fun τ => upT (expSum N E w τ) := by
  have := differentiable_cexpSum N E w
  --> this : Differentiable ℂ (cexpSum N E w)
  refine ⟨fun x => cexpSum N E w x ^ 2 / 2 + 6 * cexpSum N E w x ^ 4,
    fun x => (ofReal_re _).symm.trans (congrArg _ ?_), fun x hx => ⟨by fun_prop, ?_⟩⟩
  --> x : ℝ
  --> ⊢ ↑((fun τ => upT (expSum N E w τ)) x) = (fun x => cexpSum N E w x ^ 2 / 2 + 6 * cexpSum N E w x ^ 4) ↑x
  · simp only [cexpSum_ofReal, upT]; push_cast; /-> ⊢ ↑(expSum N E w x) ^ 2 / 2 + 6 * ↑(expSum N E w x) ^ 4 = ↑(expSum N E w x) ^ 2 / 2 + 6 * ↑(expSum N E w x) ^ 4 -/ rfl
  --> x : ℂ;  hx : Sector x
  --> ⊢ ‖x‖ * ‖(fun x => cexpSum N E w x ^ 2 / 2 + 6 * cexpSum N E w x ^ 4) x‖ ≤ 10 ^ 22 * decay ‖x‖
  · exact le_decay_of_sq hx.norm_pos (norm_nonneg _) ((norm_upT_le (norm_cexpSum_le hw hx) (min_le_left _ _)).trans
      (mul_le_mul_of_nonneg_right (by norm_num) (sq_nonneg _)))

theorem good_loT (hw : Trial N E w) (hv : Trial N E v) :
    Good fun τ => loT (expSum N E w τ) (expSum N E v τ) := by
  have h1 := differentiable_cexpSum N E w
  --> h1 : Differentiable ℂ (cexpSum N E w)
  have h2 := differentiable_cexpSum N E v
  --> h2 : Differentiable ℂ (cexpSum N E v)
  refine ⟨fun x => cexpSum N E w x ^ 2 / 2 + 6 * cexpSum N E w x ^ 4 - cexpSum N E v x * cexpSum N E w x / 4 -
      (cexpSum N E w x + 24 * cexpSum N E w x ^ 3 - cexpSum N E v x / 4) ^ 2 / 2,
    fun x => (ofReal_re _).symm.trans (congrArg _ ?_), fun x hx => ⟨by fun_prop, ?_⟩⟩
  --> x : ℝ
  --> ⊢ ↑((fun τ => …) x) = (fun x => cexpSum N E w x ^ 2 / 2 + 6 * cexpSum N E w x ^ 4 - cexpSum N E v x * cexpSum N E w x / 4 - (cexpSum N E w x + 24 * cexpSum N E w x ^ 3 - cexpSum N E v x / 4) ^ 2 / 2) ↑x
  · simp only [cexpSum_ofReal, loT]; push_cast; /-> ⊢ ↑(expSum N E w x) ^ 2 / 2 + 6 * ↑(expSum N E w x) ^ 4 - ↑(expSum N E v x) * ↑(expSum N E w x) / 4 - (↑(expSum N E w x) + 24 * ↑(expSum N E w x) ^ 3 - ↑(expSum N E v x) / 4) ^ 2 / 2 = ↑(expSum N E w x) ^ 2 / 2 + 6 * ↑(expSum N E w x) ^ 4 - ↑(expSum N E v x) * ↑(expSum N E w x) / 4 - (↑(expSum N E w x) + 24 * ↑(expSum N E w x) ^ 3 - ↑(expSum N E v x) / 4) ^ 2 / 2 -/ rfl
  --> x : ℂ;  hx : Sector x
  --> ⊢ ‖x‖ * ‖(fun x => cexpSum N E w x ^ 2 / 2 + 6 * cexpSum N E w x ^ 4 - cexpSum N E v x * cexpSum N E w x / 4 - (cexpSum N E w x + 24 * cexpSum N E w x ^ 3 - cexpSum N E v x / 4) ^ 2 / 2) x‖ ≤ 10 ^ 22 * decay ‖x‖
  · exact le_decay_of_sq hx.norm_pos (norm_nonneg _)
      (norm_loT_le (norm_cexpSum_le hw hx) (norm_cexpSum_le hv hx) (min_le_left _ _))

/-! ### The integrals over frequency -/

theorem norm_log_le (hr : 0 < r) (hy : y ≠ 0) (h1 : ‖y - 1‖ * r ^ 2 ≤ 10 ^ 14)
    (h2 : r ^ 2 ≤ 10 ^ 14 * (1 + r ^ 2) * ‖y‖) : (1 + r ^ 2) * ‖log y‖ ≤ 10 ^ 19 * (1 + |Real.log r|) := by
  have hy := norm_pos_iff.2 hy
  --> hy : 0 < ‖y‖
  have hu := abs_nonneg (Real.log r)
  --> hu : 0 ≤ |Real.log r|
  have q1 : 1 ≤ Real.exp |Real.log r| ^ 2 := one_le_pow₀ (Real.one_le_exp hu)
  have q2 : 1 ≤ Real.exp (|Real.log r| + Real.log r) ^ 2 :=
    one_le_pow₀ (Real.one_le_exp (by linarith [neg_abs_le (Real.log r)]))
  rw [Real.exp_add, Real.exp_log hr] at q2
  --> q2 : 1 ≤ (Real.exp |Real.log r| * r) ^ 2
  generalize |Real.log r| = u at *
  --> u : ℝ;  hu : 0 ≤ u;  q1 : 1 ≤ Real.exp u ^ 2;  q2 : 1 ≤ (Real.exp u * r) ^ 2
  --> ⊢ (1 + r ^ 2) * ‖log y‖ ≤ 10 ^ 19 * (1 + u)
  have key : ∀ t, 0 < t → t ≤ 2 ^ 48 * Real.exp u ^ 2 → Real.log t ≤ 48 + 2 * u := fun t ht h => by
    --> t : ℝ;  ht : 0 < t;  h : t ≤ 2 ^ 48 * Real.exp u ^ 2  ⊢ Real.log t ≤ 48 + 2 * u
    refine (Real.log_le_log ht h).trans ?_
    --> ⊢ Real.log (2 ^ 48 * Real.exp u ^ 2) ≤ 48 + 2 * u
    rw [Real.log_mul (by positivity) (by positivity), Real.log_pow, Real.log_pow, Real.log_exp]
    --> ⊢ ↑48 * Real.log 2 + ↑2 * u ≤ 48 + 2 * u
    push_cast
    --> ⊢ 48 * Real.log 2 + 2 * u ≤ 48 + 2 * u
    linarith [Real.log_le_sub_one_of_pos two_pos]
  have q0 := sq_nonneg (Real.exp u)
  --> q0 : 0 ≤ Real.exp u ^ 2
  have k1 := key _ hy (by
    --> ⊢ ‖y‖ ≤ 2 ^ 48 * Real.exp u ^ 2
    linarith [norm_sub_norm_le y 1, norm_one (α := ℂ), mul_le_mul_of_nonneg_left h1 q0,
      mul_le_mul_of_nonneg_left q2 (norm_nonneg (y - 1))])
  --> k1 : Real.log ‖y‖ ≤ 48 + 2 * u
  have k2 := key _ (inv_pos.2 hy) (by
    --> ⊢ ‖y‖⁻¹ ≤ 2 ^ 48 * Real.exp u ^ 2
    refine (inv_le_iff_one_le_mul₀ hy).2 (le_of_mul_le_mul_left ?_ (pow_pos hr 2))
    --> ⊢ r ^ 2 * 1 ≤ r ^ 2 * (2 ^ 48 * Real.exp u ^ 2 * ‖y‖)
    have := mul_nonneg hy.le (sq_nonneg r)
    --> this : 0 ≤ ‖y‖ * r ^ 2
    linarith [mul_le_mul_of_nonneg_left q2 hy.le, mul_le_mul_of_nonneg_left q1 this])
  --> k2 : Real.log ‖y‖⁻¹ ≤ 48 + 2 * u
  rw [Real.log_inv] at k2
  --> k2 : -Real.log ‖y‖ ≤ 48 + 2 * u
  have b1 : ‖log y‖ ≤ 52 + 2 * u := by
    refine (norm_le_abs_re_add_abs_im _).trans ?_
    --> ⊢ |(log y).re| + |(log y).im| ≤ 52 + 2 * u
    rw [log_re, log_im]
    --> ⊢ |Real.log ‖y‖| + |y.arg| ≤ 52 + 2 * u
    linarith [abs_le'.2 ⟨k1, k2⟩, abs_arg_le_pi y, Real.pi_le_four]
  have b2 : ‖log y‖ ≤ (104 + 4 * u) * ‖y - 1‖ := by
    rcases le_total ‖y - 1‖ (1 / 2) with h | h
    --> h : ‖y - 1‖ ≤ 1 / 2
    · have := norm_log_one_add_half_le_self h
      --> this : ‖log (1 + (y - 1))‖ ≤ 3 / 2 * ‖y - 1‖
      rw [add_sub_cancel] at this
      --> this : ‖log y‖ ≤ 3 / 2 * ‖y - 1‖
      exact this.trans (mul_le_mul_of_nonneg_right (by linarith) (norm_nonneg _))
    --> h : 1 / 2 ≤ ‖y - 1‖
    · linarith [mul_le_mul_of_nonneg_left h hu]
  linarith [mul_le_mul_of_nonneg_left b2 (sq_nonneg r), mul_le_mul_of_nonneg_left h1 hu]

theorem mul_mem_slit (hx : 0 < x.re) (hy : 0 < y.re) : x * y ∈ slitPlane := by
  refine mem_slitPlane_iff.2 (or_not_of_imp fun h => pos_of_mul_pos_right ?_ hx.le)
  --> h : (x * y).im = 0  ⊢ 0 < x.re * (x * y).re
  have : x.re * (x * y).re = (x.re ^ 2 + x.im ^ 2) * y.re := by
    rw [mul_im] at h
    --> h : x.re * y.im + x.im * y.re = 0
    rw [mul_re]
    --> ⊢ x.re * (x.re * y.re - x.im * y.im) = (x.re ^ 2 + x.im ^ 2) * y.re
    linear_combination -x.im * h
  rw [this]
  --> ⊢ 0 < (x.re ^ 2 + x.im ^ 2) * y.re
  positivity

theorem re_mul_den (x : ℂ) (e : ℝ) :
    x.re * (x ^ 2 + e ^ 2).re + x.im * (x ^ 2 + e ^ 2).im = x.re * (‖x‖ ^ 2 + e ^ 2) := by
  rw [← normSq_eq_norm_sq]
  --> ⊢ x.re * (x ^ 2 + ↑e ^ 2).re + x.im * (x ^ 2 + ↑e ^ 2).im = x.re * (normSq x + e ^ 2)
  simp only [sq, add_re, add_im, mul_re, mul_im, ofReal_re, ofReal_im, normSq_apply]
  --> ⊢ x.re * (x.re * x.re - x.im * x.im + (e * e - 0 * 0)) + x.im * (x.re * x.im + x.im * x.re + (e * 0 + 0 * e)) = x.re * (x.re * x.re + x.im * x.im + e * e)
  ring

theorem Sector.le_den (hx : Sector x) (e : ℝ) : ‖x‖ ^ 2 + e ^ 2 ≤ 20 * ‖x ^ 2 + e ^ 2‖ := by
  have h := re_le_norm (x * starRingEnd ℂ (x ^ 2 + e ^ 2))
  --> h : (x * (starRingEnd ℂ) (x ^ 2 + ↑e ^ 2)).re ≤ ‖x * (starRingEnd ℂ) (x ^ 2 + ↑e ^ 2)‖
  rw [norm_mul, norm_conj, mul_re, conj_re, conj_im] at h
  --> h : x.re * (x ^ 2 + ↑e ^ 2).re - x.im * -(x ^ 2 + ↑e ^ 2).im ≤ ‖x‖ * ‖x ^ 2 + ↑e ^ 2‖
  refine le_of_mul_le_mul_left ?_ hx.norm_pos
  --> ⊢ ‖x‖ * (‖x‖ ^ 2 + e ^ 2) ≤ ‖x‖ * (20 * ‖x ^ 2 + ↑e ^ 2‖)
  linarith [re_mul_den x e, mul_le_mul_of_nonneg_left (le_of_lt hx) (add_nonneg (sq_nonneg ‖x‖) (sq_nonneg e))]

theorem Sector.den_pos (hx : Sector x) (e : ℝ) : 0 < ‖x ^ 2 + e ^ 2‖ := by
  linarith [hx.le_den e, sq_nonneg e, pow_pos hx.norm_pos 2]

theorem Sector.le_re (hx : Sector x) {e : ℝ} (he : e ^ 2 ≤ 100000 ^ 2) :
    ‖x‖ / (10 ^ 14 * (1 + ‖x‖ ^ 2)) ≤ (x / (x ^ 2 + e ^ 2)).re := by
  have h : ‖x ^ 2 + e ^ 2‖ ≤ ‖x‖ ^ 2 + e ^ 2 :=
    norm_add_le_of_le (norm_pow _ _).le (by rw [norm_pow, norm_real, Real.norm_eq_abs, sq_abs])
  have h0 := hx.den_pos e
  --> h0 : 0 < ‖x ^ 2 + ↑e ^ 2‖
  have h1 := hx.re_pos
  --> h1 : 0 < x.re
  calc _ ≤ 20 * x.re / (20 * ‖x ^ 2 + e ^ 2‖) :=
        div_le_div₀ (by positivity) (le_of_lt hx) (by positivity) (by linarith [sq_nonneg ‖x‖])
    _ = x.re * ‖x ^ 2 + e ^ 2‖ / ‖x ^ 2 + e ^ 2‖ ^ 2 := by field_simp
    _ ≤ _ := by rw [div_re, ← add_div, re_mul_den, normSq_eq_norm_sq]; /-> ⊢ x.re * ‖x ^ 2 + ↑e ^ 2‖ / ‖x ^ 2 + ↑e ^ 2‖ ^ 2 ≤ x.re * (‖x‖ ^ 2 + e ^ 2) / ‖x ^ 2 + ↑e ^ 2‖ ^ 2 -/ gcongr

def cratSum (N : ℕ) (E w : ℕ → ℝ) (x : ℂ) : ℂ := ∑ j ∈ Finset.range N, w j * (x / (x ^ 2 + E j ^ 2))

theorem cratSum_ofReal (x : ℝ) : cratSum N E w x = ratSum N E w x := by
  rw [cratSum, ratSum]; push_cast; /-> ⊢ ∑ j ∈ Finset.range N, ↑(w j) * (↑x / (↑x ^ 2 + ↑(E j) ^ 2)) = ∑ j ∈ Finset.range N, ↑(w j) * (↑x / (↑x ^ 2 + ↑(E j) ^ 2)) -/ rfl

theorem differentiableAt_cratSum (N : ℕ) (E w : ℕ → ℝ) (hx : Sector x) : DifferentiableAt ℂ (cratSum N E w) x :=
  DifferentiableAt.fun_sum fun j _ => (DifferentiableAt.fun_div (d := fun x : ℂ => x ^ 2 + E j ^ 2)
    differentiableAt_fun_id (by fun_prop) (norm_pos_iff.1 (hx.den_pos (E j)))).const_mul _

theorem sq_le (hw : Trial N E w) {j : ℕ} (hj : j < N) : E j ^ 2 ≤ 100000 ^ 2 :=
  pow_le_pow_left₀ (hw.pos j hj).le (hw.le j hj) 2

theorem le_re_cratSum (hw : Trial N E w) (hx : Sector x) :
    (∑ j ∈ Finset.range N, w j) * (‖x‖ / (10 ^ 14 * (1 + ‖x‖ ^ 2))) ≤ (cratSum N E w x).re := by
  rw [cratSum, re_sum, Finset.sum_mul]
  --> ⊢ ∑ i ∈ Finset.range N, w i * (‖x‖ / (10 ^ 14 * (1 + ‖x‖ ^ 2))) ≤ ∑ i ∈ Finset.range N, (↑(w i) * (x / (x ^ 2 + ↑(E i) ^ 2))).re
  refine Finset.sum_le_sum fun j hj => ?_
  --> j : ℕ;  hj : j ∈ Finset.range N
  --> ⊢ w j * (‖x‖ / (10 ^ 14 * (1 + ‖x‖ ^ 2))) ≤ (↑(w j) * (x / (x ^ 2 + ↑(E j) ^ 2))).re
  rw [Finset.mem_range] at hj
  --> hj : j < N
  rw [re_ofReal_mul]
  --> ⊢ w j * (‖x‖ / (10 ^ 14 * (1 + ‖x‖ ^ 2))) ≤ w j * (x / (x ^ 2 + ↑(E j) ^ 2)).re
  exact mul_le_mul_of_nonneg_left (hx.le_re (sq_le hw hj)) (hw.nonneg j hj)

theorem good_upW (hw : Trial N E w) (h1 : ∑ j ∈ Finset.range N, w j = 1) :
    Good fun x => upW x (ratSum N E w x) := by
  refine ⟨fun x => x * cratSum N E w x - 1 - log (x * cratSum N E w x), fun x => ?_, fun x hx => ?_⟩
  --> x : ℝ
  --> ⊢ (fun x => upW x (ratSum N E w x)) x = ((fun x => x * cratSum N E w x - 1 - log (x * cratSum N E w x)) ↑x).re
  · simp only [upW, cratSum_ofReal, ← ofReal_mul, sub_re, ofReal_re, one_re, log_ofReal_re]
  --> x : ℂ;  hx : Sector x
  --> ⊢ DifferentiableAt ℂ (fun x => x * cratSum N E w x - 1 - log (x * cratSum N E w x)) x ∧ ‖x‖ * ‖(fun x => x * cratSum N E w x - 1 - log (x * cratSum N E w x)) x‖ ≤ 10 ^ 22 * decay ‖x‖
  have hr := hx.norm_pos
  --> hr : 0 < ‖x‖
  have hre := le_re_cratSum hw hx
  --> hre : (∑ j ∈ Finset.range N, w j) * (‖x‖ / (10 ^ 14 * (1 + ‖x‖ ^ 2))) ≤ (cratSum N E w x).re
  rw [h1, one_mul] at hre
  --> hre : ‖x‖ / (10 ^ 14 * (1 + ‖x‖ ^ 2)) ≤ (cratSum N E w x).re
  have hs := mul_mem_slit hx.re_pos (lt_of_lt_of_le (by positivity) hre)
  --> hs : x * cratSum N E w x ∈ slitPlane
  have hd := differentiableAt_fun_id.fun_mul (differentiableAt_cratSum N E w hx)
  --> hd : DifferentiableAt ℂ (fun i => i * cratSum N E w i) x
  refine ⟨(hd.sub_const 1).sub (hd.clog hs), le_decay hr (norm_nonneg _) ?_⟩
  --> ⊢ (1 + ‖x‖ ^ 2) * … ≤ 10 ^ 20 * (1 + |Real.log ‖x‖|)
  have e : 1 - x * cratSum N E w x = ∑ j ∈ Finset.range N, w j * (E j ^ 2 / (x ^ 2 + E j ^ 2)) := by
    rw [← ofReal_one, ← h1, ofReal_sum, cratSum, Finset.mul_sum, ← Finset.sum_sub_distrib]
    --> ⊢ ∑ x_1 ∈ Finset.range N, (↑(w x_1) - x * (↑(w x_1) * (x / (x ^ 2 + ↑(E x_1) ^ 2)))) = …
    refine Finset.sum_congr rfl fun j _ => ?_
    --> j : ℕ;  x✝ : j ∈ Finset.range N
    --> ⊢ ↑(w j) - x * (↑(w j) * (x / (x ^ 2 + ↑(E j) ^ 2))) = ↑(w j) * (↑(E j) ^ 2 / (x ^ 2 + ↑(E j) ^ 2))
    linear_combination -w j * div_self (norm_pos_iff.1 (hx.den_pos (E j)))
  have hp : 0 < 1 + ‖x‖ ^ 2 := by positivity
  have b1 : ‖x * cratSum N E w x - 1‖ ≤ 101 * (2 * 10 ^ 11 / (1 + ‖x‖ ^ 2)) := by
    rw [norm_sub_rev, e]
    --> ⊢ ‖∑ j ∈ Finset.range N, ↑(w j) * (↑(E j) ^ 2 / (x ^ 2 + ↑(E j) ^ 2))‖ ≤ 101 * (2 * 10 ^ 11 / (1 + ‖x‖ ^ 2))
    refine norm_wsum_le_const hw (by positivity) fun j hj => ?_
    --> j : ℕ;  hj : j < N  ⊢ ‖↑(E j) ^ 2 / (x ^ 2 + ↑(E j) ^ 2)‖ ≤ 2 * 10 ^ 11 / (1 + ‖x‖ ^ 2)
    rw [norm_div, div_le_div_iff₀ (hx.den_pos _) hp, norm_pow, norm_real, Real.norm_eq_abs, sq_abs]
    --> ⊢ E j ^ 2 * (1 + ‖x‖ ^ 2) ≤ 2 * 10 ^ 11 * ‖x ^ 2 + ↑(E j) ^ 2‖
    linarith [hx.le_den (E j), mul_le_mul_of_nonneg_left (sq_le hw hj) (sq_nonneg ‖x‖), sq_nonneg (E j)]
  rw [← mul_div_assoc, le_div_iff₀ hp] at b1
  --> b1 : ‖x * cratSum N E w x - 1‖ * (1 + ‖x‖ ^ 2) ≤ 101 * (2 * 10 ^ 11)
  have b2 := norm_log_le hr (slitPlane_ne_zero hs) (by linarith [norm_nonneg (x * cratSum N E w x - 1)]) (by
    --> ⊢ ‖x‖ ^ 2 ≤ 10 ^ 14 * (1 + ‖x‖ ^ 2) * ‖x * cratSum N E w x‖
    rw [norm_mul]
    --> ⊢ ‖x‖ ^ 2 ≤ 10 ^ 14 * (1 + ‖x‖ ^ 2) * (‖x‖ * ‖cratSum N E w x‖)
    linarith [mul_le_mul_of_nonneg_left ((div_le_iff₀ (by positivity)).1 (hre.trans (re_le_norm _))) hr.le])
  --> b2 : (1 + ‖x‖ ^ 2) * ‖log (x * cratSum N E w x)‖ ≤ 10 ^ 19 * (1 + |Real.log ‖x‖|)
  refine (mul_le_mul_of_nonneg_left (norm_sub_le _ _) hp.le).trans ?_
  --> ⊢ (1 + ‖x‖ ^ 2) * (‖x * cratSum N E w x - 1‖ + ‖log (x * cratSum N E w x)‖) ≤ 10 ^ 20 * (1 + |Real.log ‖x‖|)
  linarith [abs_nonneg (Real.log ‖x‖)]

theorem good_loW (hv : Trial N E v) : Good fun x => loW x (ratSum N E v x) := by
  refine ⟨fun x => log (1 + cratSum N E v x / x), fun x => ?_, fun x hx => ?_⟩
  --> x : ℝ  ⊢ (fun x => loW x (ratSum N E v x)) x = ((fun x => log (1 + cratSum N E v x / x)) ↑x).re
  · simp only [loW, ← log_ofReal_re, cratSum_ofReal, ofReal_add, ofReal_one, ofReal_div]
  --> x : ℂ;  hx : Sector x
  --> ⊢ DifferentiableAt ℂ (fun x => log (1 + cratSum N E v x / x)) x ∧ ‖x‖ * ‖(fun x => log (1 + cratSum N E v x / x)) x‖ ≤ 10 ^ 22 * decay ‖x‖
  have hr := hx.norm_pos
  --> hr : 0 < ‖x‖
  have hre : x.re ≤ (x + cratSum N E v x).re := le_add_of_nonneg_right (le_trans (mul_nonneg
    (Finset.sum_nonneg fun j hj => hv.nonneg j (Finset.mem_range.1 hj)) (by positivity)) (le_re_cratSum hv hx))
  have hs : 1 + cratSum N E v x / x ∈ slitPlane := by
    rw [one_add_div hx.ne_zero, div_eq_mul_inv]
    --> ⊢ (x + cratSum N E v x) * x⁻¹ ∈ slitPlane
    exact mul_mem_slit (hx.re_pos.trans_le hre) (inv_re x ▸ div_pos hx.re_pos (normSq_pos.2 hx.ne_zero))
  refine ⟨(((differentiableAt_cratSum N E v hx).fun_div differentiableAt_fun_id hx.ne_zero).const_add 1).clog hs,
    le_decay hr (norm_nonneg _) ((norm_log_le hr (slitPlane_ne_zero hs) ?_ ?_).trans ?_)⟩
  --> ⊢ ‖1 + cratSum N E v x / x - 1‖ * ‖x‖ ^ 2 ≤ 10 ^ 14
  · have b : ‖cratSum N E v x‖ ≤ 101 * (20 / ‖x‖) := norm_wsum_le_const hv (by positivity) fun j _ => by
      --> j : ℕ;  x✝ : j < N  ⊢ ‖x / (x ^ 2 + ↑(E j) ^ 2)‖ ≤ 20 / ‖x‖
      rw [norm_div, div_le_div_iff₀ (hx.den_pos _) hr]
      --> ⊢ ‖x‖ * ‖x‖ ≤ 20 * ‖x ^ 2 + ↑(E j) ^ 2‖
      linarith [hx.le_den (E j), sq_nonneg (E j)]
    rw [← mul_div_assoc, le_div_iff₀ hr] at b
    --> b : ‖cratSum N E v x‖ * ‖x‖ ≤ 101 * 20
    rw [add_sub_cancel_left, norm_div, sq, ← mul_assoc, div_mul_cancel₀ _ hr.ne']
    --> ⊢ ‖cratSum N E v x‖ * ‖x‖ ≤ 10 ^ 14
    exact b.trans (by norm_num)
  --> ⊢ ‖x‖ ^ 2 ≤ 10 ^ 14 * (1 + ‖x‖ ^ 2) * ‖1 + cratSum N E v x / x‖
  · have b : 1 / 20 ≤ ‖1 + cratSum N E v x / x‖ := by
      rw [one_add_div hx.ne_zero, norm_div, le_div_iff₀ hr]
      --> ⊢ 1 / 20 * ‖x‖ ≤ ‖x + cratSum N E v x‖
      linarith [hre.trans (re_le_norm _), le_of_lt hx]
    linarith [mul_le_mul_of_nonneg_left b (sq_nonneg ‖x‖), sq_nonneg ‖x‖]
  --> ⊢ 10 ^ 19 * (1 + |Real.log ‖x‖|) ≤ 10 ^ 20 * (1 + |Real.log ‖x‖|)
  · linarith [abs_nonneg (Real.log ‖x‖)]

end

end Quad

theorem quad_upper {K N : ℕ} {E w : ℕ → ℝ} (hK : K = 131072) (hw : Trial N E w)
    (h1 : ∑ j ∈ Finset.range N, w j = 1) :
    IntegrableOn (fun x => upW x (ratSum N E w x)) (Set.Ioi 0) ∧
    IntegrableOn (fun τ => upT (expSum N E w τ)) (Set.Ioi 0) ∧
    |upperFun N E w - upperSum K N E w| ≤ 1 / 10 ^ 310 :=
  (Quad.good_upW hw h1).pair (Quad.good_upT hw) hK

theorem quad_lower {K N : ℕ} {E w v : ℕ → ℝ} (hK : K = 131072) (hw : Trial N E w) (hv : Trial N E v) :
    IntegrableOn (fun x => loW x (ratSum N E v x)) (Set.Ioi 0) ∧
    IntegrableOn (fun τ => loT (expSum N E w τ) (expSum N E v τ)) (Set.Ioi 0) ∧
    |lowerFun N E w v - lowerSum K N E w v| ≤ 1 / 10 ^ 310 :=
  (Quad.good_loW hv).pair (Quad.good_loT hw hv) hK

end SYK

end

section -- S.Classical



/-! A numerical certificate bounds the energy of every solution of the Schwinger–Dyson equation. -/

set_option autoImplicit false

namespace SYK

theorem IsSD.le_of_cert {e U : ℝ} (h : IsSD e) (hU : UpperCert U) : e ≤ U := by
  obtain ⟨K, N, E, w, hK, hw, h1, hU⟩ := hU
  --> K N : ℕ;  E w : ℕ → ℝ;  hK : K = 131072;  hw : Trial N E w;  h1 : ∑ j ∈ Finset.range N, w j = 1
  --> hU : upperSum K N E w + 1 / 10 ^ 310 ≤ U
  obtain ⟨hW, hT, hq⟩ := quad_upper hK hw h1
  --> hW : MeasureTheory.IntegrableOn (fun x => upW x (ratSum N E w x)) (Set.Ioi 0) MeasureTheory.volume
  --> hT : MeasureTheory.IntegrableOn (fun τ => upT (expSum N E w τ)) (Set.Ioi 0) MeasureTheory.volume
  --> hq : |upperFun N E w - upperSum K N E w| ≤ 1 / 10 ^ 310
  exact (h.le_upperFun hw h1 hW hT).trans ((sub_le_iff_le_add'.1 (le_of_abs_le hq)).trans hU)

theorem IsSD.ge_of_cert {e L : ℝ} (h : IsSD e) (hL : LowerCert L) : L ≤ e := by
  obtain ⟨K, N, E, w, v, hK, hw, hv, hL⟩ := hL
  --> K N : ℕ;  E w v : ℕ → ℝ;  hK : K = 131072;  hw : Trial N E w;  hv : Trial N E v
  --> hL : L ≤ lowerSum K N E w v - 1 / 10 ^ 310
  obtain ⟨hW, hT, hq⟩ := quad_lower hK hw hv
  --> hW : MeasureTheory.IntegrableOn (fun x => loW x (ratSum N E v x)) (Set.Ioi 0) MeasureTheory.volume
  --> hT : MeasureTheory.IntegrableOn (fun τ => loT (expSum N E w τ) (expSum N E v τ)) (Set.Ioi 0) MeasureTheory.volume
  --> hq : |lowerFun N E w v - lowerSum K N E w v| ≤ 1 / 10 ^ 310
  exact (hL.trans (sub_le_of_abs_sub_le_left hq)).trans (h.lowerFun_le hw hv hW hT)

end SYK

end

section -- S.Value





/-! The limit is the energy of a solution of the Schwinger–Dyson equation. -/

set_option autoImplicit false

namespace SYK

open Filter

theorem eventually_approxSol {T δ : ℝ} (hT : 0 < T) (hδ : 0 < δ) :
    ∀ᶠ n : ℕ in atTop, ApproxSol T δ (Problem.meanTop n / n) := by
  obtain ⟨T', δ', hδ', h⟩ := approxSol_of_pureGround hT hδ
  --> T' δ' : ℝ;  hδ' : 0 < δ'
  --> h : ∀ (ℓ C : ℝ), 0 ≤ ℓ → 0 ≤ C → ∀ᶠ (n : ℕ) in atTop, ∀ (Ψ : RO n), SmoothVec ℓ C Ψ → PureGround T' δ' Ψ → ApproxSol T δ (Problem.meanTop n / ↑n)
  obtain ⟨ℓ, C, hℓ, hC, hp⟩ := exists_pureGround T' hδ'
  --> ℓ C : ℝ;  hℓ : 0 ≤ ℓ;  hC : 0 ≤ C
  --> hp : ∀ᶠ (n : ℕ) in atTop, ∃ Ψ, SmoothVec ℓ C Ψ ∧ PureGround T' δ' Ψ
  filter_upwards [h ℓ C hℓ hC, hp] with n h ⟨Ψ, h1, h2⟩ using h Ψ h1 h2

theorem ApproxSol.mono {T δ δ' e e' : ℝ} (h : ApproxSol T δ e) (hd : δ + 2 * |e - e'| ≤ δ') :
    ApproxSol T δ' e' := by
  obtain ⟨ι, _, E, z, u, h⟩ := h
  --> ι : Type;  w✝ : Fintype ι;  E : ι → ℝ;  z u : ι → ℂ;  h : ApproxData T δ e E z u
  have hle : δ ≤ δ' := by linarith [abs_nonneg (e - e')]
  refine ⟨ι, inferInstance, E, z, u, h.unit, h.bounded, ?_, fun t ht => (h.dyson t ht).trans hle,
    fun t ht => (h.cross t ht).trans hle, ?_⟩
  --> ⊢ ∑ p with E p ≤ -δ', ‖u p‖ ^ 2 ≤ δ'
  · refine le_trans (Finset.sum_le_sum_of_subset_of_nonneg (fun p hp => ?_) fun _ _ _ => sq_nonneg _)
      (h.ground.trans hle)
    --> p : ι;  hp : p ∈ {p | E p ≤ -δ'}  ⊢ p ∈ {p | E p ≤ -δ}
    rw [Finset.mem_filter] at hp ⊢
    --> hp : p ∈ Finset.univ ∧ E p ≤ -δ'  ⊢ p ∈ Finset.univ ∧ E p ≤ -δ
    exact ⟨hp.1, hp.2.trans (neg_le_neg hle)⟩
  --> ⊢ |(trigSum E z u 0).im - 2 * e'| ≤ δ'
  · grw [abs_sub_le _ (2 * e), h.energy, ← mul_sub, abs_mul, abs_two, hd]

theorem ApproxSol.abs_le {T e : ℝ} (h : ApproxSol T 1 e) : |e| ≤ 100 := by
  obtain ⟨ι, _, E, z, u, h⟩ := h
  --> ι : Type;  w✝ : Fintype ι;  E : ι → ℝ;  z u : ι → ℂ;  h : ApproxData T 1 e E z u
  have h1 : ‖trigSum E z u 0‖ ≤ ∑ p, (‖z p‖ ^ 2 + ‖u p‖ ^ 2) := norm_sum_le_of_le _ fun p _ => by
    --> p : ι;  x✝ : p ∈ Finset.univ
    --> ⊢ ‖(starRingEnd ℂ) (z p) * u p * Complex.exp (↑0 * ↑(E p) * Complex.I)‖ ≤ ‖z p‖ ^ 2 + ‖u p‖ ^ 2
    rw [Complex.ofReal_zero, zero_mul, zero_mul, Complex.exp_zero, mul_one, norm_mul, Complex.norm_conj]
    --> ⊢ ‖z p‖ * ‖u p‖ ≤ ‖z p‖ ^ 2 + ‖u p‖ ^ 2
    linarith [sq_nonneg (‖z p‖ - ‖u p‖), sq_nonneg ‖z p‖, sq_nonneg ‖u p‖]
  rw [Finset.sum_add_distrib] at h1
  --> h1 : ‖trigSum E z u 0‖ ≤ ∑ x, ‖z x‖ ^ 2 + ∑ x, ‖u x‖ ^ 2
  have h2 := abs_sub_abs_le_abs_sub (2 * e) (trigSum E z u 0).im
  --> h2 : |2 * e| - |(trigSum E z u 0).im| ≤ |2 * e - (trigSum E z u 0).im|
  rw [abs_sub_comm, abs_mul, abs_two] at h2
  --> h2 : 2 * |e| - |(trigSum E z u 0).im| ≤ |(trigSum E z u 0).im - 2 * e|
  linarith [h.unit, h.bounded, h.energy, Complex.abs_im_le_norm (trigSum E z u 0)]

theorem frequently_near_limsup {u : ℕ → ℝ} {C δ : ℝ} (h : ∀ᶠ n in atTop, |u n| ≤ C) (hδ : 0 < δ) :
    ∃ᶠ n in atTop, |u n - limsup u atTop| ≤ δ := by
  have h1 := eventually_lt_of_limsup_lt (lt_add_of_pos_right (limsup u atTop) hδ)
    (isBoundedUnder_of_eventually_le (h.mono fun n => le_of_abs_le))
  --> h1 : ∀ᶠ (a : ℕ) in atTop, u a < limsup u atTop + δ
  have h2 := frequently_lt_of_lt_limsup
    (isCoboundedUnder_le_of_eventually_le _ (h.mono fun n => neg_le_of_abs_le)) (sub_lt_self (limsup u atTop) hδ)
  --> h2 : ∃ᶠ (x : ℕ) in atTop, limsup u atTop - δ < u x
  exact (h2.and_eventually h1).mono fun n hn => abs_le.2 ⟨by linarith [hn.1], by linarith [hn.2]⟩

theorem isSD_value : IsSD value := by
  refine isSD_of_approx fun T δ hT hδ => ?_
  --> T δ : ℝ;  hT : 0 < T;  hδ : 0 < δ  ⊢ ApproxSol T δ value
  have hδ' : 0 < δ / 3 := by positivity
  obtain ⟨n, h1, h2⟩ := ((frequently_near_limsup ((eventually_approxSol hT one_pos).mono fun n h => h.abs_le)
    hδ').and_eventually (eventually_approxSol hT hδ')).exists
  --> n : ℕ;  h1 : |Problem.meanTop n / ↑n - limsup (fun n => Problem.meanTop n / ↑n) atTop| ≤ δ / 3
  --> h2 : ApproxSol T (δ / 3) (Problem.meanTop n / ↑n)
  rw [← value] at h1
  --> h1 : |Problem.meanTop n / ↑n - value| ≤ δ / 3
  exact h2.mono (by linarith)

theorem upper_of_cert {U : ℝ} (h : UpperCert U) : Upper U := isSD_value.le_of_cert h

theorem lower_of_cert {L : ℝ} (h : LowerCert L) : Lower L := isSD_value.ge_of_cert h

end SYK

end

section -- Lo.Main



/-! The lower bound. `tools/setbound.py` changes the decimal, here and in `Lo/Num.py`. -/

set_option autoImplicit false

theorem main : Facts → Lower (0.93959815616919536689037320407432930270506984461550068426650487172288750599389147703944858983385145556893163274802617873795095948190239927268075032215745768651192413634486876042973141291638160157102524383154942456008172228078725187850281105318534692215052776356815500251705015602444052243456700027585577294) :=
  fun h => Numerics.bound.eq_1.subst (motive := Lower) (SYK.lower_of_cert (SYK.Conv.lowerCert_of_facts h))

end
```

## Numerical facts for the upper bound

These assertions were checked in ball arithmetic. The proof assumes them, as the proposition `Facts` about exact real numbers, with their definitions in the namespace `Numerics`. A body of `...` stands for an array in the certificate.

```python
# Evaluates SYK.upperSum (S/CDefs.lean) on the trial measure in data.npz.
bits = 1152
bound = 0.93959815616919536689037320407432930270506984461550068426650487172288750599389147703944858983385145556893163274802617873795095948190239927268075032215745768651192413634486876042973141291638160157102524383154942456008172228078725187850281105318534692215052776356815500251705015602444052243456700027585577295

# The weight at E(j) is proportional to E(j) times the fraction with these base 2**64 digits.
def wl(j: Nat, l: Nat) -> Nat: ...

# The trial measures live on N = J * B energies, and the quadrature has K nodes. Both are geometric grids with ratio
# exp(1/84), so expSum and ratSum at the nodes are correlations y(k) = sum over j of a(j) * kernel(j + k).
# These are computed exactly by a cosine transform of length R on blocks of length B (see S/Conv.lean).
# Transforming only short blocks also keeps the rounding errors relative to the local size of the terms.
H = 64
B = 2 * H
R = 6 * H
J = 512
N = J * B
K = 131072

@table(N)
def E(j: Nat) -> Real:
    return exp((real(j) - 64700) / 84)

@table(K)
def node(k: Nat) -> Real:
    return exp((real(k) - 65536) / 84)

@table(N)
def raw(j: Nat) -> Real:
    return E(j) * sum(wl(j, l) / real(2) ** (64 * (l + 1)) for l in range(9))

mass = sum(raw(j) for j in range(N))
assert 0 < mass

@table(N)
def w(j: Nat) -> Real:
    return raw(j) / mass

assert all(E(j) <= 100000 for j in range(N))
assert all(0 <= w(j) for j in range(N))
assert show(sum(w(j) / E(j) for j in range(N))) <= 2000

@table(R, 3 * B)
def C(t: Nat, u: Nat) -> Real:
    return cos((2 * real(t) + 1) * (pi * u / (2 * real(R))))

# exp(-E(j) * node(k)) at i = j + k. Adding and subtracting `tiny` rounds away the astronomically small values,
# whose exponents would be slow multi-word integers.
tiny = 1 / real(2) ** 64

@table(N + K)
def kexp(i: Nat) -> Real:
    return exp(-exp((real(i) - 130236) / 84)) + tiny - tiny

# node(k)**2 / (node(k)**2 + E(j)**2) at i = j + (131071 - k).
@table(N + K)
def krat(i: Nat) -> Real:
    return 1 / (1 + exp((real(i) - 130235) / 42))

@table(R, (N + K) // B - 1)
def kexpHat(t: Nat, l: Nat) -> Real:
    return sum(C(t, r + B) * kexp(l * B + r) for r in range(2 * B))

@table(R, (N + K) // B - 1)
def kratHat(t: Nat, l: Nat) -> Real:
    return sum(C(t, r + B) * krat(l * B + r) for r in range(2 * B))

# An upper bound on z - 1 - log(z) whose rounding error is of second order near z = 1.
def phi(z: Real) -> Real:
    u = 1 - z
    return (sum(u ** (i + 2) / (real(i) + 2) for i in range(30)) + 2 * abs(u) ** 32
            if abs(u) < 1 / 100000000000 else z - 1 - log(z))

@table(R, J)
def wHat(t: Nat, j: Nat) -> Real:
    return sum(C(t, p + H) * w(j * B + p) for p in range(B))

@table(R, K // B)
def mHat(t: Nat, k: Nat) -> Real:
    return sum(wHat(t, j) * kexpHat(t, j + k) for j in range(J))

@table(R, K // B)
def yHat(t: Nat, k: Nat) -> Real:
    return sum(wHat(t, j) * kratHat(t, j + k) for j in range(J))

# expSum w at node(k).
@table(K)
def m(k: Nat) -> Real:
    return sum(C(t, k % B + H) * mHat(t, k // B) for t in range(R)) * 4 / R

# x * ratSum w x at x = node(131071 - k).
@table(K)
def y(k: Nat) -> Real:
    return sum(C(t, k % B + H) * yHat(t, k // B) for t in range(R)) * 4 / R

freq = sum(node(k) * phi(y(131071 - k)) for k in range(K)) / 84
time = sum(node(k) * (m(k) ** 2 / 2 + 6 * m(k) ** 4) for k in range(K)) / 84
total = freq / (2 * pi) + time

assert 1 / real(10) ** 310 <= show(bound - show(total))
```

The certificate's arrays, by value or by size: wl: 65536 × 9.

The calls to `show` printed:

```text
[245.2437211637557874178056 +/- 1.41e-23]
[0.9395981561691953668903732 +/- 4.08e-27]
[9.004436388786452545751567e-306 +/- 2.59e-331]
```

## Proof for the upper bound

What is the same as in the lower bound's proof, or nearly so, is left out.

```lean
-- Left out here: 39 repetitive declarations (trigSum, memory, ApproxData, …, lowerCert).
section
namespace SYK.Conv

theorem upperCert_of_facts (h : Facts) : UpperCert Numerics.bound := by
  obtain ⟨hmass, hle, hw, hinv, hbound, -⟩ := h
  --> hmass : 0 < Numerics.mass;  hle : ∀ j < Numerics.N, Numerics.E j ≤ 100000
  --> hw : ∀ j < Numerics.N, 0 ≤ Numerics.w j
  --> hinv : ∑ j ∈ Finset.range Numerics.N, Numerics.w j / Numerics.E j ≤ 2000
  --> hbound : 1 / 10 ^ 310 ≤ Numerics.bound - Numerics.total
  have hC : CosTable Numerics.H Numerics.B Numerics.R Numerics.C :=
    ⟨Nat.succ_pos _, Numerics.B.eq_1, Numerics.R.eq_1, Numerics.C.eq_1⟩
  have hE := Numerics.E.eq_1
  --> hE : ∀ (j : ℕ), Numerics.E j = Real.exp ((↑j - 64700) / 84)
  have h1 := sum_eq_one Numerics.mass.eq_1 Numerics.w.eq_1 hmass
  --> h1 : ∑ j ∈ Finset.range Numerics.N, Numerics.w j = 1
  have hm := expSum_node hE Numerics.kexp.eq_1
    (hC.corr Numerics.N.eq_1 Numerics.wHat.eq_1 Numerics.kexpHat.eq_1 Numerics.mHat.eq_1 Numerics.m.eq_1)
  --> hm : ∀ (k : ℕ), expSum Numerics.N Numerics.E Numerics.w (node k) = Numerics.m k
  have hy := ratSum_node hE Numerics.krat.eq_1
    (hC.corr Numerics.N.eq_1 Numerics.wHat.eq_1 Numerics.kratHat.eq_1 Numerics.yHat.eq_1 Numerics.y.eq_1)
  --> hy : ∀ k < 131072, node k * ratSum Numerics.N Numerics.E Numerics.w (node k) = Numerics.y (131071 - k)
  exact upperCert Numerics.K.eq_1 (trial hE hle hw (h1.trans_le (by norm_num)) hinv) h1 Numerics.node.eq_1 hm hy
    (le_phi Numerics.phi.eq_1) Numerics.freq.eq_1 Numerics.time.eq_1 Numerics.total.eq_1 hbound

-- Left out here: 817 repetitive declarations (comm, acomm, herm, …, lower_of_cert).
end SYK.Conv

theorem main : Facts → Upper (0.93959815616919536689037320407432930270506984461550068426650487172288750599389147703944858983385145556893163274802617873795095948190239927268075032215745768651192413634486876042973141291638160157102524383154942456008172228078725187850281105318534692215052776356815500251705015602444052243456700027585577295) :=
  fun h => Numerics.bound.eq_1.subst (motive := Upper) (SYK.upper_of_cert (SYK.Conv.upperCert_of_facts h))

end
```
